# The size of a two-neutron halo: bounds proved in Lean

## Problem

I want a rigorous lower bound on the mean square distance from the core to a halo neutron, in the ground state of a three-body model of a nucleus like carbon-22. Two neutrons of opposite spins, with ħ²/m = 41.44 MeV fm², move with a core of 20 times their mass. In MeV and fm, the neutrons attract each other with the potential −31 exp(−(r/1.8)²), and the core attracts each with −5.3 exp(−(r/3)²). No pair is bound, but the three together are, by 0.25074 MeV, so the neutrons spend much of their time outside the range of the forces. Such halos show up as unusually large reaction cross sections. The bound must hold in every state whose energy is close enough to the lowest. The known value, from my own variational calculation with Laguerre functions of the three distances, is 54.208 fm².

## Result

The exact value is between 54.2084111046181659548720049350842961200868206413182227737491643781429905061427 and 54.2084111046181659548720049350842961200868206413182227737491643781429905064309. The bounds differ by 5.3e-75 of the upper one. The known value quoted above is only approximate.

## The claim in Lean 4

```lean
import Mathlib

open MeasureTheory

abbrev Space := EuclideanSpace ℝ (Fin 3)

/-- The core's mass, in neutron masses. -/
noncomputable def coreMass : ℝ := 20

/-- The depth of the core's attraction, in MeV. -/
noncomputable def coreDepth : ℝ := 5.3

/-- The depth of the neutrons' attraction to each other, in MeV. -/
noncomputable def neutronDepth : ℝ := 31

noncomputable def kinetic {N : ℕ} (mass : Fin N → ℝ) (ψ : (Fin N → Space) → ℝ)
    (x : Fin N → Space) : ℝ :=
  ∑ i, ∑ k, fderiv ℝ ψ x (Pi.single i (EuclideanSpace.single k 1)) ^ 2 / (2 * mass i)

/-- Particle 0 is the core, and 1 and 2 are the neutrons. -/
noncomputable def potential (x : Fin 3 → Space) : ℝ :=
  -neutronDepth * Real.exp (-(‖x 1 - x 2‖ / 1.8) ^ 2)
    - coreDepth * (Real.exp (-(‖x 1 - x 0‖ / 3) ^ 2) + Real.exp (-(‖x 2 - x 0‖ / 3) ^ 2))

noncomputable def energy (ψ : (Fin 3 → Space) → ℝ) : ℝ :=
  ∫ x, (41.44 * kinetic ![coreMass, 1, 1] ψ x + potential x * ψ x ^ 2)

/-- `ψ` is a normalised state of the three particles. -/
def IsState (ψ : (Fin 3 → Space) → ℝ) : Prop :=
  ContDiff ℝ (⊤ : ℕ∞) ψ ∧ HasCompactSupport ψ ∧ ∫ x, ψ x ^ 2 = 1

/-- Every state whose energy is close enough to the lowest has `quantity` at least `W`. -/
def GroundStateAtLeast (quantity : ((Fin 3 → Space) → ℝ) → ℝ) (W : ℝ) : Prop :=
  ∃ ε : ℝ, 0 < ε ∧ ∀ ψ, IsState ψ → (∀ φ, IsState φ → energy ψ ≤ energy φ + ε) → W ≤ quantity ψ

def Claim (bound : ℝ) : Prop :=
  GroundStateAtLeast (fun ψ => ∫ x : Fin 3 → Space, ‖x 1 - x 0‖ ^ 2 * ψ x ^ 2) bound
```

## Numerical facts

These assertions were checked in ball arithmetic. The proof assumes them, as the proposition `Facts` about exact real numbers, with their definitions in the namespace `Numerics`. A body of `...` stands for an array in the certificate.

```python
bits = 384
coreMass = real(20)
coreDepth = real(5.3)
neutronDepth = real(31)
lower = 54.2084111046181659548720049350842961200868206413182227737491643781429905061427
upper = 54.2084111046181659548720049350842961200868206413182227737491643781429905064309
wc = 1 / coreMass

# ---------- 1. The gap. Two sums of Gaussians of the squared distances are positive on each leaf of a tree of boxes.
def gaussians() -> Nat: ...
def gc(k: Nat) -> Real: ...
def ga(k: Nat, i: Nat) -> Real: ...
def alpha() -> Real: ...
def E1() -> Real: ...
def boxes() -> Nat: ...
def lo(b: Nat, i: Nat) -> Real: ...
def hi(b: Nat, i: Nat) -> Real: ...
def kind(b: Nat) -> Nat: ...
def child(b: Nat) -> Nat: ...
def tangent(b: Nat) -> Real: ...

# In inequality m, which is 1 or 4, each Gaussian has m terms (tP + tQ.s) exp(-tA.s).
@table(5, 4 * gaussians() + 1, 3)
def tA(m: Nat, j: Nat, i: Nat) -> Real:
    return (0 if i == 2 else alpha()) if j == 0 else ga((j - 1) // m, i) + ((1 / 3.24 if i == 2 else 1 / 9) if (j - 1) % m == i + 1 else 0)
def kinq(x: Real, y: Real, z: Real, i: Nat) -> Real:
    return ((1 + wc) * x * x + wc * x * y + x * z - y * z if i == 0 else
            (1 + wc) * y * y + wc * x * y - x * z + y * z if i == 1 else 2 * z * z - wc * x * y + x * z + y * z)
@table(5, 4 * gaussians() + 1, 3)
def tQ(m: Nat, j: Nat, i: Nat) -> Real:
    k = (j - 1) // m
    return -82.88 * gc(k) * kinq(ga(k, 0), ga(k, 1), ga(k, 2), i) if 0 < j and m == 4 and (j - 1) % m == 0 else 0
def tP(m: Nat, t: Real, j: Nat) -> Real:
    k = (j - 1) // m
    return (-1 if j == 0 else gc(k)) if m == 1 else 134.2 * alpha() * t if j == 0 else gc(k) * (
        124.32 * ((1 + wc) * (ga(k, 0) + ga(k, 1)) + 2 * ga(k, 2)) - E1() - 67.1 * alpha() * t * t if (j - 1) % m == 0 else
        -neutronDepth if (j - 1) % m == 3 else -coreDepth)
FAR = real(68719476736)
tiny = 2 * exp(-100)
def boxLow(m: Nat, b: Nat) -> Real:
    n = m * gaussians() + 1
    @table(3)
    def c(i: Nat) -> Real:
        return (lo(b, i) + hi(b, i)) / 2
    @table(3)
    def h(i: Nat) -> Real:
        return (hi(b, i) - lo(b, i)) / 2
    @table(n)
    def e(j: Nat) -> Real:
        return exp(-sum(tA(m, j, i) * c(i) for i in range(3)))
    @table(n)
    def p(j: Nat) -> Real:
        return tP(m, tangent(b), j)
    @table(n)
    def P(j: Nat) -> Real:
        return p(j) + sum(tQ(m, j, i) * c(i) for i in range(3))
    def term(j: Nat) -> Real:
        z = sum(tA(m, j, i) * h(i) for i in range(3))
        g = exp(z) - 1
        return e(j) * (P(j) - abs(P(j)) * (g - z) - sum(abs(tQ(m, j, i)) * h(i) for i in range(3)) * g) - tiny * (abs(p(j)) + 20000000000000000)
    return sum(term(j) for j in range(n)) - sum(abs(sum(e(j) * (tQ(m, j, i) - P(j) * tA(m, j, i)) for j in range(n))) * h(i) for i in range(3))

assert 0 < alpha()
assert all(abs(tQ(3 * m + 1, j, i)) <= 10000000000000000 * tA(3 * m + 1, j, i) and (tA(3 * m + 1, j, i) == 0 or 200 <= tA(3 * m + 1, j, i) * FAR)
           for m in range(2) for j in range((3 * m + 1) * gaussians() + 1) for i in range(3))
assert 0 < boxes() and all(lo(0, i) <= 0 and FAR <= hi(0, i) for i in range(3))
assert all(
    b < child(b) and child(b) + 1 < boxes() and lo(child(b) + 1, kind(b)) <= hi(child(b), kind(b)) and all(
        lo(child(b), i) <= lo(b, i) and hi(b, i) <= hi(child(b) + 1, i) and
        (i == kind(b) or hi(b, i) <= hi(child(b), i) and lo(child(b) + 1, i) <= lo(b, i)) for i in range(3)) if kind(b) < 3 else
    0 < sum(max(0, sqrt(lo(b, i)) - sqrt(hi(b, (i + 1) % 3)) - sqrt(hi(b, (i + 2) % 3))) for i in range(3)) if kind(b) == 3 else
    0 <= boxLow(1, b) and 0 <= boxLow(4, b) for b in range(boxes()))

# ---------- 2. Long numbers are stored as strings of bytes, in blocks with a common unit.
def count() -> Nat: ...
def length(i: Nat) -> Nat: ...
def byte(i: Nat) -> Nat: ...
def block(b: Nat) -> Nat: ...
def unit(b: Nat) -> Real: ...
@table(count())
def start(i: Nat) -> Nat:
    return 0 if i == 0 else start(i - 1) + length(i - 1)
def num(b: Nat, i: Nat) -> Real:
    n = length(block(b) + i)
    return 0 if n == 0 else unit(b) * (sum(byte(start(block(b) + i) + l) * real(256) ** l for l in range(n)) - real(256) ** n / 2)

# ---------- 3. Gauss rules in t = a / (a + u), where u is a neutron's perimetric coordinate (d = 0) or the core's (d = 1).
def scale(d: Nat) -> Real: ...
def rho(d: Nat) -> Real: ...
def tau(d: Nat) -> Real: ...
def flat(d: Nat) -> Real: ...
def order(d: Nat) -> Nat: ...
def nodes(d: Nat) -> Nat: ...
def used(d: Nat) -> Nat: ...
G = max(nodes(0), nodes(1))
@table(2, G)
def node(d: Nat, i: Nat) -> Real:
    return abs(num(0, d * G + i))
@table(2, G)
def weight(d: Nat, i: Nat) -> Real:
    return num(1, d * G + i)
@table(2, G, 2 * G)
def cheb(d: Nat, i: Nat, j: Nat) -> Real:
    return cos(j * (2 * arctan(sqrt(node(d, i) / scale(d)))))
mass = 1.001 * max(max(scale(0), scale(1)), 1.21 * max(nodes(0) * flat(0), nodes(1) * flat(1)))
assert all(
    0 < scale(d) and 1 <= rho(d) and 1 <= tau(d) * rho(d) ** order(d) and tau(d) <= 1 and used(d) <= nodes(d) and
    all(0 < node(d, i) and 0 <= weight(d, i) for i in range(nodes(d))) and 0 <= flat(d) and
    sum(weight(d, i) for i in range(nodes(d))) <= 2 * scale(d) and
    all(abs(sum(weight(d, i) * cheb(d, i, j) for i in range(nodes(d))) - (scale(d) / (1 - real(j) ** 2) if j % 2 == 0 else 0))
        <= scale(d) * tau(d) ** 2 for j in range(2 * order(d))) and
    psd(order(d), lambda j, k: flat(d) * sum(cheb(d, i, j) * cheb(d, i, k) for i in range(nodes(d)))
        - sqrt(scale(d)) * pi * ((1 if j == 0 else 0.5) if j == k else 0)) for d in range(2))
assert all(scale(d) <= mass and sum(weight(d, i) for i in range(used(d))) <= mass and
           sqrt(scale(d)) * pi <= mass and sum(1.21 * flat(d) for i in range(used(d))) <= mass for d in range(2))

# ---------- 4. The Wiener norm of exp(-((u + v) / b)^2) as a function of u, for all v. A polynomial nearly solves its differential equation.
def vterms(v: Nat) -> Nat: ...
def vdegree(v: Nat) -> Nat:
    return vterms(v) + 4
def vsupport(v: Nat) -> Nat: ...
VN = max(vdegree(0), max(vdegree(1), vdegree(2)))
def width(v: Nat) -> Real:
    return 1.8 if v == 0 else 3
@table(3, VN, VN)
def vcos(v: Nat, j: Nat, p: Nat) -> Real:
    angle = pi * (p + 0.5) / vdegree(v)
    return (1 if j == 0 else 2) * cos(j * angle) / vdegree(v) / cos(angle / 2) ** 2 if p < vsupport(v) else 0
@table(3, VN)
def vnode(v: Nat, p: Nat) -> Real:
    return scale(v // 2) * (1 / cos(pi * (p + 0.5) / vdegree(v) / 2) ** 2 - 1)
@table(3, VN, VN)
def vsample(v: Nat, p: Nat, q: Nat) -> Real:
    return exp(-((vnode(v, p) + vnode(v, q)) / width(v)) ** 2) if max(p, q) < vsupport(v) else 0
@table(3, VN, VN)
def vhalf(v: Nat, k: Nat, p: Nat) -> Real:
    return sum(vcos(v, k, q) * vsample(v, p, q) for q in range(vsupport(v))) if p < vsupport(v) and k < vdegree(v) else 0
@table(3, VN, VN)
def vscaled(v: Nat, k: Nat, p: Nat) -> Real:
    return vhalf(v, k, p) * (1 + vnode(v, p) / scale(v // 2)) ** 4 if p < vsupport(v) else 0
@table(3, VN + 3, VN + 3)
def vcoef(v: Nat, k: Nat, j: Nat) -> Real:
    return sum(vcos(v, j, p) * vscaled(v, k, p) for p in range(vsupport(v))) if k < vdegree(v) and j + 4 < vdegree(v) else 0
@table(5, 3, VN + 3, VN + 3)
def vA(l: Nat, v: Nat, k: Nat, j: Nat) -> Real:
    return vcoef(v, k, j) if l == 0 else vA(l - 1, v, k, j) / 2 + ((0 if j == 0 else vA(l - 1, v, k, j - 1)) + (vA(l - 1, v, k, j + 1) if j + 1 < vdegree(v) else 0) + (vA(l - 1, v, k, 0) if j == 1 else 0)) / 4
# The well is t^5 times a function of norm vnorm, plus a remainder of norm vrest.
@table(3, VN)
def vmost(v: Nat, j: Nat) -> Real:
    return sum(abs(vcoef(v, k, j)) for k in range(vdegree(v) + 3))
@table(3)
def vnorm(v: Nat) -> Real:
    return sum(vmost(v, j) * rho(v // 2) ** j for j in range(vdegree(v)))
@table(3)
def vsum(v: Nat) -> Real:
    return sum(vmost(v, j) for j in range(vdegree(v)))
@table(3)
def vrest(v: Nat) -> Real:
    n = vdegree(v) + 3
    a = scale(v // 2)
    c = 2 * a / width(v) ** 2
    @table(n + 1, n)
    def A(k: Nat, j: Nat) -> Real:
        return vA(4, v, k, j) if k < n else sum(vA(4, v, j, i) for i in range(n))
    @table(n + 1, n)
    def B(k: Nat, j: Nat) -> Real:
        return A(k, j) / 2 + ((0 if j == 0 else A(k, j - 1)) + (A(k, j + 1) if j + 1 < n else 0) + (A(k, 0) if j == 1 else 0)) / 4
    @table(n + 1, n)
    def C(k: Nat, j: Nat) -> Real:
        return (2 if j == 0 else real(4)) * sum((j + 1 + 2 * q) * B(k, j + 1 + 2 * q) for q in range((n - j) // 2))
    @table(n + 1, n)
    def D(k: Nat, j: Nat) -> Real:
        return C(k, j) / 2 + ((0 if j == 0 else C(k, j - 1)) + (C(k, j + 1) if j + 1 < n else 0) + (C(k, 0) if j == 1 else 0)) / 4
    @table(n + 1, n)
    def L(k: Nat, j: Nat) -> Real:
        return -1 / a * (D(k, j) / 2 + ((0 if j == 0 else D(k, j - 1)) + (D(k, j + 1) if j + 1 < n else 0) + (D(k, 0) if j == 1 else 0)) / 4) + c * (A(k, j) - B(k, j))
    def M(k: Nat, j: Nat) -> Real:
        return L(k, j) - c * B(k, j) if k < vdegree(v) else 0
    error = (abs(sum(A(n, j) for j in range(n)) - 1) + (1 + width(v) ** 2) * sum(abs(L(n, j)) for j in range(n))
             + (1 + width(v) ** 2) * sum(abs(M(k, j) / 2 + ((0 if k == 0 else M(k - 1, j)) + (M(k + 1, j) if k + 1 < n else 0) + (M(0, j) if k == 1 else 0)) / 4 + c * B(k, j)) for k in range(n) for j in range(n)))
    return error / tau(v // 2) ** 2

# ---------- 5. The trial state (s = 0) and its response (s = 1) are sums of core(s, k, j, i) f_i(x) f_j(y) g_k(z).
# Each f or g is t^8 times a Chebyshev series.
def degree() -> Nat: ...
def rank(d: Nat) -> Nat: ...
def rankz(s: Nat) -> Nat: ...
def ranky(s: Nat, k: Nat) -> Nat: ...
def rankx(s: Nat, k: Nat, j: Nat) -> Nat: ...
N = degree() + 11
r = max(rank(0), rank(1))
def packed(s: Nat, k: Nat, j: Nat, i: Nat) -> Real:
    return num(3 + s, k * (r * (r + 1) // 2) + j * (j + 1) // 2 + i)
@table(2, rank(1), r, r)
def core(s: Nat, k: Nat, j: Nat, i: Nat) -> Real:
    return packed(s, k, max(j, i), min(j, i))
assert all(ranky(s, k) <= r and all(rankx(s, k, j) <= r and all(j < ranky(s, k) and i < rankx(s, k, j) or core(s, k, j, i) == 0
           for i in range(r)) for j in range(r)) for s in range(2) for k in range(rankz(s)))
def step(s: Nat, d: Nat, i: Nat) -> Real: ...
def coef(s: Nat, d: Nat, i: Nat, j: Nat) -> Real:
    return step(s, d, i) * num(2, ((2 * s + d) * r + i) * degree() + j) if j < degree() else 0
@table(8, 2, 2, r, N)
def lift(l: Nat, s: Nat, d: Nat, i: Nat, j: Nat) -> Real:
    return coef(s, d, i, j) if l == 0 else lift(l - 1, s, d, i, j) / 2 + ((0 if j == 0 else lift(l - 1, s, d, i, j - 1)) + (lift(l - 1, s, d, i, j + 1) if j + 1 < N else 0) + (lift(l - 1, s, d, i, 0) if j == 1 else 0)) / 4
@table(2, 2, r, N)
def d0(s: Nat, d: Nat, i: Nat, j: Nat) -> Real:
    return (2 if j == 0 else real(4)) * sum((j + 1 + 2 * q) * lift(6, s, d, i, j + 1 + 2 * q) for q in range((N - j) // 2))
def h0(s: Nat, d: Nat, i: Nat, j: Nat) -> Real:
    return 2 * lift(6, s, d, i, j) + (d0(s, d, i, j) / 2 + ((0 if j == 0 else d0(s, d, i, j - 1)) + (d0(s, d, i, j + 1) if j + 1 < N else 0) + (d0(s, d, i, 0) if j == 1 else 0)) / 4)
@table(2, 2, r, N)
def e1(s: Nat, d: Nat, i: Nat, j: Nat) -> Real:
    return h0(s, d, i, j) / 2 + ((0 if j == 0 else h0(s, d, i, j - 1)) + (h0(s, d, i, j + 1) if j + 1 < N else 0) + (h0(s, d, i, 0) if j == 1 else 0)) / 4 - h0(s, d, i, j)
@table(2, 2, r, N)
def d1(s: Nat, d: Nat, i: Nat, j: Nat) -> Real:
    return (2 if j == 0 else real(4)) * sum((j + 1 + 2 * q) * e1(s, d, i, j + 1 + 2 * q) for q in range((N - j) // 2))
def h1(s: Nat, d: Nat, i: Nat, j: Nat) -> Real:
    return 2 * e1(s, d, i, j) + (d1(s, d, i, j) / 2 + ((0 if j == 0 else d1(s, d, i, j - 1)) + (d1(s, d, i, j + 1) if j + 1 < N else 0) + (d1(s, d, i, 0) if j == 1 else 0)) / 4)
@table(2, 2, r, N)
def e2(s: Nat, d: Nat, i: Nat, j: Nat) -> Real:
    return -1 / scale(d) * (h1(s, d, i, j) / 2 + ((0 if j == 0 else h1(s, d, i, j - 1)) + (h1(s, d, i, j + 1) if j + 1 < N else 0) + (h1(s, d, i, 0) if j == 1 else 0)) / 4)
# The series of f, u f, u^2 f, u^3 f, u^4 f, u f', u^2 f', (u f')' and u (u f')', each divided by t.
@table(9, 2, 2, r, N)
def series(o: Nat, s: Nat, d: Nat, i: Nat, j: Nat) -> Real:
    return (sum(scale(d) ** o * (-1) ** l * choose(o, l) * lift(7 - o + l, s, d, i, j) for l in range(o + 1)) if o < 5 else
            e1(s, d, i, j) / 2 + ((0 if j == 0 else e1(s, d, i, j - 1)) + (e1(s, d, i, j + 1) if j + 1 < N else 0) + (e1(s, d, i, 0) if j == 1 else 0)) / 4 if o == 5 else
            scale(d) * (e1(s, d, i, j) - (e1(s, d, i, j) / 2 + ((0 if j == 0 else e1(s, d, i, j - 1)) + (e1(s, d, i, j + 1) if j + 1 < N else 0) + (e1(s, d, i, 0) if j == 1 else 0)) / 4)) if o == 6 else
            e2(s, d, i, j) / 2 + ((0 if j == 0 else e2(s, d, i, j - 1)) + (e2(s, d, i, j + 1) if j + 1 < N else 0) + (e2(s, d, i, 0) if j == 1 else 0)) / 4 if o == 7 else
            scale(d) * (e2(s, d, i, j) - (e2(s, d, i, j) / 2 + ((0 if j == 0 else e2(s, d, i, j - 1)) + (e2(s, d, i, j + 1) if j + 1 < N else 0) + (e2(s, d, i, 0) if j == 1 else 0)) / 4)))
def value(o: Nat, s: Nat, d: Nat, i: Nat, a: Nat) -> Real:
    return sum(series(o, s, d, i, j) * cheb(d, a, j) for j in range(N))
@table(3, 2, 2, max(used(0), used(1)), r)
def basis(o: Nat, s: Nat, d: Nat, a: Nat, i: Nat) -> Real:
    return value(0 if o == 0 else 3 + 2 * o, s, d, i, a)

# ---------- 6. Wiener norms along lines in direction e, which bound the errors of the quadrature.
# The residuals are also needed with a polynomial weight q(t) in each coordinate. Weight w = 0 is 1, and w = 1 is q.
def qterms() -> Nat: ...
def qdata(d: Nat, l: Nat) -> Real: ...
def qcoef(w: Nat, d: Nat, l: Nat) -> Real:
    return (1 if l == 0 else real(0)) if w == 0 else abs(qdata(d, l))
def qvalue(w: Nat, d: Nat, t: Real) -> Real:
    return sum(qcoef(w, d, l) * t ** l for l in range(w * qterms() + 1))
N2 = N + qterms() + 5
@table(qterms() + 6, N, N2)
def power(l: Nat, j: Nat, k: Nat) -> Real:
    return (1 if k == j else real(0)) if l == 0 else power(l - 1, j, k) / 2 + ((0 if k == 0 else power(l - 1, j, k - 1)) + (power(l - 1, j, k + 1) if k + 1 < N2 else 0) + (power(l - 1, j, 0) if k == 1 else 0)) / 4
# Multiplication by the weight w and by t^(5 p).
def band(w: Nat, p: Nat) -> Nat:
    return w * qterms() + 5 * p
@table(2, 2, 2, N2, N)
def times(w: Nat, p: Nat, d: Nat, k: Nat, j: Nat) -> Real:
    return sum(qcoef(w, d, l) * power(l + 5 * p, j, k) for l in range(w * qterms() + 1))
@table(9, 2, 2, r, max(nodes(0) - used(0), nodes(1) - used(1)))
def far(o: Nat, s: Nat, d: Nat, i: Nat, a: Nat) -> Real:
    return value(o, s, d, i, min(used(d) + a, nodes(d) - 1))
@table(2, 2, G)
def qnode(w: Nat, d: Nat, a: Nat) -> Real:
    return qvalue(w, d, scale(d) / (scale(d) + node(d, a)))
# Norms 0 and 1 are the Wiener norms of f and of t^5 f. Norm 2 bounds the part of f that the rule doesn't resolve,
# and norms 3 and 4 do so for f times the neutrons' well and the core's well.
def high(d: Nat, j: Nat) -> Real:
    return 0 if j < order(d) else real(1)
@table(5, 2, N2)
def growth(p: Nat, d: Nat, k: Nat) -> Real:
    return rho(d) ** k if p < 2 else high(d, k) if p == 2 else sum(
        vmost(p - 3 + d, j) * ((high(d, j + k) + high(d, j - k + (k - j))) / 2) for j in range(vdegree(p - 3 + d)))
@table(2, 2, 9, 2, 2, r, N2)
def weighted(w: Nat, p: Nat, o: Nat, s: Nat, d: Nat, i: Nat, k: Nat) -> Real:
    first = k - band(w, p)
    return sum(series(o, s, d, i, first + j) * times(w, p, d, k, first + j) for j in range(min(N, k + band(w, p) + 1) - first))
@table(2, 9, 2, 2, r)
def across(w: Nat, o: Nat, s: Nat, d: Nat, i: Nat) -> Real:
    return sum(abs(weighted(w, 0, o, s, d, i, k)) for k in range(N2))
@table(2, 5, 9, 2, 2, r)
def norm(w: Nat, p: Nat, o: Nat, s: Nat, d: Nat, i: Nat) -> Real:
    m = 0 if p == 0 or p == 2 else 1
    unused = sum(abs(qnode(w, d, used(d) + a) * (scale(d) / (scale(d) + node(d, used(d) + a))) ** (5 * m) * far(o, s, d, i, a)) for a in range(nodes(d) - used(d)))
    return max(sum(abs(weighted(w, m, o, s, d, i, k)) * growth(p, d, k) for k in range(N2)),
               unused / tau(d) if p < 2 else unused / 32 if p == 2 else vsum(p - 3 + d) * unused / 32)
@table(2, 2, 9, rank(1), r)
def mag0(w: Nat, s: Nat, o: Nat, k: Nat, j: Nat) -> Real:
    return sum(across(w, o, s, 0, i) * abs(core(s, k, j, i)) for i in range(rankx(s, k, j)))
@table(2, 5, 2, 9, rank(1), r)
def mag1(w: Nat, p: Nat, s: Nat, o: Nat, k: Nat, j: Nat) -> Real:
    return sum(norm(w, p, o, s, 0, i) * abs(core(s, k, j, i)) for i in range(rankx(s, k, j)))
def mag(e: Nat, w: Nat, p: Nat, s: Nat, x: Nat, y: Nat, z: Nat) -> Real:
    return sum((norm(w, p, z, s, 1, k) if e == 2 else across(w, z, s, 1, k)) * sum((norm(w, p, y, s, 0, j) if e == 1 else across(w, y, s, 0, j))
               * (mag1(w, p, s, x, k, j) if e == 0 else mag0(w, s, x, k, j)) for j in range(ranky(s, k))) for k in range(rankz(s)))
@table(3, 2, 5, 2)
def magJ(e: Nat, w: Nat, p: Nat, s: Nat) -> Real:
    return (abs(1) * mag(e, w, p, s, 2, 1, 0) + abs(1) * mag(e, w, p, s, 2, 0, 1) + abs(1) * mag(e, w, p, s, 1, 2, 0) +
            abs(2) * mag(e, w, p, s, 1, 1, 1) + abs(1) * mag(e, w, p, s, 1, 0, 2) + abs(1) * mag(e, w, p, s, 0, 2, 1) +
            abs(1) * mag(e, w, p, s, 0, 1, 2))
def magK(e: Nat, w: Nat, p: Nat, s: Nat) -> Real:
    return (abs(wc + 1) * mag(e, w, p, s, 8, 1, 0) + abs(2) * mag(e, w, p, s, 8, 0, 1) + abs(wc + 1) * mag(e, w, p, s, 7, 2, 0) +
            abs(2) * mag(e, w, p, s, 7, 1, 1) + abs(2) * mag(e, w, p, s, 7, 0, 2) + abs(wc + 1) * mag(e, w, p, s, 2, 7, 0) +
            abs(wc + 1) * mag(e, w, p, s, 1, 8, 0) + abs(2) * mag(e, w, p, s, 1, 7, 1) + abs(2) * mag(e, w, p, s, 0, 8, 1) +
            abs(2) * mag(e, w, p, s, 0, 7, 2) + abs(-wc - 1) * mag(e, w, p, s, 6, 0, 0) + abs(1 - wc) * mag(e, w, p, s, 5, 1, 0) +
            abs(1 - wc) * mag(e, w, p, s, 1, 5, 0) + abs(-wc - 1) * mag(e, w, p, s, 0, 6, 0) + abs(-2*wc) * mag(e, w, p, s, 6, 5, 0) +
            abs(-2*wc) * mag(e, w, p, s, 5, 6, 0) + abs(wc + 1) * mag(e, w, p, s, 2, 0, 7) + abs(2*wc) * mag(e, w, p, s, 1, 1, 7) +
            abs(wc + 1) * mag(e, w, p, s, 1, 0, 8) + abs(wc + 1) * mag(e, w, p, s, 0, 2, 7) + abs(wc + 1) * mag(e, w, p, s, 0, 1, 8) +
            abs(wc - 1) * mag(e, w, p, s, 1, 0, 5) + abs(wc - 1) * mag(e, w, p, s, 0, 1, 5) + abs(-2) * mag(e, w, p, s, 0, 0, 6) +
            abs(-2) * mag(e, w, p, s, 6, 0, 5) + abs(-2) * mag(e, w, p, s, 5, 0, 6) + abs(-2) * mag(e, w, p, s, 0, 6, 5) +
            abs(-2) * mag(e, w, p, s, 0, 5, 6))
def magA(e: Nat, w: Nat, p: Nat, s: Nat) -> Real:
    return (abs(1) * mag(e, w, p, s, 4, 1, 0) + abs(1) * mag(e, w, p, s, 4, 0, 1) + abs(1) * mag(e, w, p, s, 3, 2, 0) +
            abs(4) * mag(e, w, p, s, 3, 1, 1) + abs(3) * mag(e, w, p, s, 3, 0, 2) + abs(1) * mag(e, w, p, s, 2, 3, 0) +
            abs(6) * mag(e, w, p, s, 2, 2, 1) + abs(9) * mag(e, w, p, s, 2, 1, 2) + abs(4) * mag(e, w, p, s, 2, 0, 3) +
            abs(1) * mag(e, w, p, s, 1, 4, 0) + abs(4) * mag(e, w, p, s, 1, 3, 1) + abs(9) * mag(e, w, p, s, 1, 2, 2) +
            abs(8) * mag(e, w, p, s, 1, 1, 3) + abs(2) * mag(e, w, p, s, 1, 0, 4) + abs(1) * mag(e, w, p, s, 0, 4, 1) +
            abs(3) * mag(e, w, p, s, 0, 3, 2) + abs(4) * mag(e, w, p, s, 0, 2, 3) + abs(2) * mag(e, w, p, s, 0, 1, 4))
E = num(5, 0)
W0 = num(5, 1)
def magV(e: Nat, w: Nat, s: Nat, v: Nat, constant: Nat) -> Real:
    return 1 * magJ(e, w, 0, s) if e == constant else vnorm(v) * magJ(e, w, 1, s) + vrest(v) * magJ(e, w, 0, s)
def magH(e: Nat, w: Nat, s: Nat) -> Real:
    return (abs(-neutronDepth) * magV(e, w, s, 0, 2) + abs(coreDepth) * (magV(e, w, s, 1 + e // 2, 1) + magV(e, w, s, 1 + e // 2, 0))
            + abs(E) * magJ(e, w, 0, s) + abs(20.72) * magK(e, w, 0, s))
def magO(e: Nat, w: Nat, p: Nat) -> Real:
    return abs(0.5) * magA(e, w, p, 0) + abs(W0) * magJ(e, w, p, 0)
def restV(e: Nat, w: Nat, s: Nat, v: Nat, constant: Nat) -> Real:
    small = vrest(v) * tau(e // 2) ** 2 * magJ(e, w, 0, s)
    return 1 * magJ(e, w, 2, s) if e == constant else magJ(e, w, 3 + min(v, 1), s) + max(small, (nodes(e // 2) - used(e // 2)) * small / 32)
def restH(e: Nat, w: Nat, s: Nat) -> Real:
    return (abs(-neutronDepth) * restV(e, w, s, 0, 2) + abs(coreDepth) * (restV(e, w, s, 1 + e // 2, 1) + restV(e, w, s, 1 + e // 2, 0))
            + abs(E) * magJ(e, w, 2, s) + abs(20.72) * magK(e, w, 2, s))
@table(3, 2, 2)
def rest(e: Nat, w: Nat, s: Nat) -> Real:
    return restH(e, w, 0) if s == 0 else restH(e, w, 1) + magO(e, w, 2)
# The seven factors are phi, chi, J phi, J chi, J (r^2 - W0) phi, and J times the residuals of phi and chi.
@table(3, 2, 7)
def size(e: Nat, w: Nat, f: Nat) -> Real:
    return (mag(e, w, 0, f, 0, 0, 0) if f < 2 else magJ(e, w, 0, f - 2) if f < 4 else magO(e, w, 0) if f == 4 else
            magH(e, w, 0) if f == 5 else magH(e, w, 1) + magO(e, w, 0))

# ---------- 7. Eight integrals of products of two factors, as sums over the grid, one plane at a time.
def left(q: Nat) -> Nat:
    return 2 if q == 0 else 4 if q == 2 else 3 if q == 4 else 6 if q == 7 else 5
def right(q: Nat) -> Nat:
    return 0 if q < 3 else 1 if q < 5 else left(q)
@table(8, 2, G)
def rule(q: Nat, d: Nat, i: Nat) -> Real:
    return weight(d, i) if q < 5 else 1.21 * flat(d) * qnode(q // 6, d, i) ** 2
def tolerance(q: Nat) -> Real: ...
def claimed(q: Nat, a: Nat) -> Real:
    return num(6, q * used(0) + a)
@table(2, G, G)
def well(d: Nat, a: Nat, b: Nat) -> Real:
    return exp(-((node(0, a) + node(d, b)) / width(d)) ** 2)

# The response needs only half as many digits as the state, so its sums are done in fixed point, with machine words, which is three times faster.
# A number is a list of digits below 268435456, each standing for itself minus 134217728. A word holds the same digit of two neighbouring numbers.
# In sum number m, only the first reach(m, l) words have a digit l. The proof doesn't rely on how digits are found, because they are checked.
def limbs() -> Nat: ...
def reach(m: Nat, l: Nat) -> Nat: ...
def ulp() -> Real: ...
def top(o: Nat, d: Nat) -> Real: ...
LL = limbs()
R = rank(0) // 2
Rz = rank(1) // 2
sums = 1 + rank(1) + rank(1) * r
def digit(w: Nat, k: Nat) -> Real:
    return real(w % 268435456 if k % 2 == 0 else w // 4294967296 % 268435456) - 134217728
def product(v: Nat, w: Nat) -> Nat:
    a = v % 268435456
    b = w % 268435456
    c = v // 4294967296 % 268435456
    d = w // 4294967296 % 268435456
    return a * b + c * d + 72057594037927936 - 134217728 * (a + b + c + d)
@table(LL + 1)
def place(l: Nat) -> Real:
    return real(268435456) ** l
@table(sums, LL + 1)
def words(m: Nat, n: Nat) -> Nat:
    return sum(reach(m, n + l) for l in range(LL - n))
@table(sums)
def offset(m: Nat) -> Real:
    return sum(place(n) * (real(36028797018963968) * words(m, n)) for n in range(LL))
def search(x: Real, n: Nat, found: Nat, bit: Nat) -> Nat:
    return found if n == 0 else search(x, n - 1, found if x < found + bit else found + bit, bit // 2)
def floor(x: Real) -> Nat:
    return 36028797153181696 if 36028797153181696 < x and x < 36028797153181697 else search(x, 56, 0, 36028797018963968)
middle = real(134217728) / (268435456 - 1)
GU = max(used(0), used(1))
@table(6 * GU * r)
def adigit0(e: Nat) -> Nat:
    return floor((basis(e // r // GU // 2, 1, e // r // GU % 2, e // r % GU, e % r) / top(e // r // GU // 2, e // r // GU % 2) + middle) * 72057594037927936) if 0 < LL else 0
@table(6 * GU * r)
def adigit1(e: Nat) -> Nat:
    return floor(((basis(e // r // GU // 2, 1, e // r // GU % 2, e // r % GU, e % r) / top(e // r // GU // 2, e // r // GU % 2) + middle) * 72057594037927936 - adigit0(e)) * 72057594037927936) if 2 < LL else 0
@table(6 * GU * r)
def adigit2(e: Nat) -> Nat:
    return floor((((basis(e // r // GU // 2, 1, e // r // GU % 2, e // r % GU, e % r) / top(e // r // GU // 2, e // r // GU % 2) + middle) * 72057594037927936 - adigit0(e)) * 72057594037927936 - adigit1(e)) * 72057594037927936) if 4 < LL else 0
@table(6 * GU * r)
def adigit3(e: Nat) -> Nat:
    return floor(((((basis(e // r // GU // 2, 1, e // r // GU % 2, e // r % GU, e % r) / top(e // r // GU // 2, e // r // GU % 2) + middle) * 72057594037927936 - adigit0(e)) * 72057594037927936 - adigit1(e)) * 72057594037927936 - adigit2(e)) * 72057594037927936) if 6 < LL else 0
def adigit(e: Nat, l: Nat) -> Nat:
    w = adigit0(e) if l < 2 else adigit1(e) if l < 4 else adigit2(e) if l < 6 else adigit3(e)
    return w // 268435456 if l % 2 == 0 else w % 268435456
@table(6 * GU * LL * R)
def aword(e: Nat) -> Nat:
    return adigit(e // R // LL * r + e % R * 2, e // R % LL) + 4294967296 * adigit(e // R // LL * r + e % R * 2 + 1, e // R % LL)
def at(o: Nat, d: Nat, a: Nat) -> Nat:
    return ((o * 2 + d) * GU + a) * LL * R
@table(3, 2, GU)
def gain(o: Nat, d: Nat, a: Nat) -> Real:
    return sum(abs(basis(o, 1, d, a, i)) for i in range(2 * (rank(d) // 2)))
@table(rank(1) * r * r)
def cdigit0(e: Nat) -> Nat:
    return floor((core(1, e // r // r, e // r % r, e % r) / (ulp() * place(LL)) + middle) * 72057594037927936) if 0 < LL else 0
@table(rank(1) * r * r)
def cdigit1(e: Nat) -> Nat:
    return floor(((core(1, e // r // r, e // r % r, e % r) / (ulp() * place(LL)) + middle) * 72057594037927936 - cdigit0(e)) * 72057594037927936) if 2 < LL else 0
@table(rank(1) * r * r)
def cdigit2(e: Nat) -> Nat:
    return floor((((core(1, e // r // r, e // r % r, e % r) / (ulp() * place(LL)) + middle) * 72057594037927936 - cdigit0(e)) * 72057594037927936 - cdigit1(e)) * 72057594037927936) if 4 < LL else 0
@table(rank(1) * r * r)
def cdigit3(e: Nat) -> Nat:
    return floor(((((core(1, e // r // r, e // r % r, e % r) / (ulp() * place(LL)) + middle) * 72057594037927936 - cdigit0(e)) * 72057594037927936 - cdigit1(e)) * 72057594037927936 - cdigit2(e)) * 72057594037927936) if 6 < LL else 0
def cdigit(e: Nat, l: Nat) -> Nat:
    w = cdigit0(e) if l < 2 else cdigit1(e) if l < 4 else cdigit2(e) if l < 6 else cdigit3(e)
    return w // 268435456 if l % 2 == 0 else w % 268435456
@table(rank(1) * r * LL * R)
def cword(e: Nat) -> Nat:
    return cdigit(e // R // LL * r + e % R * 2, LL - 1 - e // R % LL) + 4294967296 * cdigit(e // R // LL * r + e % R * 2 + 1, LL - 1 - e // R % LL)
def dot1(v: Nat, w: Nat, n: Nat) -> Nat:
    return sum(product(cword(v + i), aword(w + i)) for i in range(n))

# The Laplacian needs six derivatives m in x and y, mixed into six vectors t, each of which goes with one derivative in z.
def ox(m: Nat) -> Nat:
    return 0 if m == 5 else m % 3
def oy(m: Nat) -> Nat:
    return 2 if m == 5 else m // 3
def oz(t: Nat) -> Nat:
    return (t - 1) // 2
def mix(t: Nat, m: Nat, x: Real, y: Real) -> Real:
    return ((1 if m == 2 or m == 5 else real(0)) if t == 1 else
            (0 if m == 0 else (1 - wc) * y - (1 + wc) * x if m == 1 else (1 + wc) * (x + y) * y if m == 2 else
             (1 - wc) * x - (1 + wc) * y if m == 3 else -2 * wc * (x + y) if m == 4 else (1 + wc) * (x + y) * x) if t == 2 else
            ((wc - 1) * (x + y) if m == 0 else -2 * x if m == 1 else -2 * y if m == 3 else 0) if t == 3 else
            (1 if m < 2 or m == 3 else real(0)) if t == 4 else (1 if m == 0 else real(0)))
def mismatch(a: Nat) -> Real:
    x = node(0, a)
    @table(6, a + 1, 6)
    def mixing(t: Nat, b: Nat, m: Nat) -> Real:
        return mix(t, m, x, node(0, b))
    # The state.
    @table(rank(1), r, 3)
    def s1(k: Nat, j: Nat, o: Nat) -> Real:
        return sum(basis(o, 0, 0, a, i) * core(0, k, j, i) for i in range(rankx(0, k, j)))
    @table(3, rank(1), r)
    def t1(o: Nat, k: Nat, j: Nat) -> Real:
        return s1(k, j, o)
    @table(6, a + 1, rank(1))
    def s2(m: Nat, b: Nat, k: Nat) -> Real:
        o = ox(m)
        p = oy(m)
        return sum(basis(p, 0, 0, b, j) * t1(o, k, j) for j in range(ranky(0, k)))
    @table(6, a + 1, rankz(0))
    def t2(t: Nat, b: Nat, k: Nat) -> Real:
        return sum(mixing(t, b, m) * s2(m, b, k) for m in range(6))
    @table(6, a + 1, used(1))
    def s3(t: Nat, b: Nat, c: Nat) -> Real:
        o = oz(t)
        return sum(basis(o, 0, 1, c, k) * t2(t, b, k) for k in range(rankz(0)))
    # The response.
    @table(3)
    def u1(o: Nat) -> Real:
        return ulp() * top(o, 0)
    @table(rank(1), r, 3, LL + 1)
    def raw1(k: Nat, j: Nat, o: Nat, n: Nat) -> Nat:
        v = (k * r + j) * LL * R
        w = at(o, 0, a)
        return sum(dot1(v + (n + l) * R, w + l * R, reach(1 + rank(1) + k * r + j, n + l)) for l in range(LL - n))
    @table(3, rank(1), r)
    def y1(o: Nat, k: Nat, j: Nat) -> Real:
        return u1(o) * ((sum(place(n) * raw1(k, j, o, n) for n in range(LL)) - offset(1 + rank(1) + k * r + j)) / 268435456)
    @table(3 * rank(1) * LL * R)
    def word1(e: Nat) -> Nat:
        k = e // R // LL % rank(1)
        def one(j: Nat) -> Nat:
            def biased(n: Nat) -> Nat:
                return 0 if n < 2 else raw1(k, j, e // R // LL // rank(1), n - 2) + 1099645845504 - (0 if n == 2 else 134217728 * words(1 + rank(1) + k * r + j, n - 3) + 4096)
            l = e // R % LL
            return (biased(l + 3) + (biased(l + 2) + (biased(l + 1) + biased(l) // 268435456) // 268435456) // 268435456) % 268435456
        return one(e % R * 2) + 4294967296 * one(e % R * 2 + 1) if e % R < reach(1 + k, e // R % LL) else 0
    def dot2(v: Nat, w: Nat, n: Nat) -> Nat:
        return sum(product(word1(v + i), aword(w + i)) for i in range(n))
    @table(6)
    def u2(m: Nat) -> Real:
        return u1(ox(m)) * top(oy(m), 0)
    @table(6, a + 1, rank(1), LL + 1)
    def raw2(m: Nat, b: Nat, k: Nat, n: Nat) -> Nat:
        v = (ox(m) * rank(1) + k) * LL * R
        w = at(oy(m), 0, b)
        return sum(dot2(v + (n + l) * R, w + l * R, reach(1 + k, n + l)) for l in range(LL - n))
    @table(6, a + 1, rank(1))
    def y2(m: Nat, b: Nat, k: Nat) -> Real:
        return u2(m) * ((sum(place(n) * raw2(m, b, k, n) for n in range(LL)) - offset(1 + k)) / 268435456)
    @table(6, a + 1)
    def u3(t: Nat, b: Nat) -> Real:
        return 2.1 * sum(abs(mixing(t, b, m) * u2(m)) for m in range(6))
    @table((a + 1) * 36)
    def mdigit0(e: Nat) -> Nat:
        return floor((mixing(e // 6 % 6, e // 36, e % 6) * u2(e % 6) / u3(e // 6 % 6, e // 36) + middle) * 72057594037927936) if 0 < LL else 0
    @table((a + 1) * 36)
    def mdigit1(e: Nat) -> Nat:
        return floor(((mixing(e // 6 % 6, e // 36, e % 6) * u2(e % 6) / u3(e // 6 % 6, e // 36) + middle) * 72057594037927936 - mdigit0(e)) * 72057594037927936) if 2 < LL else 0
    @table((a + 1) * 36)
    def mdigit2(e: Nat) -> Nat:
        return floor((((mixing(e // 6 % 6, e // 36, e % 6) * u2(e % 6) / u3(e // 6 % 6, e // 36) + middle) * 72057594037927936 - mdigit0(e)) * 72057594037927936 - mdigit1(e)) * 72057594037927936) if 4 < LL else 0
    @table((a + 1) * 36)
    def mdigit3(e: Nat) -> Nat:
        return floor(((((mixing(e // 6 % 6, e // 36, e % 6) * u2(e % 6) / u3(e // 6 % 6, e // 36) + middle) * 72057594037927936 - mdigit0(e)) * 72057594037927936 - mdigit1(e)) * 72057594037927936 - mdigit2(e)) * 72057594037927936) if 6 < LL else 0
    def mdigit(e: Nat, l: Nat) -> Nat:
        w = mdigit0(e) if l < 2 else mdigit1(e) if l < 4 else mdigit2(e) if l < 6 else mdigit3(e)
        return w // 268435456 if l % 2 == 0 else w % 268435456
    @table((a + 1) * 6 * LL * 3)
    def mword(e: Nat) -> Nat:
        return mdigit(e // 3 // LL * 6 + e % 3 * 2, e // 3 % LL) + 4294967296 * mdigit(e // 3 // LL * 6 + e % 3 * 2 + 1, e // 3 % LL)
    @table((a + 1) * rank(1) * LL * 3)
    def word2(e: Nat) -> Nat:
        k = e // 3 // LL % rank(1)
        b = e // 3 // LL // rank(1)
        def one(m: Nat) -> Nat:
            def biased(n: Nat) -> Nat:
                return 0 if n < 2 else raw2(m, b, k, n - 2) + 1099645845504 - (0 if n == 2 else 134217728 * words(1 + k, n - 3) + 4096)
            l = e // 3 % LL
            return (biased(l + 3) + (biased(l + 2) + (biased(l + 1) + biased(l) // 268435456) // 268435456) // 268435456) % 268435456
        return one(e % 3 * 2) + 4294967296 * one(e % 3 * 2 + 1)
    @table((a + 1) * 6, rank(1), LL + 1)
    def mixed(e: Nat, k: Nat, n: Nat) -> Nat:
        v = ((e // 6 * rank(1) + k) * LL + n) * 3
        w = e * LL * 3
        return sum(product(word2(v + i), mword(w + i)) for i in range(3 * (LL - n)))
    @table((a + 1) * 6 * LL * R)
    def word3(e: Nat) -> Nat:
        row = e // R // LL
        def one(k: Nat) -> Nat:
            def biased(n: Nat) -> Nat:
                return 0 if n < 2 else mixed(row, k, n - 2) + 1099645845504 - (0 if n == 2 else 134217728 * 3 * (LL - (n - 3)) + 4096)
            l = e // R % LL
            return (biased(l + 3) + (biased(l + 2) + (biased(l + 1) + biased(l) // 268435456) // 268435456) // 268435456) % 268435456
        return one(e % R * 2) + 4294967296 * one(e % R * 2 + 1) if e % R < reach(0, e // R % LL) else 0
    def dot3(v: Nat, w: Nat, n: Nat) -> Nat:
        return sum(product(word3(v + i), aword(w + i)) for i in range(n))
    def raw3(t: Nat, b: Nat, c: Nat, n: Nat) -> Nat:
        v = (b * 6 + t) * LL * R
        w = at(oz(t), 1, c)
        return sum(dot3(v + (n + l) * R, w + l * R, reach(0, n + l)) for l in range(LL - n))
    @table(6, a + 1, used(1))
    def y3(t: Nat, b: Nat, c: Nat) -> Real:
        return u3(t, b) * top(oz(t), 1) * ((sum(place(n) * raw3(t, b, c, n) for n in range(LL)) - offset(0)) / 268435456)
    @table(6, a + 1)
    def drift(t: Nat, b: Nat) -> Real:
        return sum(abs(mixing(t, b, m)) * (gain(oy(m), 0, b) * (gain(ox(m), 0, a) * (0 + 16 * abs(ulp())) + abs(u1(ox(m))) * (LL * R) + 16 * abs(u1(ox(m))))
                   + abs(u2(m)) * (LL * R)) for m in range(6)) + 16 * abs(u3(t, b))
    # The seven factors, and bounds on their errors.
    @table(a + 1, used(1))
    def J(b: Nat, c: Nat) -> Real:
        return (x + node(1, c)) * (node(0, b) + node(1, c)) * (x + node(0, b))
    @table(a + 1, used(1), 6)
    def H(b: Nat, c: Nat, t: Nat) -> Real:
        y = node(0, b)
        z = node(1, c)
        return (-neutronDepth * well(0, a, b) - coreDepth * (well(1, a, c) + well(1, b, c)) - E) * J(b, c) if t == 0 else -20.72 * (
            2 * z * (x + y + z) if t == 1 else 1 if t < 4 else -2 * z if t == 4 else (1 + wc) * (x + y) * z + wc * (x + y) ** 2 + x ** 2 + y ** 2)
    @table(a + 1, used(1))
    def O(b: Nat, c: Nat) -> Real:
        return J(b, c) * (((x + node(1, c)) ** 2 + (node(0, b) + node(1, c)) ** 2) / 2 - W0) * s3(0, b, c)
    @table(7, a + 1, used(1))
    def factor(f: Nat, b: Nat, c: Nat) -> Real:
        return (s3(0, b, c) if f == 0 else y3(0, b, c) if f == 1 else J(b, c) * s3(0, b, c) if f == 2 else J(b, c) * y3(0, b, c) if f == 3 else O(b, c) if f == 4 else
                sum(H(b, c, t) * s3(t, b, c) for t in range(6)) if f == 5 else sum(H(b, c, t) * y3(t, b, c) for t in range(6)) - O(b, c))
    def off(t: Nat, b: Nat, c: Nat) -> Real:
        return gain(oz(t), 1, c) * drift(t, b) + abs(u3(t, b) * top(oz(t), 1)) * (LL * Rz)
    @table(7, a + 1, used(1))
    def error(f: Nat, b: Nat, c: Nat) -> Real:
        return off(0, b, c) if f == 1 else abs(J(b, c)) * off(0, b, c) if f == 3 else sum(abs(H(b, c, t)) * off(t, b, c) for t in range(6)) if f == 6 else 0
    def excess(q: Nat) -> Real:
        f = left(q)
        g = right(q)
        return (abs(sum((1 if b == a else real(2)) * (rule(q, 0, b) * sum(rule(q, 1, c) * (factor(f, b, c) * factor(g, b, c)) for c in range(used(1))))
                        for b in range(a + 1)) - claimed(q, a))
                + sum(abs(1 if b == a else real(2)) * (abs(rule(q, 0, b)) * sum(abs(rule(q, 1, c)) * (error(f, b, c) * (abs(factor(g, b, c)) + error(g, b, c)) + abs(factor(f, b, c)) * error(g, b, c))
                           for c in range(used(1)))) for b in range(a + 1))) / tolerance(q)
    return sum(abs(excess(q)) for q in range(8)) + sum(
        0 if abs((y1(o, k, j) if j < ranky(1, k) else 0) - u1(o) * sum(place(l) * digit(word1((o * rank(1) + k) * LL * R + l * R + j // 2), j) if j < 2 * reach(1 + k, l) else 0 for l in range(LL))) <= 16 * abs(u1(o)) else 2
        for o in range(3) for k in range(rankz(1)) for j in range(2 * R)) + sum(
        0 if abs((sum(mixing(t, b, m) * y2(m, b, k) for m in range(6)) if k < rankz(1) else 0) - u3(t, b) * sum(place(l) * digit(word3((b * 6 + t) * LL * R + l * R + k // 2), k) if k < 2 * reach(0, l) else 0 for l in range(LL))) <= 16 * abs(u3(t, b)) else 2
        for t in range(6) for b in range(a + 1) for k in range(2 * Rz))

# ---------- 8. The bound.
def total(q: Nat) -> Real:
    return sum(rule(q, 0, a) * claimed(q, a) for a in range(used(0)))
def along(q: Nat, e: Nat) -> Real:
    d = e // 2
    return abs(6 * scale(d) * tau(d) ** 2 * (size(e, q // 6, left(q)) * size(e, q // 6, right(q))) if q < 5 else
               (11 * (sqrt(scale(d)) * pi) + (12.1 * nodes(d) + 1240) * flat(d)) * (rest(e, q // 6, q // 7) * rest(e, q // 6, q // 7)))
def slack(q: Nat) -> Real:
    return mass * tolerance(q) + mass ** 2 * (2 * max(along(q, 0), along(q, 1)) + along(q, 2))
least = total(0) - slack(0)
W = W0 + (total(2) - 2 * total(3)) / total(0)
miss = abs((W0 - W) * total(0) + total(2) - 2 * total(3)) + abs(W0 - W) * slack(0) + slack(2) + 2 * slack(3)
def most(q: Nat) -> Real:
    return 1.001 * (abs(total(q)) + slack(q)) / least
gamma = (E1() - E) / 1.0101
Lambda = 1.001 * max(1, (gamma + (neutronDepth + 2 * coreDepth) + 40) / (5 * gamma))
weights = (sqrt(scale(0)) + sqrt(scale(1))) / 4
delta3 = weights * most(5) / gamma
sigma = sqrt(0.0436 * most(6))
sigma2 = sqrt(0.0436 * most(7))
beta = most(1)
Mchi = sqrt(most(4))
Mr = W0 + 1
tm = 1.001 * miss / least
delta = 1.101 * sigma ** 2 * Lambda / gamma
shift = 1.001 * (beta + gamma * delta)
tail = 1.001 * (61 * delta + 1.4 * delta3 + 2.6 * gamma * Mr * delta) / gamma
err = 1.001 * (tm + (W + 4) * delta + 2 * shift * Mchi + 2.1 * sigma * sigma2 * Lambda)
assert all(0 < tolerance(q) for q in range(8))
assert (0 < least and abs(total(1)) + slack(1) < beta * least and abs(total(2)) + slack(2) < least and miss < tm * least and
        abs(total(4)) + slack(4) < Mchi ** 2 * least and weights * (total(5) + slack(5)) < gamma * delta3 * least and
        0.0436 * (total(6) + slack(6)) < sigma ** 2 * least and 0.0436 * (total(7) + slack(7)) < sigma2 ** 2 * least)
assert (E <= 0 and 0 < gamma and gamma + (neutronDepth + 2 * coreDepth) + 40 <= 5 * Lambda * gamma and 1 <= Lambda and 0 < sigma and 0 < sigma2 and
        0 <= Mchi and 0 <= W and 0 < delta and 1.1 * sigma ** 2 * Lambda <= gamma * delta and beta + gamma * delta <= shift and
        400 * shift <= gamma and 100 * shift ** 2 <= gamma ** 2 * delta and 61 * delta + 1.4 * delta3 + 2.6 * gamma * Mr * delta <= gamma * tail and
        tm + (W + 4) * delta + 2 * shift * Mchi + 2.1 * sigma * sigma2 * Lambda <= err and 0 < delta3)
assert E + 1.01 * gamma <= E1() and 0 < lower and lower < W - show(err) - delta and W + err + tail + delta < upper
def spot(i: Nat) -> Real:
    return 1 - (1 - i / 2000) ** 2
assert (all(spot(i + 1) ** 3 <= qvalue(1, d, spot(i)) ** 4 * (spot(i + 1) / 4 + scale(d) * (1 - spot(i + 1))) for d in range(2) for i in range(2000)) and
        all(k <= j + band(w, p) and j <= k + band(w, p) or times(w, p, d, k, j) == 0
            for w in range(2) for p in range(2) for d in range(2) for k in range(N2) for j in range(N)) and
        all(sum(rule(q, 0, i) for i in range(used(0))) <= mass for q in range(8)))
assert (rankz(1) <= 2 * Rz and all(reach(0, l) <= Rz for l in range(LL)) and
        all(ranky(1, k) <= 2 * R and all(reach(1 + k, l) <= R for l in range(LL)) and all(
            rankx(1, k, j) <= 2 * R and all(reach(1 + rank(1) + k * r + j, l) <= R for l in range(LL)) and all(
                abs((core(1, k, j, i) if i < rankx(1, k, j) else 0) - ulp() * sum(place(l) * digit(cword((k * r + j) * LL * R + l * R + i // 2), i) if i < 2 * reach(1 + rank(1) + k * r + j, l) else 0 for l in range(LL))) <= 16 * abs(ulp())
                for i in range(2 * R)) for j in range(ranky(1, k))) for k in range(rankz(1))) and
        all(abs(basis(o, 1, d, a, i) - top(o, d) * sum(digit(aword(at(o, d, a) + l * R + i // 2), i) / place(l + 1) for l in range(n + 1))) <= abs(top(o, d)) / place(n + 1)
            for o in range(3) for d in range(2) for a in range(used(d)) for i in range(2 * (rank(d) // 2)) for n in range(LL)))
assert all(mismatch(used(0) - 1 - a) <= 1 for a in range(used(0)))
```

The certificate's arrays, by value or by size: gaussians = 57; gc: 228; ga: 228 × 3; alpha = 0.045356480242019104; E1 = -0.1253698718150576; boxes = 213911; lo: 213911 × 3; hi: 213911 × 3; kind: 213911; child: 213911; tangent: 213911; count = 4113686; length: 4113686; byte: 10481167; block = [0, 662, 1324, 213604, 2162404, 4111204, 4111206, 4113686]; unit: 7; scale = [34.0, 33.0]; rho = [1.3743762612275614, 1.4477346146633248]; tau = [3.657991691803935e-46, 1.471569010613439e-45]; flat = [0.09788894452342951, 0.11074962767074811]; order = [329, 279]; nodes = [331, 281]; used = [310, 255]; vterms = [580, 574, 563]; vsupport = [273, 317, 313]; degree = 305; rank = [174, 128]; rankx: 2 × 128 × 174; ranky: 2 × 128; rankz = [128, 120]; step: 2 × 2 × 174; tolerance: 8; qterms = 40; qdata: 2 × 41; limbs = 7; reach: 22401 × 7; ulp = 8.156630584998156e-56; top: 3 × 2.

The calls to `show` printed:

```text
[1.439219047292768532902731e-73 +/- 5.43e-90]
```

## Proof

Comments that start with `-->` or `/->` are Lean's own output: what is new in the first goal and its hypotheses before the next tactic, apart from very long entries. In them, … is a subterm that hasn't changed since that goal or hypothesis was last shown.

```lean
noncomputable section
namespace Halo
open MeasureTheory Filter Topology Real Set

/-! ## Calculus in the two coordinates relative to the core -/

abbrev X := Space × Space
instance : (volume : Measure X).IsAddHaarMeasure := Measure.prod.instIsAddHaarMeasure _ _

def wc : ℝ := 1 / coreMass
lemma wc_pos : 0 < wc := by norm_num [wc, coreMass]
lemma wc_le : wc ≤ 0.1 := by norm_num [wc, coreMass]
lemma cd_pos : 0 < coreDepth := by norm_num [coreDepth]
lemma nd_pos : 0 < neutronDepth := by norm_num [neutronDepth]
def Vmax : ℝ := neutronDepth + 2 * coreDepth

def ek (k : Fin 3) : Space := EuclideanSpace.single k 1
def dir (d : Fin 3 × Fin 3) : X := ((![-1, 1, 0] d.1 : ℝ) • ek d.2, (![-1, 0, 1] d.1 : ℝ) • ek d.2)
def wt (d : Fin 3 × Fin 3) : ℝ := 20.72 * ![wc, 1, 1] d.1
lemma wt_pos (d) : 0 < wt d := by
  have := wc_pos
  --> this : 0 < wc
  rcases d with ⟨i, k⟩; /-> i k : Fin 3  ⊢ 0 < wt (i, k) -/ fin_cases i <;> simp [wt] <;> positivity

notation "Sm" => ContDiff ℝ ((⊤ : ℕ∞) : WithTop ℕ∞)
def pd (d : Fin 3 × Fin 3) (f : X → ℝ) (x : X) : ℝ := fderiv ℝ f x (dir d)
def Gam (f g : X → ℝ) (x : X) : ℝ := ∑ d, wt d * (pd d f x * pd d g x)
def Lap (f : X → ℝ) (x : X) : ℝ := ∑ d, wt d * pd d (pd d f) x
def Vr (a b c : ℝ) : ℝ :=
  -neutronDepth * exp (-(c / 1.8) ^ 2) - coreDepth * (exp (-(a / 3) ^ 2) + exp (-(b / 3) ^ 2))
def V (x : X) : ℝ := Vr ‖x.1‖ ‖x.2‖ ‖x.1 - x.2‖

@[fun_prop] lemma V_cont : Continuous V := by unfold V Vr; /-> ⊢ Continuous fun x => -neutronDepth * rexp (-(‖x.1 - x.2‖ / 1.8) ^ 2) - coreDepth * (rexp (-(‖x.1‖ / 3) ^ 2) + rexp (-(‖x.2‖ / 3) ^ 2)) -/ fun_prop
lemma V_nonpos (x) : V x ≤ 0 := by
  have := cd_pos; have := nd_pos
  --> this✝ : 0 < coreDepth;  this : 0 < neutronDepth
  unfold V Vr; rw [neg_mul, ← neg_add', neg_nonpos]; /-> ⊢ 0 ≤ neutronDepth * rexp (-(‖x.1 - x.2‖ / 1.8) ^ 2) + coreDepth * (rexp (-(‖x.1‖ / 3) ^ 2) + rexp (-(‖x.2‖ / 3) ^ 2)) -/ positivity
lemma V_ge (x) : -Vmax ≤ V x := by
  have h (t : ℝ) : exp (-t ^ 2) ≤ 1 := by simp [sq_nonneg]
  unfold V Vr Vmax
  --> ⊢ -(neutronDepth + 2 * coreDepth) ≤ -neutronDepth * rexp (-(‖x.1 - x.2‖ / 1.8) ^ 2) - coreDepth * (rexp (-(‖x.1‖ / 3) ^ 2) + rexp (-(‖x.2‖ / 3) ^ 2))
  nlinarith [cd_pos, nd_pos, h (‖x.1‖ / 3), h (‖x.2‖ / 3), h (‖x.1 - x.2‖ / 1.8)]

section
variable {f g h : X → ℝ} {d : Fin 3 × Fin 3} {x : X}
lemma hasD (hf : Sm f) (x) : HasFDerivAt f (fderiv ℝ f x) x := (hf.differentiable (by simp) x).hasFDerivAt
@[fun_prop] lemma pd_sm (hf : Sm f) : Sm (pd d f) := (hf.fderiv_right (by simp)).clm_apply contDiff_const
@[fun_prop] lemma Gam_sm (hf : Sm f) (hg : Sm g) : Sm (Gam f g) :=
  ContDiff.sum fun _ _ => contDiff_const.mul ((pd_sm hf).mul (pd_sm hg))
@[fun_prop] lemma Lap_sm (hf : Sm f) : Sm (Lap f) :=
  ContDiff.sum fun _ _ => contDiff_const.mul (pd_sm (pd_sm hf))
lemma pd_const (c : ℝ) : pd d (fun _ => c) = fun _ => 0 := by ext; /-> x✝ : X  ⊢ pd d (fun x => c) x✝ = 0 -/ simp [pd]
lemma pd_add (hf : Sm f) (hg : Sm g) : pd d (fun x => f x + g x) = fun x => pd d f x + pd d g x := by
  ext x; /-> x : X  ⊢ pd d (fun x => f x + g x) x = pd d f x + pd d g x -/ simp [pd, ((hasD hf x).fun_add (hasD hg x)).fderiv]
lemma pd_mul (hf : Sm f) (hg : Sm g) :
    pd d (fun x => f x * g x) = fun x => f x * pd d g x + g x * pd d f x := by
  ext x; /-> x : X  ⊢ pd d (fun x => f x * g x) x = f x * pd d g x + g x * pd d f x -/ simp [pd, ((hasD hf x).fun_mul (hasD hg x)).fderiv]
lemma pd_smul (c : ℝ) (hf : Sm f) : pd d (fun x => c * f x) = fun x => c * pd d f x := by
  simp [pd_mul contDiff_const hf, pd_const]
lemma pd_comp {p p' : ℝ → ℝ} (hf : Sm f) (hp : ∀ x, HasDerivAt p (p' (f x)) (f x)) :
    pd d (fun x => p (f x)) = fun x => p' (f x) * pd d f x := by
  ext x
  --> x : X  ⊢ pd d (fun x => p (f x)) x = p' (f x) * pd d f x
  have : HasFDerivAt (fun x => p (f x)) _ x := (hp x).comp_hasFDerivAt x (hasD hf x)
  --> this : HasFDerivAt (fun x => p (f x)) (p' (f x) • fderiv ℝ f x) x
  simp [pd, this.fderiv]

lemma Gam_comm (f g : X → ℝ) : Gam f g = Gam g f := by ext; /-> x✝ : X  ⊢ Gam f g x✝ = Gam g f x✝ -/ simp [Gam, mul_comm]
lemma Gam_nonneg (f x) : 0 ≤ Gam f f x :=
  Finset.sum_nonneg fun d _ => mul_nonneg (wt_pos d).le (mul_self_nonneg _)
macro "sums" : tactic => `(tactic| (
  simp only [Finset.mul_sum, Finset.sum_mul, ← Finset.sum_add_distrib, ← Finset.sum_sub_distrib]
  repeat (refine Finset.sum_congr rfl fun _ _ => ?_)))
lemma Gam_const (c : ℝ) : Gam (fun _ => c) h x = 0 := by simp [Gam, pd_const]
lemma Gam_add (hf : Sm f) (hg : Sm g) : Gam (fun x => f x + g x) h x = Gam f h x + Gam g h x := by
  simp only [Gam, pd_add hf hg]; sums; /-> x✝¹ : Fin 3 × Fin 3;  x✝ : x✝¹ ∈ Finset.univ  ⊢ wt x✝¹ * ((pd x✝¹ f x + pd x✝¹ g x) * pd x✝¹ h x) = wt x✝¹ * (pd x✝¹ f x * pd x✝¹ h x) + wt x✝¹ * (pd x✝¹ g x * pd x✝¹ h x) -/ ring
lemma Gam_mul (hf : Sm f) (hg : Sm g) :
    Gam (fun x => f x * g x) h x = f x * Gam g h x + g x * Gam f h x := by
  simp only [Gam, pd_mul hf hg]; sums; /-> x✝¹ : Fin 3 × Fin 3;  x✝ : x✝¹ ∈ Finset.univ  ⊢ wt x✝¹ * ((f x * pd x✝¹ g x + g x * pd x✝¹ f x) * pd x✝¹ h x) = f x * (wt x✝¹ * (pd x✝¹ g x * pd x✝¹ h x)) + g x * (wt x✝¹ * (pd x✝¹ f x * pd x✝¹ h x)) -/ ring
lemma Gam_smul (c : ℝ) (hf : Sm f) : Gam (fun x => c * f x) h x = c * Gam f h x := by
  simp [Gam_mul contDiff_const hf, Gam_const]
lemma Gam_comp {p p' : ℝ → ℝ} (hf : Sm f) (hp : ∀ x, HasDerivAt p (p' (f x)) (f x)) :
    Gam (fun x => p (f x)) h x = p' (f x) * Gam f h x := by
  simp only [Gam, pd_comp hf hp]; sums; /-> x✝¹ : Fin 3 × Fin 3;  x✝ : x✝¹ ∈ Finset.univ  ⊢ wt x✝¹ * (p' (f x) * pd x✝¹ f x * pd x✝¹ h x) = p' (f x) * (wt x✝¹ * (pd x✝¹ f x * pd x✝¹ h x)) -/ ring
lemma Lap_add (hf : Sm f) (hg : Sm g) : Lap (fun x => f x + g x) x = Lap f x + Lap g x := by
  simp only [Lap, pd_add hf hg, pd_add (pd_sm hf) (pd_sm hg)]; sums; /-> x✝¹ : Fin 3 × Fin 3;  x✝ : x✝¹ ∈ Finset.univ  ⊢ wt x✝¹ * (pd x✝¹ (pd x✝¹ f) x + pd x✝¹ (pd x✝¹ g) x) = wt x✝¹ * pd x✝¹ (pd x✝¹ f) x + wt x✝¹ * pd x✝¹ (pd x✝¹ g) x -/ ring
lemma Lap_smul (c : ℝ) (hf : Sm f) : Lap (fun x => c * f x) x = c * Lap f x := by
  simp only [Lap, pd_smul c hf, pd_smul c (pd_sm hf)]; sums; /-> x✝¹ : Fin 3 × Fin 3;  x✝ : x✝¹ ∈ Finset.univ  ⊢ wt x✝¹ * (c * pd x✝¹ (pd x✝¹ f) x) = c * (wt x✝¹ * pd x✝¹ (pd x✝¹ f) x) -/ ring
lemma Lap_mul (hf : Sm f) (hg : Sm g) :
    Lap (fun x => f x * g x) x = f x * Lap g x + g x * Lap f x + 2 * Gam f g x := by
  simp only [Lap, Gam, pd_mul hf hg, pd_add (hf.mul (pd_sm hg)) (hg.mul (pd_sm hf)),
    pd_mul hf (pd_sm hg), pd_mul hg (pd_sm hf)]
  --> ⊢ ∑ x_1, wt x_1 * (f x * pd x_1 (pd x_1 g) x + pd x_1 g x * pd x_1 f x + (g x * pd x_1 (pd x_1 f) x + pd x_1 f x * pd x_1 g x)) = f x * ∑ d, wt d * pd d (pd d g) x + g x * ∑ d, wt d * pd d (pd d f) x + 2 * ∑ d, wt d * (pd d f x * pd d g x)
  sums; /-> x✝¹ : Fin 3 × Fin 3;  x✝ : x✝¹ ∈ Finset.univ  ⊢ wt x✝¹ * (f x * pd x✝¹ (pd x✝¹ g) x + pd x✝¹ g x * pd x✝¹ f x + (g x * pd x✝¹ (pd x✝¹ f) x + pd x✝¹ f x * pd x✝¹ g x)) = f x * (wt x✝¹ * pd x✝¹ (pd x✝¹ g) x) + g x * (wt x✝¹ * pd x✝¹ (pd x✝¹ f) x) + 2 * (wt x✝¹ * (pd x✝¹ f x * pd x✝¹ g x)) -/ ring
lemma Lap_sum {ι} (s : Finset ι) {F : ι → X → ℝ} (hF : ∀ i, Sm (F i)) :
    Lap (fun x => ∑ i ∈ s, F i x) x = ∑ i ∈ s, Lap (F i) x := by
  induction s using Finset.cons_induction with
  --> ⊢ Lap (fun x => ∑ i ∈ ∅, F i x) x = ∑ i ∈ ∅, Lap (F i) x
  | empty => simp [Lap, pd_const]
  --> a : ι;  ha : a ∉ s;  ih : Lap (fun x => ∑ i ∈ s, F i x) x = ∑ i ∈ s, Lap (F i) x
  --> ⊢ Lap (fun x => ∑ i ∈ Finset.cons a s ha, F i x) x = ∑ i ∈ Finset.cons a s ha, Lap (F i) x
  | cons a s ha ih => simp only [Finset.sum_cons]; /-> ⊢ Lap (fun x => F a x + ∑ i ∈ s, F i x) x = Lap (F a) x + ∑ i ∈ s, Lap (F i) x -/ rw [Lap_add (hF a) (ContDiff.sum fun i _ => hF i), ih]
lemma Lap_comp {p p' p'' : ℝ → ℝ} (hf : Sm f) (hp : ∀ x, HasDerivAt p (p' (f x)) (f x))
    (hp' : ∀ x, HasDerivAt p' (p'' (f x)) (f x)) :
    Lap (fun x => p (f x)) x = p' (f x) * Lap f x + p'' (f x) * Gam f f x := by
  have h1 : HasFDerivAt (fun x => p' (f x)) _ x := (hp' x).comp_hasFDerivAt x (hasD hf x)
  --> h1 : HasFDerivAt (fun x => p' (f x)) (p'' (f x) • fderiv ℝ f x) x
  have this (d) : pd d (fun x => p' (f x) * pd d f x) x =
      p' (f x) * pd d (pd d f) x + pd d f x * (p'' (f x) * pd d f x) := by
    rw [pd, (h1.fun_mul (hasD (pd_sm hf) x)).fderiv]; /-> ⊢ (p' (f x) • fderiv ℝ (pd d f) x + pd d f x • p'' (f x) • fderiv ℝ f x) (dir d) = … -/ simp [pd]
  simp only [Lap, Gam, pd_comp hf hp, this]; sums; /-> x✝¹ : Fin 3 × Fin 3;  x✝ : x✝¹ ∈ Finset.univ  ⊢ wt x✝¹ * (p' (f x) * pd x✝¹ (pd x✝¹ f) x + pd x✝¹ f x * (p'' (f x) * pd x✝¹ f x)) = p' (f x) * (wt x✝¹ * pd x✝¹ (pd x✝¹ f) x) + p'' (f x) * (wt x✝¹ * (pd x✝¹ f x * pd x✝¹ f x)) -/ ring
lemma ims (hf : Sm f) (hg : Sm g) : Gam (fun x => f x * g x) (fun x => f x * g x) x =
    Gam g (fun x => f x * (f x * g x)) x + Gam f f x * (g x * g x) := by
  simp only [Gam, pd_mul hf (hf.mul hg), pd_mul hf hg]; sums; /-> x✝¹ : Fin 3 × Fin 3;  x✝ : x✝¹ ∈ Finset.univ  ⊢ wt x✝¹ * ((f x * pd x✝¹ g x + g x * pd x✝¹ f x) * (f x * pd x✝¹ g x + g x * pd x✝¹ f x)) = wt x✝¹ * (pd x✝¹ g x * (f x * (f x * pd x✝¹ g x + g x * pd x✝¹ f x) + f x * g x * pd x✝¹ f x)) + wt x✝¹ * (pd x✝¹ f x * pd x✝¹ f x) * (g x * g x) -/ ring

lemma pd_cs (hf : HasCompactSupport f) : HasCompactSupport (pd d f) := hf.fderiv_apply ℝ _
lemma int_cs (hf : Continuous f) (hg : Continuous g) (cg : HasCompactSupport g) :
    Integrable fun x => f x * g x := (hf.mul hg).integrable_of_hasCompactSupport cg.mul_left
lemma Gam_cs (cg : HasCompactSupport g) : HasCompactSupport (Gam f g) :=
  (cg.fderiv ℝ).mono fun x hx h => hx (by simp [Gam, pd, h])
lemma Gam_int (hf : Sm f) (hg : Sm g) (cg : HasCompactSupport g) : Integrable (Gam f g) :=
  (Gam_sm hf hg).continuous.integrable_of_hasCompactSupport (Gam_cs cg)
lemma ibp (hf : Sm f) (hg : Sm g) (cg : HasCompactSupport g) :
    ∫ x, Gam f g x = -∫ x, Lap f x * g x := by
  have i1 (d) := int_cs (pd_sm (d := d) hf).continuous (pd_sm (d := d) hg).continuous (pd_cs cg)
  --> i1 : ∀ (d : Fin 3 × Fin 3), Integrable (fun x => pd d f x * pd d g x) volume
  have i2 (d) := int_cs (pd_sm (d := d) (pd_sm (d := d) hf)).continuous hg.continuous cg
  --> i2 : ∀ (d : Fin 3 × Fin 3), Integrable (fun x => pd d (pd d f) x * g x) volume
  simp only [Gam, Lap, Finset.sum_mul, mul_assoc]
  --> ⊢ ∫ (x : X), ∑ d, wt d * (pd d f x * pd d g x) = -∫ (x : X), ∑ x_1, wt x_1 * (pd x_1 (pd x_1 f) x * g x)
  rw [integral_finset_sum _ fun d _ => (i1 d).const_mul _,
    integral_finset_sum _ fun d _ => (i2 d).const_mul _, ← Finset.sum_neg_distrib]
  --> ⊢ ∑ i, ∫ (a : X), wt i * (pd i f a * pd i g a) = ∑ x, -∫ (a : X), wt x * (pd x (pd x f) a * g a)
  refine Finset.sum_congr rfl fun d _ => ?_
  --> d : Fin 3 × Fin 3;  x✝ : d ∈ Finset.univ
  --> ⊢ ∫ (a : X), wt d * (pd d f a * pd d g a) = -∫ (a : X), wt d * (pd d (pd d f) a * g a)
  rw [integral_const_mul, integral_const_mul, ← mul_neg]; congr 1
  --> ⊢ ∫ (a : X), pd d f a * pd d g a = -∫ (a : X), pd d (pd d f) a * g a
  exact integral_mul_fderiv_eq_neg_fderiv_mul_of_integrable (i2 d) (i1 d)
    (int_cs (pd_sm hf).continuous hg.continuous cg) (fun x _ => (hasD (pd_sm hf) x).differentiableAt)
    (fun x _ => (hasD hg x).differentiableAt)

/-- The ground state representation. -/
lemma gsr (hf : Sm f) (hg : Sm g) (cg : HasCompactSupport g) :
    ∫ x, Gam (fun x => g x * f x) (fun x => g x * f x) x =
      (∫ x, f x * f x * Gam g g x) - ∫ x, Lap f x * (g x * (g x * f x)) := by
  simp only [ims hg hf, mul_comm (Gam g g _)]
  --> ⊢ ∫ (x : X), Gam f (fun x => g x * (g x * f x)) x + f x * f x * Gam g g x = …
  rw [integral_add (Gam_int hf (hg.mul (hg.mul hf)) cg.mul_right)
    (int_cs (hf.mul hf).continuous (Gam_sm hg hg).continuous (Gam_cs cg)),
    ibp hf (hg.mul (hg.mul hf)) cg.mul_right]
  --> ⊢ (-…) + ∫ (a : X), f a * f a * Gam g g a = (∫ (x : X), f x * f x * Gam g g x) - ∫ (x : X), Lap f x * (g x * (g x * f x))
  ring
end

/-- Linear combinations of three functions. -/
def lin (c : Fin 3 → ℝ) (F : Fin 3 → X → ℝ) (x : X) : ℝ := ∑ p, c p * F p x
section
variable {F : Fin 3 → X → ℝ} (hF : ∀ p, Sm (F p)) (c e : Fin 3 → ℝ) (x : X)
include hF
lemma lin_sm : Sm (lin c F) := ContDiff.sum fun p _ => contDiff_const.mul (hF p)
lemma Lap_lin : Lap (lin c F) x = ∑ p, c p * Lap (F p) x := by
  unfold lin; rw [Lap_sum _ fun p => contDiff_const.mul (hF p)]; /-> ⊢ ∑ i, Lap (fun x => c i * F i x) x = ∑ p, c p * Lap (F p) x -/ simp only [Lap_smul _ (hF _)]
lemma Gam_lin1 (h) : Gam (lin c F) h x = ∑ p, c p * Gam h (F p) x := by
  unfold lin; simp only [Fin.sum_univ_three]
  --> ⊢ Gam (fun x => c 0 * F 0 x + c 1 * F 1 x + c 2 * F 2 x) h x = c 0 * Gam h (F 0) x + c 1 * Gam h (F 1) x + c 2 * Gam h (F 2) x
  rw [Gam_add (by fun_prop) (by fun_prop), Gam_add (by fun_prop) (by fun_prop)]
  --> ⊢ Gam (fun x => c 0 * F 0 x) h x + Gam (fun x => c 1 * F 1 x) h x + Gam (fun x => c 2 * F 2 x) h x = …
  simp only [Gam_smul _ (hF _), Gam_comm h]
lemma Gam_lin : Gam (lin c F) (lin e F) x = ∑ p, c p * ∑ q, e q * Gam (F p) (F q) x := by
  rw [Gam_lin1 hF]; /-> ⊢ ∑ p, c p * Gam (lin e F) (F p) x = ∑ p, c p * ∑ q, e q * Gam (F p) (F q) x -/ simp only [Gam_lin1 hF]
end

/-- The three separations, and their squares. -/
def ca : Fin 3 → ℝ := ![1, 0, 1]
def cb : Fin 3 → ℝ := ![0, 1, -1]
def sepa (p : Fin 3) : X →L[ℝ] Space := ca p • ContinuousLinearMap.fst ℝ _ _ + cb p • ContinuousLinearMap.snd ℝ _ _
def ss (p : Fin 3) (x : X) : ℝ := ‖sepa p x‖ ^ 2
lemma ss0 (x) : ss 0 x = ‖x.1‖ ^ 2 := by simp [ss, sepa, ca, cb]
lemma ss1 (x) : ss 1 x = ‖x.2‖ ^ 2 := by simp [ss, sepa, ca, cb]
lemma ss2 (x) : ss 2 x = ‖x.1 - x.2‖ ^ 2 := by simp [ss, sepa, ca, cb, sub_eq_add_neg]
lemma ss_nonneg (p x) : 0 ≤ ss p x := sq_nonneg _
@[fun_prop] lemma ss_sm (p) : Sm (ss p) := (sepa p).contDiff.norm_sq ℝ
def cf (p i : Fin 3) : ℝ := ca p * ![-1, 1, 0] i + cb p * ![-1, 0, 1] i
lemma sepa_dir (p d) : sepa p (dir d) = cf p d.1 • ek d.2 := by
  simp [sepa, dir, cf, add_smul, mul_smul]
lemma pd_ss (p d) : pd d (ss p) = fun x => 2 * cf p d.1 * sepa p x d.2 := by
  ext x; unfold pd ss
  --> x : X  ⊢ (fderiv ℝ (fun x => ‖(sepa p) x‖ ^ 2) x) (dir d) = 2 * cf p d.1 * ((sepa p) x).ofLp d.2
  rw [(sepa p).hasFDerivAt.norm_sq.fderiv]
  --> ⊢ (2 • (innerSL ℝ) ((sepa p) x) ∘SL sepa p) (dir d) = 2 * cf p d.1 * ((sepa p) x).ofLp d.2
  simp [sepa_dir, ek, inner_smul_right, EuclideanSpace.inner_single_right]; /-> ⊢ 2 * (cf p d.1 * ((sepa p) x).ofLp d.2) = 2 * cf p d.1 * ((sepa p) x).ofLp d.2 -/ ring
lemma Lap_ss (p x) : Lap (ss p) x = 6 * 20.72 * ![1 + wc, 1 + wc, 2] p := by
  have this (d) : pd d (pd d (ss p)) x = 2 * cf p d.1 * cf p d.1 := by
    have : HasFDerivAt (fun x => 2 * cf p d.1 * sepa p x d.2) _ x :=
      ((EuclideanSpace.proj d.2).comp (sepa p)).hasFDerivAt.const_mul (2 * cf p d.1)
    --> this : HasFDerivAt (fun x => 2 * cf p d.1 * ((sepa p) x).ofLp d.2) ((2 * cf p d.1) • EuclideanSpace.proj d.2 ∘SL sepa p) x
    rw [pd_ss, pd, this.fderiv]; /-> ⊢ ((2 * cf p d.1) • EuclideanSpace.proj d.2 ∘SL sepa p) (dir d) = 2 * cf p d.1 * cf p d.1 -/ simp [sepa_dir, ek]
  simp only [Lap, this, Fintype.sum_prod_type, Fin.sum_univ_three]
  --> ⊢ wt (0, 0) * (2 * cf p 0 * cf p 0) + wt (0, 1) * (2 * cf p 0 * cf p 0) + wt (0, 2) * (2 * cf p 0 * cf p 0) + (wt (1, 0) * (2 * cf p 1 * cf p 1) + wt (1, 1) * (2 * cf p 1 * cf p 1) + wt (1, 2) * (2 * cf p 1 * cf p 1)) + (wt (2, 0) * (2 * cf p 2 * cf p 2) + wt (2, 1) * (2 * cf p 2 * cf p 2) + wt (2, 2) * (2 * cf p 2 * cf p 2)) = 6 * 20.72 * ![1 + wc, 1 + wc, 2] p
  fin_cases p <;> simp [wt, cf, ca, cb] <;> ring
def gs (s t u : ℝ) : Fin 3 → Fin 3 → ℝ :=
  ![![2 * (1 + wc) * s, wc * (s + t - u), s + u - t], ![wc * (s + t - u), 2 * (1 + wc) * t, t + u - s],
    ![s + u - t, t + u - s, 4 * u]]
lemma Gam_ss (p q x) : Gam (ss p) (ss q) x = 41.44 * gs (ss 0 x) (ss 1 x) (ss 2 x) p q := by
  simp only [Gam, pd_ss, Fintype.sum_prod_type, Fin.sum_univ_three, ss0, ss1, ss2, EuclideanSpace.norm_sq_eq]
  fin_cases p <;> fin_cases q <;> simp [wt, cf, ca, cb, gs, sepa] <;> ring

/-- The smoothed distances. -/
def rr (η : ℝ) (p : Fin 3) (x : X) : ℝ := √(ss p x + η)
section
variable {η : ℝ} (hη : 0 < η) (p q : Fin 3) (x : X)
include hη
lemma ss_pos : 0 < ss p x + η := by linarith [ss_nonneg p x]
lemma rr_pos : 0 < rr η p x := sqrt_pos.2 (ss_pos hη p x)
lemma rr_sq : rr η p x ^ 2 = ss p x + η := sq_sqrt (ss_pos hη p x).le
lemma ss_eq : ss p x = rr η p x ^ 2 - η := by rw [rr_sq hη]; /-> ⊢ ss p x = ss p x + η - η -/ ring
lemma rr_sm : Sm (rr η p) := ((ss_sm p).add contDiff_const).sqrt fun x => (ss_pos hη p x).ne'
lemma rr_d : HasDerivAt (fun s => √(s + η)) (1 / (2 * √(ss p x + η))) (ss p x) :=
  ((hasDerivAt_id' _).add_const η).sqrt (ss_pos hη p x).ne'
lemma Gam_rr : Gam (rr η p) (rr η q) x =
    10.36 * gs (ss 0 x) (ss 1 x) (ss 2 x) p q / (rr η p x * rr η q x) := by
  have h (p g) : Gam (rr η p) g x = 1 / (2 * rr η p x) * Gam (ss p) g x :=
    Gam_comp (p' := fun s => 1 / (2 * √(s + η))) (ss_sm p) (rr_d hη p)
  rw [h, Gam_comm, h, Gam_comm, Gam_ss]; /-> ⊢ 1 / (2 * rr η p x) * (1 / (2 * rr η q x) * (41.44 * gs (ss 0 x) (ss 1 x) (ss 2 x) p q)) = … -/ ring
lemma Lap_rr : Lap (rr η p) x = 20.72 * ![1 + wc, 1 + wc, 2] p * (2 + η / rr η p x ^ 2) / rr η p x := by
  have h : Lap (rr η p) x = 1 / (2 * rr η p x) * Lap (ss p) x + -1 / (4 * rr η p x ^ 3) * Gam (ss p) (ss p) x := by
    refine Lap_comp (p' := fun s => 1 / (2 * √(s + η))) (p'' := fun s => -1 / (4 * √(s + η) ^ 3))
      (ss_sm p) (rr_d hη p) fun x => ?_
    --> ⊢ HasDerivAt (fun s => 1 / (2 * √(s + η))) (-1 / (4 * √(ss p x + η) ^ 3)) (ss p x)
    have : 0 < √(ss p x + η) := rr_pos hη p x
    refine ((hasDerivAt_const _ (1 : ℝ)).fun_div ((rr_d hη p x).const_mul 2) (by positivity)).congr_deriv ?_
    --> ⊢ (0 * (2 * √(ss p x + η)) - 1 * (2 * (1 / (2 * √(ss p x + η))))) / (2 * √(ss p x + η)) ^ 2 = -1 / (4 * √(ss p x + η) ^ 3)
    field_simp; /-> ⊢ (0 * 2 * √(ss p x + η) ^ 2 - 1) * 4 = -2 ^ 2 -/ ring
  have h2 : gs (ss 0 x) (ss 1 x) (ss 2 x) p p = 2 * ![1 + wc, 1 + wc, 2] p * ss p x := by
    fin_cases p <;> simp [gs]; /-> h : Lap (rr η ((fun i => i) ⟨2, ⋯⟩)) x = 1 / (2 * rr η ((fun i => i) ⟨2, ⋯⟩) x) * Lap (ss ((fun i => i) ⟨2, ⋯⟩)) x + -1 / (4 * rr η ((fun i => i) ⟨2, ⋯⟩) x ^ 3) * Gam (ss ((fun i => i) ⟨2, ⋯⟩)) (ss ((fun i => i) ⟨2, ⋯⟩)) x  ⊢ 4 = 2 * 2 ∨ ss 2 x = 0 -/ norm_num
  have := rr_pos hη p x
  --> this : 0 < rr η p x
  rw [h, Lap_ss, Gam_ss, h2, ss_eq hη]; field_simp; /-> ⊢ ![1 + wc, 1 + wc, 2] p * (rr η p x ^ 2 * 6 * 20.72 * 4 + -(2 ^ 2 * 41.44 * (rr η p x ^ 2 - η))) = 2 * 20.72 * ![1 + wc, 1 + wc, 2] p * 4 * (2 * rr η p x ^ 2 + η) -/ ring
lemma Gam_rr_self : Gam (rr η p) (rr η p) x = 20.72 * ![1 + wc, 1 + wc, 2] p * (1 - η / rr η p x ^ 2) := by
  have h2 : gs (ss 0 x) (ss 1 x) (ss 2 x) p p = 2 * ![1 + wc, 1 + wc, 2] p * ss p x := by
    fin_cases p <;> simp [gs]; /-> ⊢ 4 = 2 * 2 ∨ ss 2 x = 0 -/ norm_num
  have := rr_pos hη p x
  --> this : 0 < rr η p x
  rw [Gam_rr hη, h2, ss_eq hη]; field_simp; /-> ⊢ 10.36 * 2 * ![1 + wc, 1 + wc, 2] p * (rr η p x ^ 2 - η) = ![1 + wc, 1 + wc, 2] p * (rr η p x ^ 2 - η) * 20.72 -/ ring

/-- Hardy's inequality. -/
lemma hardy {f : X → ℝ} (hf : Sm f) (cf : HasCompactSupport f) :
    5 * ∫ x, 1 / rr η 0 x ^ 2 * (f x * f x) ≤ ∫ x, Gam f f x := by
  have hr := rr_pos hη 0
  --> hr : ∀ (x : X), 0 < rr η 0 x
  have sr := rr_sm hη 0
  --> sr : ContDiff ℝ (↑⊤) (rr η 0)
  set φ : X → ℝ := fun x => rr η 0 x ^ (-1 / 2 : ℝ)
  have pos (x) : 0 < φ x := rpow_pos_of_pos (hr x) _
  have sφ : Sm φ := sr.rpow_const_of_ne fun x => (hr x).ne'
  have sg : Sm fun x => f x * (φ x)⁻¹ := hf.mul (sφ.inv fun x => (pos x).ne')
  have h := gsr sφ sg cf.mul_right
  --> h : ∫ (x : X), Gam (fun x => f x * (φ x)⁻¹ * φ x) (fun x => f x * (φ x)⁻¹ * φ x) x = (∫ (x : X), φ x * φ x * Gam (fun x => f x * (φ x)⁻¹) (fun x => f x * (φ x)⁻¹) x) - ∫ (x : X), Lap φ x * (f x * (φ x)⁻¹ * (f x * (φ x)⁻¹ * φ x))
  simp only [inv_mul_cancel_right₀ (pos _).ne'] at h
  --> h : ∫ (x : X), Gam (fun x => f x) (fun x => f x) x = … - ∫ (x : X), Lap φ x * (f x * (φ x)⁻¹ * f x)
  rw [h, sub_eq_add_neg, ← integral_neg, ← integral_const_mul]
  --> ⊢ ∫ (a : X), 5 * (1 / rr η 0 a ^ 2 * (f a * f a)) ≤ (∫ (x : X), φ x * φ x * Gam (fun x => f x * (φ x)⁻¹) (fun x => f x * (φ x)⁻¹) x) + ∫ (a : X), -(Lap φ a * (f a * (φ a)⁻¹ * f a))
  refine le_add_of_nonneg_of_le (integral_nonneg fun x => mul_nonneg (mul_self_nonneg _) (Gam_nonneg _ _))
    (integral_mono_of_nonneg (.of_forall fun x => by have := mul_self_nonneg (f x); /-> x : X;  this : 0 ≤ f x * f x  ⊢ 0 x ≤ (fun a => 5 * (1 / rr η 0 a ^ 2 * (f a * f a))) x -/ positivity)
      (int_cs (Lap_sm sφ).continuous (sg.mul hf).continuous cf.mul_left).neg (.of_forall fun x => ?_))
  --> x : X
  --> ⊢ (fun a => 5 * (1 / rr η 0 a ^ 2 * (f a * f a))) x ≤ (fun a => -(Lap φ a * (f a * (φ a)⁻¹ * f a))) x
  have hl : Lap φ x = _ := Lap_comp (p' := fun s => -1 / 2 * s ^ (-1 / 2 - 1 : ℝ))
    (p'' := fun s => -1 / 2 * ((-1 / 2 - 1) * s ^ (-1 / 2 - 1 - 1 : ℝ))) sr
    (fun x => hasDerivAt_rpow_const (.inl (hr x).ne')) (fun x => (hasDerivAt_rpow_const (.inl (hr x).ne')).const_mul _)
  --> hl : Lap φ x = -1 / 2 * rr η 0 x ^ (-1 / 2 - 1) * Lap (rr η 0) x + -1 / 2 * ((-1 / 2 - 1) * rr η 0 x ^ (-1 / 2 - 1 - 1)) * Gam (rr η 0) (rr η 0) x
  have h1 := hr x; have h2 := pos x; have := wc_pos
  --> h1 : 0 < rr η 0 x;  h2 : 0 < φ x;  this : 0 < wc
  have : -(Lap φ x * (f x * (φ x)⁻¹ * f x)) = 5 * (1 / rr η 0 x ^ 2 * (f x * f x)) +
      (0.18 + 5.18 * wc + 25.9 * (1 + wc) * η / rr η 0 x ^ 2) * f x ^ 2 / rr η 0 x ^ 2 := by
    rw [hl, Lap_rr hη, Gam_rr_self hη]; simp only [rpow_sub_one h1.ne', φ, Matrix.cons_val_zero] at h2 ⊢
    --> h2 : 0 < rr η 0 x ^ (-1 / 2)
    --> ⊢ -((-1 / 2 * (rr η 0 x ^ (-1 / 2) / rr η 0 x) * (20.72 * (1 + wc) * (2 + η / rr η 0 x ^ 2) / rr η 0 x) + -1 / 2 * ((-1 / 2 - 1) * (rr η 0 x ^ (-1 / 2) / rr η 0 x / rr η 0 x)) * (20.72 * (1 + wc) * (1 - η / rr η 0 x ^ 2))) * (f x * (rr η 0 x ^ (-1 / 2))⁻¹ * f x)) = …
    generalize rr η 0 x ^ (-1 / 2 : ℝ) = t at *
    --> t : ℝ;  h2 : 0 < t
    --> ⊢ -((-1 / 2 * (t / rr η 0 x) * … + -1 / 2 * ((-1 / 2 - 1) * (t / rr η 0 x / rr η 0 x)) * …) * (f x * t⁻¹ * f x)) = …
    field_simp; /-> ⊢ -(20.72 * (1 + wc) * (-(2 * (2 * rr η 0 x ^ 2 + η)) + -((-1 - 2) * (rr η 0 x ^ 2 - η))) * f x ^ 2) = 2 ^ 2 * f x ^ 2 * (rr η 0 x ^ 2 * 5 + (rr η 0 x ^ 2 * (0.18 + wc * 5.18) + (1 + wc) * η * 25.9)) -/ ring
  simp only [this]; /-> ⊢ 5 * (1 / rr η 0 x ^ 2 * (f x * f x)) ≤ 5 * (1 / rr η 0 x ^ 2 * (f x * f x)) + (0.18 + 5.18 * wc + 25.9 * (1 + wc) * η / rr η 0 x ^ 2) * f x ^ 2 / rr η 0 x ^ 2 -/ exact le_add_of_nonneg_right (by positivity)
end

/-! ## Quadratic forms on test functions -/

def Tst (f : X → ℝ) : Prop := Sm f ∧ HasCompactSupport f
def cmb (a : ℝ) (f : X → ℝ) (b : ℝ) (g : X → ℝ) : X → ℝ := fun x => a * f x + b * g x
def ml (w f : X → ℝ) : X → ℝ := fun x => w x * f x
def sw (f : X → ℝ) : X → ℝ := fun x => f x.swap
def ip (m f g : X → ℝ) : ℝ := ∫ x, m x * (f x * g x)
def nn (f g : X → ℝ) : ℝ := ip (fun _ => 1) f g
def TT (f g : X → ℝ) : ℝ := ∫ x, Gam f g x
def BB (E : ℝ) (f g : X → ℝ) : ℝ := TT f g + ip V f g - E * nn f g

section
variable {f g h w m m' : X → ℝ}
lemma Tst.ml (hf : Tst f) (hw : Sm w) : Tst (ml w f) := ⟨hw.mul hf.1, hf.2.mul_left⟩
lemma Tst.cmb (hf : Tst f) (hg : Tst g) (a b : ℝ) : Tst (cmb a f b g) :=
  ⟨(contDiff_const.mul hf.1).add (contDiff_const.mul hg.1),
    (hf.2.mul_left (f := fun _ => a)).add (hg.2.mul_left (f := fun _ => b))⟩
lemma Tst.sw (hf : Tst f) : Tst (sw f) :=
  ⟨hf.1.comp (contDiff_snd.prodMk contDiff_fst), hf.2.comp_homeomorph (Homeomorph.prodComm _ _)⟩
lemma ip_int (hm : Continuous m) (hf : Tst f) (hg : Tst g) : Integrable fun x => m x * (f x * g x) :=
  int_cs hm (hf.1.mul hg.1).continuous hg.2.mul_left
lemma ip_nonneg (hm : ∀ x, 0 ≤ m x) (f) : 0 ≤ ip m f f :=
  integral_nonneg fun x => mul_nonneg (hm x) (mul_self_nonneg _)
lemma nn_nonneg (f) : 0 ≤ nn f f := ip_nonneg (fun _ => zero_le_one) f
lemma ip_const (c : ℝ) (f g) : ip (fun _ => c) f g = c * nn f g := by simp [nn, ip, integral_const_mul]
lemma ip_le (hm : Continuous m) (hm' : Continuous m') (hf : Tst f) (hg : Tst g)
    (h : ∀ x, m x * (f x * f x) ≤ m' x * (g x * g x)) : ip m f f ≤ ip m' g g :=
  integral_mono (ip_int hm hf hf) (ip_int hm' hg hg) h
lemma ip_mono (hm : Continuous m) (hm' : Continuous m') (hf : Tst f) (h : ∀ x, m x ≤ m' x) :
    ip m f f ≤ ip m' f f := ip_le hm hm' hf hf fun x => mul_le_mul_of_nonneg_right (h x) (mul_self_nonneg _)
lemma ip_cmb (hm : Continuous m) (hm' : Continuous m') (hf : Tst f) (hg : Tst g) (a b : ℝ) :
    ip (fun x => a * m x + b * m' x) f g = a * ip m f g + b * ip m' f g := by
  simp only [ip, add_mul, mul_assoc]
  --> ⊢ ∫ (x : X), a * (m x * (f x * g x)) + b * (m' x * (f x * g x)) = (a * ∫ (x : X), m x * (f x * g x)) + b * ∫ (x : X), m' x * (f x * g x)
  rw [integral_add ((ip_int hm hf hg).const_mul _) ((ip_int hm' hf hg).const_mul _), integral_const_mul, integral_const_mul]
lemma ip_congr {f' g' : X → ℝ} (h : ∀ x, m x * (f x * g x) = m' x * (f' x * g' x)) : ip m f g = ip m' f' g' := by
  simp only [ip, h]
macro "ipc" : tactic => `(tactic| (refine ip_congr fun x => ?_; (try simp only [ml]); (try ring)))

structure SymB (B : (X → ℝ) → (X → ℝ) → ℝ) : Prop where
  comm : ∀ f g, B f g = B g f
  left : ∀ {f g h}, Tst f → Tst g → Tst h → ∀ a b, B (cmb a f b g) h = a * B f h + b * B g h
lemma SymB.right {B} (H : SymB B) (hh : Tst h) (hf : Tst f) (hg : Tst g) (a b) :
    B h (cmb a f b g) = a * B h f + b * B h g := by simp only [H.comm h, H.left hf hg hh]
lemma SymB.quad {B} (H : SymB B) (hf : Tst f) (hg : Tst g) (a b) :
    B (cmb a f b g) (cmb a f b g) = a ^ 2 * B f f + 2 * a * b * B f g + b ^ 2 * B g g := by
  rw [H.left hf hg (hf.cmb hg a b), H.right hf hf hg, H.right hg hf hg, H.comm g f]; /-> ⊢ a * (a * B f f + b * B f g) + b * (a * B f g + b * B g g) = a ^ 2 * B f f + 2 * a * b * B f g + b ^ 2 * B g g -/ ring
lemma SymB.cs {B} (H : SymB B) (P : ∀ f, Tst f → 0 ≤ B f f) (hf : Tst f) (hg : Tst g) :
    B f g ^ 2 ≤ B f f * B g g := by
  have := discrim_le_zero (a := B f f) (b := 2 * B f g) (c := B g g) fun t => by
    --> t : ℝ  ⊢ 0 ≤ B f f * (t * t) + 2 * B f g * t + B g g
    have := P _ (hf.cmb hg t 1); rw [H.quad hf hg] at this; /-> this : 0 ≤ t ^ 2 * B f f + 2 * t * 1 * B f g + 1 ^ 2 * B g g -/ linarith
  --> this : discrim (B f f) (2 * B f g) (B g g) ≤ 0
  unfold discrim at this; /-> this : (2 * B f g) ^ 2 - 4 * B f f * B g g ≤ 0 -/ linarith
lemma ipB (hm : Continuous m) : SymB (ip m) where
  comm f g := by simp only [ip, mul_comm]
  left hf hg hh a b := by
    --> ⊢ ip m (cmb a f✝ b g✝) h✝ = a * ip m f✝ h✝ + b * ip m g✝ h✝
    simp only [ip, ← integral_const_mul]
    --> ⊢ ∫ (x : X), m x * (cmb a f✝ b g✝ x * h✝ x) = (∫ (a_1 : X), a * (m a_1 * (f✝ a_1 * h✝ a_1))) + ∫ (a : X), b * (m a * (g✝ a * h✝ a))
    rw [← integral_add ((ip_int hm hf hh).const_mul _) ((ip_int hm hg hh).const_mul _)]
    --> ⊢ … = ∫ (a_1 : X), a * (m a_1 * (f✝ a_1 * h✝ a_1)) + b * (m a_1 * (g✝ a_1 * h✝ a_1))
    congr 1; ext x; simp only [cmb]; /-> x : X  ⊢ m x * ((a * f✝ x + b * g✝ x) * h✝ x) = a * (m x * (f✝ x * h✝ x)) + b * (m x * (g✝ x * h✝ x)) -/ ring
lemma nnB : SymB nn := ipB continuous_const
lemma nn_cs (hf : Tst f) (hg : Tst g) : nn f g ^ 2 ≤ nn f f * nn g g := nnB.cs (fun f _ => nn_nonneg f) hf hg
lemma TTB : SymB TT where
  comm f g := by rw [TT, TT, Gam_comm]
  left hf hg hh a b := by
    --> ⊢ TT (cmb a f✝ b g✝) h✝ = a * TT f✝ h✝ + b * TT g✝ h✝
    unfold cmb
    --> ⊢ TT (fun x => a * f✝ x + b * g✝ x) h✝ = a * TT f✝ h✝ + b * TT g✝ h✝
    simp only [TT, Gam_add (contDiff_const.mul hf.1) (contDiff_const.mul hg.1), Gam_smul _ hf.1, Gam_smul _ hg.1]
    --> ⊢ ∫ (x : X), a * Gam f✝ h✝ x + b * Gam g✝ h✝ x = (a * ∫ (x : X), Gam f✝ h✝ x) + b * ∫ (x : X), Gam g✝ h✝ x
    rw [integral_add ((Gam_int hf.1 hh.1 hh.2).const_mul _) ((Gam_int hg.1 hh.1 hh.2).const_mul _),
      integral_const_mul, integral_const_mul]
lemma BBB (E) : SymB (BB E) where
  comm f g := by simp only [BB, TTB.comm f, nnB.comm f, (ipB V_cont).comm f]
  left hf hg hh a b := by simp only [BB, TTB.left hf hg hh, nnB.left hf hg hh, (ipB V_cont).left hf hg hh]; /-> ⊢ a * TT f✝ h✝ + b * TT g✝ h✝ + (a * ip V f✝ h✝ + b * ip V g✝ h✝) - E * (a * nn f✝ h✝ + b * nn g✝ h✝) = a * (TT f✝ h✝ + ip V f✝ h✝ - E * nn f✝ h✝) + b * (TT g✝ h✝ + ip V g✝ h✝ - E * nn g✝ h✝) -/ ring
lemma BB_shift (E E' : ℝ) (f g) : BB E' f g = BB E f g - (E' - E) * nn f g := by simp only [BB]; /-> ⊢ TT f g + ip V f g - E' * nn f g = TT f g + ip V f g - E * nn f g - (E' - E) * nn f g -/ ring
lemma TT_nonneg (f) : 0 ≤ TT f f := integral_nonneg (Gam_nonneg f)
lemma ipV_ge (hf : Tst f) : -Vmax * nn f f ≤ ip V f f := ip_const _ f f ▸ ip_mono continuous_const V_cont hf V_ge
lemma ipV_le (hf : Tst f) : ip V f f ≤ 0 := by simpa [ip_const] using ip_mono V_cont continuous_const hf V_nonpos

lemma BB_ims (E) (hf : Tst f) (hw : Sm w) {c : ℝ} (hc : ∀ x, Gam w w x ≤ c) :
    BB E (ml w f) (ml w f) ≤ BB E f (ml w (ml w f)) + c * nn f f := by
  have h1 : TT (ml w f) (ml w f) = TT f (ml w (ml w f)) + ip (Gam w w) f f := by
    unfold ml; simp only [TT, ims hw hf.1]
    --> ⊢ ∫ (x : X), Gam f (fun x => w x * (w x * f x)) x + Gam w w x * (f x * f x) = (∫ (x : X), Gam f (fun x => w x * (w x * f x)) x) + ip (Gam w w) f f
    exact integral_add (Gam_int hf.1 ((hf.ml hw).ml hw).1 ((hf.ml hw).ml hw).2) (ip_int (Gam_sm hw hw).continuous hf hf)
  have h2 (m) : ip m (ml w f) (ml w f) = ip m f (ml w (ml w f)) := by ipc
  have := ip_mono (Gam_sm hw hw).continuous continuous_const hf hc
  --> this : ip (Gam w w) f f ≤ ip (fun x => c) f f
  rw [ip_const] at this
  --> this : ip (Gam w w) f f ≤ c * nn f f
  simp only [BB, nn, h1, h2] at *; /-> this : ip (Gam w w) f f ≤ c * ip (fun x => 1) f f;  h1 : True;  h2 : ∀ (m : X → ℝ), True  ⊢ TT f (ml w (ml w f)) + ip (Gam w w) f f + ip V f (ml w (ml w f)) - E * ip (fun x => 1) f (ml w (ml w f)) ≤ TT f (ml w (ml w f)) + ip V f (ml w (ml w f)) - E * ip (fun x => 1) f (ml w (ml w f)) + c * ip (fun x => 1) f f -/ linarith

/-- The lowest energy. -/
def E0 : ℝ := sInf {e | ∃ f, Tst f ∧ nn f f = 1 ∧ BB 0 f f = e}
lemma normalise (hf : Tst f) (h : 0 < nn f f) :
    ∃ g, Tst g ∧ nn g g = 1 ∧ ∀ B, SymB B → B g g = B f f / nn f f := by
  have key (B) (H : SymB B) : B (cmb (√(nn f f))⁻¹ f 0 f) (cmb (√(nn f f))⁻¹ f 0 f) = B f f / nn f f := by
    rw [H.quad hf hf, inv_pow, sq_sqrt h.le]; /-> ⊢ (nn f f)⁻¹ * B f f + 2 * (√(nn f f))⁻¹ * 0 * B f f + 0 ^ 2 * B f f = B f f / nn f f -/ ring
  exact ⟨_, hf.cmb hf _ _, by rw [key _ nnB, div_self h.ne'], key⟩
lemma Q_nonneg (f) (hf : Tst f) : 0 ≤ BB E0 f f := by
  rcases (nn_nonneg f).eq_or_lt with h | h
  --> h : 0 = nn f f
  · have := ipV_ge hf; have := TT_nonneg f; simp only [BB, ← h] at *; /-> this✝ : 0 ≤ TT f f;  h : True;  this : -Vmax * 0 ≤ ip V f f  ⊢ 0 ≤ TT f f + ip V f f - E0 * 0 -/ linarith
  --> h : 0 < nn f f
  obtain ⟨g, hg, h1, h2⟩ := normalise hf h
  --> g : X → ℝ;  hg : Tst g;  h1 : nn g g = 1
  --> h2 : ∀ (B : (X → ℝ) → (X → ℝ) → ℝ), SymB B → B g g = B f f / nn f f
  have : E0 ≤ BB 0 g g := csInf_le ⟨-Vmax, by
    --> ⊢ -Vmax ∈ lowerBounds {e | ∃ f, Tst f ∧ nn f f = 1 ∧ BB 0 f f = e}
    rintro _ ⟨f, hf, h, rfl⟩
    --> hf✝ : Tst f✝;  h✝ : 0 < nn f✝ f✝
    --> h2 : ∀ (B : (X → ℝ) → (X → ℝ) → ℝ), SymB B → B g g = B f✝ f✝ / nn f✝ f✝;  h : nn f f = 1
    --> ⊢ -Vmax ≤ BB 0 f f
    have := ipV_ge hf; have := TT_nonneg f; simp only [BB, h] at *; linarith⟩ ⟨g, hg, h1, rfl⟩
  rw [h2 _ (BBB 0), le_div_iff₀ h] at this
  --> this : E0 * nn f f ≤ BB 0 f f
  rw [BB_shift 0]; /-> ⊢ 0 ≤ BB 0 f f - (E0 - 0) * nn f f -/ linarith
lemma Q_cs (hf : Tst f) (hg : Tst g) : BB E0 f g ^ 2 ≤ BB E0 f f * BB E0 g g := (BBB _).cs Q_nonneg hf hg

/-- `P` holds for all states close enough to the lowest energy. -/
def Near (P : (X → ℝ) → Prop) : Prop := ∃ ε : ℝ, 0 < ε ∧ ∀ f, Tst f → nn f f = 1 → BB E0 f f ≤ ε → P f
lemma Near.and {P R} (h : Near P) (k : Near R) : Near fun f => P f ∧ R f := by
  obtain ⟨a, ha, h⟩ := h; obtain ⟨b, hb, k⟩ := k
  --> a : ℝ;  ha : 0 < a;  h : ∀ (f : X → ℝ), Tst f → nn f f = 1 → BB E0 f f ≤ a → P f;  b : ℝ;  hb : 0 < b
  --> k : ∀ (f : X → ℝ), Tst f → nn f f = 1 → BB E0 f f ≤ b → R f
  exact ⟨min a b, lt_min ha hb, fun f t n q => ⟨h f t n (le_min_iff.1 q).1, k f t n (le_min_iff.1 q).2⟩⟩
lemma Near.mono {P R : (X → ℝ) → Prop} (h : Near P) (k : ∀ f, Tst f → nn f f = 1 → P f → R f) : Near R := by
  obtain ⟨a, ha, h⟩ := h; /-> a : ℝ;  ha : 0 < a;  h : ∀ (f : X → ℝ), Tst f → nn f f = 1 → BB E0 f f ≤ a → P f -/ exact ⟨a, ha, fun f t n q => k f t n (h f t n q)⟩
lemma Near.ex {P} (h : Near P) (hg : Tst g) (h1 : nn g g = 1) : ∃ f, Tst f ∧ nn f f = 1 ∧ P f := by
  obtain ⟨a, ha, h⟩ := h
  --> a : ℝ;  ha : 0 < a;  h : ∀ (f : X → ℝ), Tst f → nn f f = 1 → BB E0 f f ≤ a → P f
  obtain ⟨_, ⟨f, t, n, rfl⟩, q⟩ := exists_lt_of_csInf_lt (s := {e | ∃ f, Tst f ∧ nn f f = 1 ∧ BB 0 f f = e}) ⟨_, g, hg, h1, rfl⟩ (lt_add_of_pos_right E0 ha)
  --> f : X → ℝ;  t : Tst f;  n : nn f f = 1;  q : BB 0 f f < E0 + a
  exact ⟨f, t, n, h f t n (by rw [BB_shift 0, n]; /-> ⊢ BB 0 f f - (E0 - 0) * 1 ≤ a -/ linarith)⟩
lemma near_le {θ : ℝ} (hθ : 0 < θ) : Near fun f => BB E0 f f ≤ θ := ⟨θ, hθ, fun _ _ _ h => h⟩
lemma near_sq {F : (X → ℝ) → ℝ} {θ : ℝ} (hθ : 0 < θ) (C : ℝ)
    (h : ∀ f, Tst f → nn f f = 1 → BB E0 f f ≤ 1 → F f ^ 2 ≤ BB E0 f f * C) : Near fun f => |F f| ≤ θ := by
  refine ((near_le one_pos).and (near_le (θ := θ ^ 2 / (|C| + 1)) (by positivity))).mono fun f t n q => ?_
  --> f : X → ℝ;  t : Tst f;  n : nn f f = 1;  q : BB E0 f f ≤ 1 ∧ BB E0 f f ≤ θ ^ 2 / (|C| + 1)
  --> ⊢ |F f| ≤ θ
  refine abs_le_of_sq_le_sq ((h f t n q.1).trans (le_trans ?_ ((le_div_iff₀ (by positivity)).1 q.2))) hθ.le
  --> ⊢ BB E0 f f * C ≤ BB E0 f f * (|C| + 1)
  exact mul_le_mul_of_nonneg_left (by linarith [le_abs_self C]) (Q_nonneg f t)
lemma near_fixed {θ : ℝ} (hθ : 0 < θ) (hg : Tst g) : Near fun f => |BB E0 f g| ≤ θ :=
  near_sq hθ _ fun _ t _ _ => Q_cs t hg

lemma TT_ml (hf : Tst f) (hw : Sm w) {c : ℝ} (h1 : ∀ x, w x ^ 2 ≤ c) (h2 : ∀ x, Gam w w x ≤ c) :
    TT (ml w f) (ml w f) + nn (ml w f) (ml w f) ≤ 3 * c * (TT f f + nn f f) := by
  have t := hf.ml hw
  --> t : Tst (ml w f)
  simp only [TT, nn, ip]
  --> ⊢ (∫ (x : X), Gam (ml w f) (ml w f) x) + ∫ (x : X), 1 * (ml w f x * ml w f x) ≤ 3 * c * ((∫ (x : X), Gam f f x) + ∫ (x : X), 1 * (f x * f x))
  rw [← integral_add (Gam_int t.1 t.1 t.2) (ip_int continuous_const t t),
    ← integral_add (Gam_int hf.1 hf.1 hf.2) (ip_int continuous_const hf hf), ← integral_const_mul]
  --> ⊢ ∫ (a : X), Gam (ml w f) (ml w f) a + 1 * (ml w f a * ml w f a) ≤ ∫ (a : X), 3 * c * (Gam f f a + 1 * (f a * f a))
  refine integral_mono ((Gam_int t.1 t.1 t.2).add (ip_int continuous_const t t))
    (((Gam_int hf.1 hf.1 hf.2).add (ip_int continuous_const hf hf)).const_mul _) fun x => ?_
  --> x : X  ⊢ Gam (ml w f) (ml w f) x + 1 * (ml w f x * ml w f x) ≤ 3 * c * (Gam f f x + 1 * (f x * f x))
  have : Gam (ml w f) (ml w f) x ≤ 2 * w x ^ 2 * Gam f f x + 2 * f x ^ 2 * Gam w w x := by
    unfold ml; simp only [Gam, pd_mul hw hf.1, Finset.mul_sum, ← Finset.sum_add_distrib]
    --> ⊢ ∑ x_1, wt x_1 * ((w x * pd x_1 f x + f x * pd x_1 w x) * (w x * pd x_1 f x + f x * pd x_1 w x)) ≤ ∑ x_1, (2 * w x ^ 2 * (wt x_1 * (pd x_1 f x * pd x_1 f x)) + 2 * f x ^ 2 * (wt x_1 * (pd x_1 w x * pd x_1 w x)))
    refine Finset.sum_le_sum fun d _ => ?_
    --> d : Fin 3 × Fin 3;  x✝ : d ∈ Finset.univ
    --> ⊢ wt d * ((w x * pd d f x + f x * pd d w x) * (w x * pd d f x + f x * pd d w x)) ≤ 2 * w x ^ 2 * (wt d * (pd d f x * pd d f x)) + 2 * f x ^ 2 * (wt d * (pd d w x * pd d w x))
    linarith [mul_nonneg (wt_pos d).le (sq_nonneg (w x * pd d f x - f x * pd d w x))]
  have a1 := mul_le_mul_of_nonneg_right (h1 x) (Gam_nonneg f x)
  --> a1 : w x ^ 2 * Gam f f x ≤ c * Gam f f x
  have a2 := mul_le_mul_of_nonneg_right (h1 x) (sq_nonneg (f x))
  --> a2 : w x ^ 2 * f x ^ 2 ≤ c * f x ^ 2
  have a3 := mul_le_mul_of_nonneg_right (h2 x) (sq_nonneg (f x))
  --> a3 : Gam w w x * f x ^ 2 ≤ c * f x ^ 2
  have a4 := mul_nonneg (sq_nonneg (w x)) (Gam_nonneg f x)
  --> a4 : 0 ≤ w x ^ 2 * Gam f f x
  simp only [ml] at *; /-> ⊢ Gam (ml w f) (ml w f) x + 1 * (w x * f x * (w x * f x)) ≤ 3 * c * (Gam f f x + 1 * (f x * f x)) -/ linarith
lemma near_mul {θ : ℝ} (hθ : 0 < θ) (hw : Sm w) {c₁ c₂ : ℝ} (k1 : ∀ x, w x ^ 2 ≤ c₁) (k2 : ∀ x, Gam w w x ≤ c₂) :
    Near fun f => |BB E0 f (ml w (ml w f))| ≤ θ := by
  set c := max c₁ c₂
  have h1 (x) : w x ^ 2 ≤ c := le_max_of_le_left (k1 x)
  have h2 (x) : Gam w w x ≤ c := le_max_of_le_right (k2 x)
  have hc : 0 ≤ c := (sq_nonneg _).trans (h1 0)
  refine near_sq hθ ((1 + |E0|) * (3 * c * (3 * c * (2 + E0 + Vmax)))) fun f t n q => ?_
  --> f : X → ℝ;  t : Tst f;  n : nn f f = 1;  q : BB E0 f f ≤ 1
  --> ⊢ BB E0 f (ml w (ml w f)) ^ 2 ≤ BB E0 f f * ((1 + |E0|) * (3 * c * (3 * c * (2 + E0 + Vmax))))
  have t2 := (t.ml hw).ml hw
  --> t2 : Tst (ml w (ml w f))
  refine (Q_cs t t2).trans (mul_le_mul_of_nonneg_left ?_ (Q_nonneg f t))
  --> ⊢ BB E0 (ml w (ml w f)) (ml w (ml w f)) ≤ (1 + |E0|) * (3 * c * (3 * c * (2 + E0 + Vmax)))
  set g := ml w (ml w f)
  --> ⊢ BB E0 g g ≤ (1 + |E0|) * (3 * c * (3 * c * (2 + E0 + Vmax)))
  have a0 : TT f f + nn f f ≤ 2 + E0 + Vmax := by have := ipV_ge t; simp only [BB, n] at *; /-> n : True;  q : TT f f + ip V f f - E0 * 1 ≤ 1;  this : -Vmax * 1 ≤ ip V f f  ⊢ TT f f + 1 ≤ 2 + E0 + Vmax -/ linarith
  calc _ ≤ (1 + |E0|) * (TT g g + nn g g) := by
        have := ipV_le t2; unfold BB
        --> this : ip V g g ≤ 0  ⊢ TT g g + ip V g g - E0 * nn g g ≤ (1 + |E0|) * (TT g g + nn g g)
        nlinarith [TT_nonneg g, nn_nonneg g, abs_nonneg E0, neg_le_abs E0]
    _ ≤ _ := by grw [TT_ml (t.ml hw) hw h1 h2, TT_ml t hw h1 h2, a0]

lemma int_swap (F : X → ℝ) : ∫ x : X, F x.swap = ∫ x, F x := integral_prod_swap F
lemma ip_sw (m f g) : ip (sw m) (sw f) (sw g) = ip m f g := int_swap fun x => m x * (f x * g x)
lemma BB_sw (E) (hf : Tst f) : BB E (sw f) (sw f) = BB E f f := by
  have h1 : sw V = V := by ext x; /-> x : X  ⊢ sw V x = V x -/ simp [sw, V, Vr, norm_sub_rev x.2, add_comm]
  have h2 := ip_sw V f f; rw [h1] at h2
  --> h2 : ip V (sw f) (sw f) = ip V f f
  have h3 : nn (sw f) (sw f) = nn f f := ip_sw (fun _ => 1) f f
  have h4 (x v : X) : fderiv ℝ (sw f) x v = fderiv ℝ f x.swap v.swap := by
    have : HasFDerivAt (sw f) _ x := (hasD hf.1 x.swap).comp x (ContinuousLinearEquiv.prodComm ℝ Space Space).hasFDerivAt
    --> this : HasFDerivAt (sw f) (fderiv ℝ f (Prod.swap x) ∘SL ↑(ContinuousLinearEquiv.prodComm ℝ Space Space)) x
    rw [this.fderiv]; /-> ⊢ (fderiv ℝ f (Prod.swap x) ∘SL ↑(ContinuousLinearEquiv.prodComm ℝ Space Space)) v = … -/ rfl
  have h5 : TT (sw f) (sw f) = TT f f := by
    rw [TT, TT, ← int_swap (Gam f f)]; congr 1; ext x
    --> x : X  ⊢ Gam (sw f) (sw f) x = Gam f f (Prod.swap x)
    simp only [Gam, pd, h4, Fintype.sum_prod_type_right]
    --> ⊢ ∑ y, ∑ x_1, wt (x_1, y) * ((fderiv ℝ f (Prod.swap x)) (Prod.swap (dir (x_1, y))) * (fderiv ℝ f (Prod.swap x)) (Prod.swap (dir (x_1, y)))) = ∑ y, ∑ x_1, wt (x_1, y) * ((fderiv ℝ f (Prod.swap x)) (dir (x_1, y)) * (fderiv ℝ f (Prod.swap x)) (dir (x_1, y)))
    refine Finset.sum_congr rfl fun k _ => ?_
    --> k : Fin 3;  x✝ : k ∈ Finset.univ
    --> ⊢ ∑ x_1, wt (x_1, k) * ((fderiv ℝ f (Prod.swap x)) (Prod.swap (dir (x_1, k))) * (fderiv ℝ f (Prod.swap x)) (Prod.swap (dir (x_1, k)))) = ∑ x_1, wt (x_1, k) * ((fderiv ℝ f (Prod.swap x)) (dir (x_1, k)) * (fderiv ℝ f (Prod.swap x)) (dir (x_1, k)))
    simp [Fin.sum_univ_three, dir, wt]; ring
  simp only [BB, h2, h3, h5]
end

def Lower6 (L : ℝ) : Prop := Near fun f => L ≤ ip (ss 0) f f
def Upper6 (U : ℝ) : Prop := ∀ ε : ℝ, 0 < ε → ∃ f, Tst f ∧ nn f f = 1 ∧ BB E0 f f ≤ ε ∧ ip (ss 0) f f < U
/-- The energy is at least `E1` on a subspace of codimension one. -/
def Gap (E1 : ℝ) : Prop := ∃ g : X → ℝ, Continuous g ∧ ∀ f, Tst f → ∫ x, g x * f x = 0 → 0 ≤ BB E1 f f

/-! ## From a gap, a trial state and its response to the bounds -/

structure Par where
  (E γ Λ σ σ₂ β Mχ Mr W₀ W tm d e nw err d₃ : ℝ)

structure Par.OK (p : Par) : Prop where
  E : p.E ≤ 0
  γ : 0 < p.γ
  Λ : p.γ + Vmax + 40 ≤ 5 * p.Λ * p.γ
  Λ1 : 1 ≤ p.Λ
  σ : 0 < p.σ
  σ₂ : 0 < p.σ₂
  Mχ : 0 ≤ p.Mχ
  W : 0 ≤ p.W
  d0 : 0 < p.d
  d : 1.1 * p.σ ^ 2 * p.Λ ≤ p.γ * p.d
  e : p.β + p.γ * p.d ≤ p.e
  e1 : 400 * p.e ≤ p.γ
  e2 : 100 * p.e ^ 2 ≤ p.γ ^ 2 * p.d
  nw : 61 * p.d + 1.4 * p.d₃ + 2.6 * p.γ * p.Mr * p.d ≤ p.γ * p.nw
  err : p.tm + (p.W + 4) * p.d + 2 * p.e * p.Mχ + 2.1 * p.σ * p.σ₂ * p.Λ ≤ p.err
  d₃ : 0 < p.d₃

def As (η : ℝ) (x : X) : ℝ := (rr η 0 x ^ 2 + rr η 1 x ^ 2) / 2
def Hr (η : ℝ) (f : X → ℝ) : ℝ := ip (fun x => 1 / rr η 0 x ^ 2) f f
def Hd (η : ℝ) (f : X → ℝ) : ℝ := ip (fun x => 1 / rr η 0 x ^ 2 + 8) f f
def R2 (η : ℝ) := ip fun x => rr η 0 x ^ 2
@[fun_prop] lemma rr_cont (η p) : Continuous (rr η p) := ((ss_sm p).continuous.add continuous_const).sqrt
@[fun_prop] lemma As_cont (η) : Continuous (As η) := by unfold As; /-> ⊢ Continuous fun x => (rr η 0 x ^ 2 + rr η 1 x ^ 2) / 2 -/ fun_prop
lemma R2B (η) : SymB (R2 η) := ipB (by fun_prop)
lemma rr_swap0 (η) (x : X) : rr η 0 x.swap = rr η 1 x := by simp [rr, ss0, ss1]
lemma rr_swap1 (η) (x : X) : rr η 1 x.swap = rr η 0 x := by simp [rr, ss0, ss1]
lemma rr_swap2 (η) (x : X) : rr η 2 x.swap = rr η 2 x := by simp [rr, ss2, norm_sub_rev x.2]

structure Trial (p : Par) (η : ℝ) (φ χ : X → ℝ) : Prop where
  ok : p.OK
  gap : Gap (p.E + 1.01 * p.γ)
  η0 : 0 < η
  η1 : η ≤ p.d
  tφ : Tst φ
  tχ : Tst χ
  sym : sw φ = φ
  n : nn φ φ = 1
  b : |BB p.E φ φ| ≤ p.β
  main : |p.W₀ + ip (fun x => As η x - p.W₀) φ φ - 2 * BB p.E φ χ - p.W| ≤ p.tm
  Mχ : nn χ χ ≤ p.Mχ ^ 2
  Mr : p.W₀ + ip (fun x => As η x - p.W₀) φ φ ≤ p.Mr
  r1 : ∀ f, Tst f → BB p.E φ f ^ 2 ≤ p.σ ^ 2 * Hd η f
  r3 : ∀ f, Tst f → BB p.E φ f ^ 2 ≤ p.γ * p.d₃ * Hr η f
  r2 : ∀ f, Tst f → (BB p.E χ f - ip (fun x => As η x - p.W₀) φ f) ^ 2 ≤ p.σ₂ ^ 2 * Hd η f

lemma amgm {x a b : ℝ} (ha : 0 ≤ a) (hb : 0 ≤ b) (h : x ^ 2 ≤ a * b) : |x| ≤ (a + b) / 2 :=
  abs_le_of_sq_le_sq (by nlinarith [sq_nonneg (a - b)]) (by positivity)
lemma abs_mul_le {x y a b : ℝ} (h : |x| ≤ a) (k : |y| ≤ b) : |x * y| ≤ a * b := by
  rw [abs_mul]; exact mul_le_mul h k (abs_nonneg _) ((abs_nonneg _).trans h)

def perp (φ f : X → ℝ) : X → ℝ := cmb 1 f (-nn φ f) φ
def anti (η : ℝ) := ip fun x => (rr η 0 x ^ 2 - rr η 1 x ^ 2) / 2

namespace Trial
variable {p : Par} {η : ℝ} {φ χ f ψ : X → ℝ} (H : Trial p η φ χ)
include H

lemma hardy' (hf : Tst f) : 5 * Hd η f ≤ BB p.E f f + (5 * p.Λ * p.γ - p.γ) * nn f f := by
  have h : 5 * Hr η f ≤ TT f f := hardy H.η0 hf.1 hf.2
  have e : Hd η f = 1 * Hr η f + 8 * nn f f := by
    rw [Hr, nn, ← ip_cmb (m := fun x => 1 / rr η 0 x ^ 2) (continuous_const.div (by fun_prop) fun x => (pow_pos (rr_pos H.η0 0 x) 2).ne') continuous_const hf hf]
    --> ⊢ Hd η f = ip (fun x => 1 * (1 / rr η 0 x ^ 2) + 8 * 1) f f
    simp only [Hd, one_mul, mul_one]
  unfold BB; /-> ⊢ 5 * Hd η f ≤ TT f f + ip V f f - p.E * nn f f + (5 * p.Λ * p.γ - p.γ) * nn f f -/ nlinarith [ipV_ge hf, H.ok.E, H.ok.Λ, nn_nonneg f]
lemma tperp (hf : Tst f) : Tst (perp φ f) := hf.cmb H.tφ _ _
lemma lin_perp {B} (S : SymB B) {g} (hg : Tst g) (hf : Tst f) : B g f = nn φ f * B g φ + B g (perp φ f) := by
  rw [perp, S.right hg hf H.tφ]; /-> ⊢ B g f = nn φ f * B g φ + (1 * B g f + -nn φ f * B g φ) -/ ring
lemma quad_perp {B} (S : SymB B) (hf : Tst f) :
    B f f = nn φ f ^ 2 * B φ φ + 2 * (nn φ f * B φ (perp φ f)) + B (perp φ f) (perp φ f) := by
  rw [perp, S.quad hf H.tφ, S.right H.tφ hf H.tφ, S.comm f φ]; /-> ⊢ B f f = nn φ f ^ 2 * B φ φ + 2 * (nn φ f * (1 * B φ f + -nn φ f * B φ φ)) + (1 ^ 2 * B f f + 2 * 1 * -nn φ f * B φ f + (-nn φ f) ^ 2 * B φ φ) -/ ring
lemma orth (hf : Tst f) : nn φ (perp φ f) = 0 := by
  have := H.lin_perp nnB H.tφ hf; rw [H.n] at this; /-> this : nn φ f = nn φ f * 1 + nn φ (perp φ f) -/ linarith
lemma pyth (hf : Tst f) : nn f f = nn φ f ^ 2 + nn (perp φ f) (perp φ f) := by
  rw [H.quad_perp nnB hf, H.n, H.orth hf]; /-> ⊢ nn φ f ^ 2 * 1 + 2 * (nn φ f * 0) + nn (perp φ f) (perp φ f) = nn φ f ^ 2 + nn (perp φ f) (perp φ f) -/ ring
lemma small : 0 ≤ p.β ∧ 0 < p.γ * p.d := ⟨(abs_nonneg _).trans H.b, mul_pos H.ok.γ H.ok.d0⟩

lemma coercive (hf : Tst f) (ho : nn φ f = 0) : p.γ * nn f f ≤ BB p.E f f := by
  by_contra! hc
  --> hc : BB p.E f f < p.γ * nn f f  ⊢ False
  have o := H.ok; have γ := o.γ; have n0 := nn_nonneg f; have := o.Λ1
  --> o : p.OK;  γ : 0 < p.γ;  n0 : 0 ≤ nn f f;  this : 1 ≤ p.Λ
  have h0 : 0 ≤ Hd η f := ip_nonneg (fun x => by positivity) f
  have h1 : Hd η f < p.Λ * p.γ * nn f f := by linarith [H.hardy' hf]
  have n1 : 0 < nn f f := n0.lt_of_ne fun h => by rw [← h] at h1; /-> h1 : Hd η f < p.Λ * p.γ * 0;  h : 0 = nn f f -/ linarith
  have h2 : p.σ ^ 2 * p.Λ ≤ p.γ / 400 := by linarith [o.d, o.e, o.e1, H.small]
  have h3 : BB p.E φ f ^ 2 ≤ p.γ / 400 * (p.γ * nn f f) := by
    grw [H.r1 f hf, h1, ← h2]; /-> ⊢ p.σ ^ 2 * (p.Λ * p.γ * nn f f) ≤ p.σ ^ 2 * p.Λ * (p.γ * nn f f) -/ linarith
  obtain ⟨g, cg, hg⟩ := H.gap
  --> g : X → ℝ;  cg : Continuous g
  --> hg : ∀ (f : X → ℝ), Tst f → ∫ (x : X), g x * f x = 0 → 0 ≤ BB (p.E + 1.01 * p.γ) f f
  obtain ⟨a, b, ne, hab⟩ : ∃ a b : ℝ, (a ≠ 0 ∨ b ≠ 0) ∧ a * (∫ x, g x * φ x) + b * ∫ x, g x * f x = 0 := by
    by_cases h : ∫ x, g x * φ x = 0
    --> h : ∫ (x : X), g x * φ x = 0
    · exact ⟨1, 0, by simp, by simp [h]⟩
    --> h : ¬∫ (x : X), g x * φ x = 0
    · exact ⟨-∫ x, g x * f x, _, .inr h, by ring⟩
  have h4 := hg _ (H.tφ.cmb hf a b) (by
    --> ⊢ ∫ (x : X), g x * cmb a φ b f x = 0
    rw [← hab, ← integral_const_mul, ← integral_const_mul, ← integral_add
      ((int_cs cg H.tφ.1.continuous H.tφ.2).const_mul _) ((int_cs cg hf.1.continuous hf.2).const_mul _)]
    --> ⊢ ∫ (x : X), g x * cmb a φ b f x = ∫ (a_1 : X), a * (g a_1 * φ a_1) + b * (g a_1 * f a_1)
    congr 1; ext x; simp only [cmb]; /-> x : X  ⊢ g x * (a * φ x + b * f x) = a * (g x * φ x) + b * (g x * f x) -/ ring)
  --> h4 : 0 ≤ BB (p.E + 1.01 * p.γ) (cmb a φ b f) (cmb a φ b f)
  rw [BB_shift p.E, (BBB _).quad H.tφ hf, nnB.quad H.tφ hf, H.n, ho] at h4
  --> h4 : 0 ≤ a ^ 2 * BB p.E φ φ + 2 * a * b * BB p.E φ f + b ^ 2 * BB p.E f f - (p.E + 1.01 * p.γ - p.E) * (a ^ 2 * 1 + 2 * a * b * 0 + b ^ 2 * nn f f)
  have h5 := amgm (x := a * b * BB p.E φ f) (a := p.γ * a ^ 2 / 2) (b := p.γ * b ^ 2 * nn f f / 200)
    (by positivity) (by positivity) (by rw [mul_pow]; grw [h3]; /-> ⊢ (a * b) ^ 2 * (p.γ / 400 * (p.γ * nn f f)) ≤ p.γ * a ^ 2 / 2 * (p.γ * b ^ 2 * nn f f / 200) -/ linarith)
  --> h5 : |a * b * BB p.E φ f| ≤ (p.γ * a ^ 2 / 2 + p.γ * b ^ 2 * nn f f / 200) / 2
  have h6 := mul_le_mul_of_nonneg_left hc.le (sq_nonneg b)
  --> h6 : b ^ 2 * BB p.E f f ≤ b ^ 2 * (p.γ * nn f f)
  have h7 : BB p.E φ φ ≤ p.γ / 100 := by linarith [abs_le.1 H.b, o.e, o.e1, H.small]
  have h8 := mul_le_mul_of_nonneg_left h7 (sq_nonneg a)
  --> h8 : a ^ 2 * BB p.E φ φ ≤ a ^ 2 * (p.γ / 100)
  have : 0 < p.γ * a ^ 2 / 2 + p.γ * b ^ 2 * nn f f / 200 := by rcases ne with h | h <;> positivity
  linarith [abs_le.1 h5]

lemma hardy_perp (hf : Tst f) (ho : nn φ f = 0) : Hd η f ≤ p.Λ * BB p.E f f := by
  nlinarith [H.hardy' hf, H.coercive hf ho, H.ok.Λ1]
lemma D_nonneg (hf : Tst f) : 0 ≤ BB p.E (perp φ f) (perp φ f) :=
  (mul_nonneg H.ok.γ.le (nn_nonneg _)).trans (H.coercive (H.tperp hf) (H.orth hf))
lemma res_perp (hf : Tst f) : BB p.E φ (perp φ f) ^ 2 ≤ p.σ ^ 2 * p.Λ * BB p.E (perp φ f) (perp φ f) := by
  grw [H.r1 _ (H.tperp hf), H.hardy_perp (H.tperp hf) (H.orth hf)]; /-> ⊢ p.σ ^ 2 * (p.Λ * BB p.E (perp φ f) (perp φ f)) ≤ p.σ ^ 2 * p.Λ * BB p.E (perp φ f) (perp φ f) -/ linarith
lemma alpha (hψ : Tst ψ) (n : nn ψ ψ = 1) : |nn φ ψ| ≤ 1 :=
  abs_le_of_sq_le_sq (by linarith [H.pyth hψ, nn_nonneg (perp φ ψ)]) zero_le_one
lemma s_pos : 0 < p.σ ^ 2 * p.Λ := by have := H.ok.σ; have := H.ok.Λ1; /-> this✝ : 0 < p.σ;  this : 1 ≤ p.Λ -/ positivity

lemma e0 : |E0 - p.E| ≤ p.e := by
  have s := H.s_pos
  --> s : 0 < p.σ ^ 2 * p.Λ
  obtain ⟨ψ, t, n, q⟩ := (near_le (θ := p.σ ^ 2 * p.Λ / 10) (by positivity)).ex H.tφ H.n
  --> ψ : X → ℝ;  t : Tst ψ;  n : nn ψ ψ = 1;  q : BB E0 ψ ψ ≤ p.σ ^ 2 * p.Λ / 10
  have h1 := Q_nonneg φ H.tφ
  --> h1 : 0 ≤ BB E0 φ φ
  rw [BB_shift p.E, H.n] at h1; rw [BB_shift p.E, n, H.quad_perp (BBB _) t] at q
  --> q : nn φ ψ ^ 2 * BB p.E φ φ + 2 * (nn φ ψ * BB p.E φ (perp φ ψ)) + BB p.E (perp φ ψ) (perp φ ψ) - (E0 - p.E) * 1 ≤ p.σ ^ 2 * p.Λ / 10
  --> h1 : 0 ≤ BB p.E φ φ - (E0 - p.E) * 1
  have a := H.alpha t n
  --> a : |nn φ ψ| ≤ 1
  have h2 := abs_mul_le a (amgm s.le (H.D_nonneg t) (H.res_perp t))
  --> h2 : |nn φ ψ * BB p.E φ (perp φ ψ)| ≤ 1 * ((p.σ ^ 2 * p.Λ + BB p.E (perp φ ψ) (perp φ ψ)) / 2)
  have h3 := abs_mul_le a (abs_mul_le a H.b)
  --> h3 : |nn φ ψ * (nn φ ψ * BB p.E φ φ)| ≤ 1 * (1 * p.β)
  rw [abs_le]; /-> ⊢ -p.e ≤ E0 - p.E ∧ E0 - p.E ≤ p.e -/ constructor <;> linarith [abs_le.1 h2, abs_le.1 h3, abs_le.1 H.b, H.ok.e, H.ok.d]

lemma Q_perp (hf : Tst f) (ho : nn φ f = 0) : 0.99 * p.γ * nn f f ≤ BB E0 f f := by
  rw [BB_shift p.E]; /-> ⊢ 0.99 * p.γ * nn f f ≤ BB p.E f f - (E0 - p.E) * nn f f -/ nlinarith [H.coercive hf ho, abs_le.1 H.e0, H.ok.e1, nn_nonneg f]

lemma near_delta : Near fun ψ => BB p.E (perp φ ψ) (perp φ ψ) ≤ 1.1 * (p.σ ^ 2 * p.Λ) ∧
    nn (perp φ ψ) (perp φ ψ) ≤ p.d := by
  have s := H.s_pos
  --> s : 0 < p.σ ^ 2 * p.Λ
  refine (near_le (θ := p.σ ^ 2 * p.Λ / 20000) (by positivity)).mono fun ψ t n q => ?_
  --> ψ : X → ℝ;  t : Tst ψ;  n : nn ψ ψ = 1;  q : BB E0 ψ ψ ≤ p.σ ^ 2 * p.Λ / 20000
  --> ⊢ BB p.E (perp φ ψ) (perp φ ψ) ≤ 1.1 * (p.σ ^ 2 * p.Λ) ∧ nn (perp φ ψ) (perp φ ψ) ≤ p.d
  have tδ := H.tperp t; have D := H.D_nonneg t; have c := H.coercive tδ (H.orth t)
  --> tδ : Tst (perp φ ψ);  D : 0 ≤ BB p.E (perp φ ψ) (perp φ ψ)
  --> c : p.γ * nn (perp φ ψ) (perp φ ψ) ≤ BB p.E (perp φ ψ) (perp φ ψ)
  have h1 := abs_mul_le (H.alpha t n) (amgm s.le D (H.res_perp t))
  --> h1 : |nn φ ψ * BB p.E φ (perp φ ψ)| ≤ 1 * ((p.σ ^ 2 * p.Λ + BB p.E (perp φ ψ) (perp φ ψ)) / 2)
  have h2 := H.lin_perp (BBB E0) tδ t
  --> h2 : BB E0 (perp φ ψ) ψ = nn φ ψ * BB E0 (perp φ ψ) φ + BB E0 (perp φ ψ) (perp φ ψ)
  rw [(BBB _).comm _ φ, BB_shift p.E _ φ, H.orth t] at h2
  --> h2 : BB E0 (perp φ ψ) ψ = nn φ ψ * (BB p.E φ (perp φ ψ) - (E0 - p.E) * 0) + BB E0 (perp φ ψ) (perp φ ψ)
  set δ := perp φ ψ
  --> ⊢ BB p.E δ δ ≤ 1.1 * (p.σ ^ 2 * p.Λ) ∧ nn δ δ ≤ p.d
  have h3 : |(E0 - p.E) * nn δ δ| ≤ BB p.E δ δ / 400 := by
    refine (abs_mul_le H.e0 (abs_of_nonneg (nn_nonneg δ)).le).trans ?_
    --> ⊢ p.e * nn δ δ ≤ BB p.E δ δ / 400
    nlinarith [H.ok.e1, nn_nonneg δ]
  have h4 := BB_shift p.E E0 δ δ
  --> h4 : BB E0 δ δ = BB p.E δ δ - (E0 - p.E) * nn δ δ
  have h5 : BB E0 δ δ ≤ 2 * BB p.E δ δ := by linarith [abs_le.1 h3]
  have h6 := amgm (x := BB E0 δ ψ) (a := p.σ ^ 2 * p.Λ / 100) (b := BB p.E δ δ / 100) (by positivity) (by positivity)
    (by linarith [Q_cs tδ t, mul_le_mul h5 q (Q_nonneg ψ t) (by positivity)])
  --> h6 : |BB E0 δ ψ| ≤ (p.σ ^ 2 * p.Λ / 100 + BB p.E δ δ / 100) / 2
  have : BB p.E δ δ ≤ 1.1 * (p.σ ^ 2 * p.Λ) := by linarith [abs_le.1 h1, abs_le.1 h3, abs_le.1 h6]
  exact ⟨this, le_of_mul_le_mul_left (by linarith [H.ok.d]) H.ok.γ⟩

lemma anti_sw (f) : anti η φ (sw f) = -anti η φ f := by
  unfold anti; rw [← ip_sw _ φ f, H.sym, ip, ip, ← integral_neg]
  --> ⊢ ∫ (x : X), (rr η 0 x ^ 2 - rr η 1 x ^ 2) / 2 * (φ x * sw f x) = ∫ (a : X), -(sw (fun x => (rr η 0 x ^ 2 - rr η 1 x ^ 2) / 2) a * (φ a * sw f a))
  congr 1; ext x; simp only [sw, rr_swap0, rr_swap1]; /-> x : X  ⊢ (rr η 0 x ^ 2 - rr η 1 x ^ 2) / 2 * (φ x * f (Prod.swap x)) = -((rr η 1 x ^ 2 - rr η 0 x ^ 2) / 2 * (φ x * f (Prod.swap x))) -/ ring
lemma anti_self : anti η φ φ = 0 := by have := H.anti_sw φ; rw [H.sym] at this; /-> this : anti η φ φ = -anti η φ φ -/ linarith
lemma R2_split (hf : Tst f) : R2 η φ f = ip (fun x => As η x - p.W₀) φ f + anti η φ f + p.W₀ * nn φ f := by
  trans 1 * (1 * ip (fun x => As η x - p.W₀) φ f + 1 * anti η φ f) + p.W₀ * nn φ f
  --> ⊢ R2 η φ f = 1 * (1 * ip (fun x => As η x - p.W₀) φ f + 1 * anti η φ f) + p.W₀ * nn φ f
  · rw [anti, nn, ← ip_cmb (by fun_prop) (by fun_prop) H.tφ hf, ← ip_cmb (by fun_prop) (by fun_prop) H.tφ hf]
    --> ⊢ R2 η φ f = ip (fun x => 1 * (1 * (As η x - p.W₀) + 1 * ((rr η 0 x ^ 2 - rr η 1 x ^ 2) / 2)) + p.W₀ * 1) φ f
    unfold As; /-> ⊢ R2 η φ f = ip (fun x => 1 * (1 * ((rr η 0 x ^ 2 + rr η 1 x ^ 2) / 2 - p.W₀) + …) + p.W₀ * 1) φ f -/ ipc
  --> ⊢ 1 * (1 * ip (fun x => As η x - p.W₀) φ f + 1 * anti η φ f) + p.W₀ * nn φ f = …
  · ring
lemma near_anti : Near fun ψ => |anti η φ ψ| ≤ p.d := by
  have sm : Sm fun x => (rr η 0 x ^ 2 - rr η 1 x ^ 2) / 2 := by have := rr_sm H.η0; /-> this : ∀ (p : Fin 3), ContDiff ℝ (↑⊤) (rr η p) -/ fun_prop
  have tg := H.tφ.ml sm; have γ := H.ok.γ
  --> tg : Tst (ml (fun x => (rr η 0 x ^ 2 - rr η 1 x ^ 2) / 2) φ);  γ : 0 < p.γ
  set g := ml (fun x => (rr η 0 x ^ 2 - rr η 1 x ^ 2) / 2) φ with hg
  refine near_sq H.ok.d0 (2 * nn g g / p.γ) fun ψ t n _ => ?_
  --> ψ : X → ℝ;  t : Tst ψ;  n : nn ψ ψ = 1;  x✝ : BB E0 ψ ψ ≤ 1
  --> ⊢ anti η φ ψ ^ 2 ≤ BB E0 ψ ψ * (2 * nn g g / p.γ)
  have tf := t.cmb t.sw 1 (-1)
  --> tf : Tst (cmb 1 ψ (-1) (sw ψ))
  have h0 : nn (sw φ) (sw ψ) = nn φ ψ := ip_sw (fun _ => 1) φ ψ
  rw [H.sym] at h0
  --> h0 : nn φ (sw ψ) = nn φ ψ
  have h1 := H.Q_perp tf (by rw [nnB.right H.tφ t t.sw, h0]; /-> ⊢ 1 * nn φ ψ + -1 * nn φ ψ = 0 -/ ring)
  --> h1 : 0.99 * p.γ * nn (cmb 1 ψ (-1) (sw ψ)) (cmb 1 ψ (-1) (sw ψ)) ≤ BB E0 (cmb 1 ψ (-1) (sw ψ)) (cmb 1 ψ (-1) (sw ψ))
  have h2 := Q_nonneg _ (t.cmb t.sw 1 1)
  --> h2 : 0 ≤ BB E0 (cmb 1 ψ 1 (sw ψ)) (cmb 1 ψ 1 (sw ψ))
  rw [(BBB _).quad t t.sw, BB_sw _ t] at h1 h2
  --> h1 : … ≤ 1 ^ 2 * BB E0 ψ ψ + 2 * 1 * -1 * BB E0 ψ (sw ψ) + (-1) ^ 2 * BB E0 ψ ψ
  --> h2 : 0 ≤ 1 ^ 2 * BB E0 ψ ψ + 2 * 1 * 1 * BB E0 ψ (sw ψ) + 1 ^ 2 * BB E0 ψ ψ
  have h3 := nn_cs tg tf
  --> h3 : nn g (cmb 1 ψ (-1) (sw ψ)) ^ 2 ≤ nn g g * nn (cmb 1 ψ (-1) (sw ψ)) (cmb 1 ψ (-1) (sw ψ))
  have h4 : nn g (cmb 1 ψ (-1) (sw ψ)) = anti η φ (cmb 1 ψ (-1) (sw ψ)) := by rw [hg]; /-> ⊢ nn (ml (fun x => (rr η 0 x ^ 2 - rr η 1 x ^ 2) / 2) φ) (cmb 1 ψ (-1) (sw ψ)) = anti η φ (cmb 1 ψ (-1) (sw ψ)) -/ ipc
  rw [h4, SymB.right (B := anti η) (ipB sm.continuous) H.tφ t t.sw, H.anti_sw] at h3
  --> h3 : (1 * anti η φ ψ + -1 * -anti η φ ψ) ^ 2 ≤ nn g g * nn (cmb 1 ψ (-1) (sw ψ)) (cmb 1 ψ (-1) (sw ψ))
  rw [← mul_div_assoc, le_div_iff₀ γ]
  --> ⊢ anti η φ ψ ^ 2 * p.γ ≤ BB E0 ψ ψ * (2 * nn g g)
  have h5 : p.γ * nn (cmb 1 ψ (-1) (sw ψ)) (cmb 1 ψ (-1) (sw ψ)) ≤ 8 * BB E0 ψ ψ := by linarith [Q_nonneg ψ t]
  linarith [mul_le_mul_of_nonneg_left h3 γ.le, mul_le_mul_of_nonneg_left h5 (nn_nonneg g)]

lemma near_value : Near fun ψ => |R2 η ψ ψ - R2 η (perp φ ψ) (perp φ ψ) - p.W| ≤ p.err := by
  refine ((H.near_delta.and H.near_anti).and (near_fixed H.ok.d0 H.tχ)).mono ?_
  --> ⊢ ∀ (f : X → ℝ), Tst f → nn f f = 1 → ((BB p.E (perp φ f) (perp φ f) ≤ 1.1 * (p.σ ^ 2 * p.Λ) ∧ nn (perp φ f) (perp φ f) ≤ p.d) ∧ |anti η φ f| ≤ p.d) ∧ |BB E0 f χ| ≤ p.d → |R2 η f f - R2 η (perp φ f) (perp φ f) - p.W| ≤ p.err
  rintro ψ t n ⟨⟨⟨D, d⟩, an⟩, q⟩
  --> ψ : X → ℝ;  t : Tst ψ;  n : nn ψ ψ = 1;  q : |BB E0 ψ χ| ≤ p.d;  an : |anti η φ ψ| ≤ p.d
  --> D : BB p.E (perp φ ψ) (perp φ ψ) ≤ 1.1 * (p.σ ^ 2 * p.Λ);  d : nn (perp φ ψ) (perp φ ψ) ≤ p.d
  --> ⊢ |R2 η ψ ψ - R2 η (perp φ ψ) (perp φ ψ) - p.W| ≤ p.err
  have o := H.ok; have tδ := H.tperp t; have a := H.alpha t n
  --> o : p.OK;  tδ : Tst (perp φ ψ);  a : |nn φ ψ| ≤ 1
  rw [H.lin_perp (B := anti η) (ipB (by fun_prop)) H.tφ t, H.anti_self] at an
  --> an : |nn φ ψ * 0 + anti η φ (perp φ ψ)| ≤ p.d
  rw [(BBB _).comm, BB_shift p.E, H.lin_perp (BBB _) H.tχ t, (BBB _).comm χ φ] at q
  --> q : |nn φ ψ * BB p.E φ χ + BB p.E χ (perp φ ψ) - (E0 - p.E) * nn χ ψ| ≤ p.d
  rw [H.quad_perp (R2B η) t, H.R2_split tδ, H.R2_split H.tφ, H.anti_self, H.n, H.orth t]
  --> ⊢ |nn φ ψ ^ 2 * (ip (fun x => As η x - p.W₀) φ φ + 0 + p.W₀ * 1) + 2 * (nn φ ψ * (ip (fun x => As η x - p.W₀) φ (perp φ ψ) + anti η φ (perp φ ψ) + p.W₀ * 0)) + R2 η (perp φ ψ) (perp φ ψ) - R2 η (perp φ ψ) (perp φ ψ) - p.W| ≤ p.err
  have h1 : |nn χ ψ| ≤ p.Mχ := abs_le_of_sq_le_sq (by have := nn_cs H.tχ t; rw [n] at this; linarith [H.Mχ]) o.Mχ
  have := o.σ; have := o.σ₂; have := o.Λ1
  --> this✝¹ : 0 < p.σ;  this✝ : 0 < p.σ₂;  this : 1 ≤ p.Λ
  have h2 : |BB p.E χ (perp φ ψ) - ip (fun x => As η x - p.W₀) φ (perp φ ψ)| ≤ 1.05 * p.σ * p.σ₂ * p.Λ := by
    refine abs_le_of_sq_le_sq ?_ (by positivity)
    --> ⊢ (BB p.E χ (perp φ ψ) - ip (fun x => As η x - p.W₀) φ (perp φ ψ)) ^ 2 ≤ (1.05 * p.σ * p.σ₂ * p.Λ) ^ 2
    grw [H.r2 _ tδ, H.hardy_perp tδ (H.orth t), D]; /-> ⊢ p.σ₂ ^ 2 * (p.Λ * (1.1 * (p.σ ^ 2 * p.Λ))) ≤ (1.05 * p.σ * p.σ₂ * p.Λ) ^ 2 -/ linarith [sq_nonneg (p.σ * p.σ₂ * p.Λ)]
  have h3 := H.pyth t; rw [n] at h3
  --> h3 : 1 = nn φ ψ ^ 2 + nn (perp φ ψ) (perp φ ψ)
  have h4 := congrArg (p.W * ·) h3
  --> h4 : p.W * 1 = p.W * (nn φ ψ ^ 2 + nn (perp φ ψ) (perp φ ψ))
  have b1 := abs_le.1 (abs_mul_le a (abs_mul_le a H.main))
  --> b1 : -(1 * (1 * p.tm)) ≤ nn φ ψ * (nn φ ψ * (p.W₀ + ip (fun x => As η x - p.W₀) φ φ - 2 * BB p.E φ χ - p.W)) ∧ nn φ ψ * (nn φ ψ * (p.W₀ + ip (fun x => As η x - p.W₀) φ φ - 2 * BB p.E φ χ - p.W)) ≤ 1 * (1 * p.tm)
  have b2 := abs_le.1 (abs_mul_le a an)
  --> b2 : -(1 * p.d) ≤ nn φ ψ * (nn φ ψ * 0 + anti η φ (perp φ ψ)) ∧ nn φ ψ * (nn φ ψ * 0 + anti η φ (perp φ ψ)) ≤ 1 * p.d
  have b3 := abs_le.1 (abs_mul_le a q)
  --> b3 : -(1 * p.d) ≤ nn φ ψ * (nn φ ψ * BB p.E φ χ + BB p.E χ (perp φ ψ) - (E0 - p.E) * nn χ ψ) ∧ nn φ ψ * (nn φ ψ * BB p.E φ χ + BB p.E χ (perp φ ψ) - (E0 - p.E) * nn χ ψ) ≤ 1 * p.d
  have b4 := abs_le.1 (abs_mul_le a h2)
  --> b4 : -(1 * (1.05 * p.σ * p.σ₂ * p.Λ)) ≤ nn φ ψ * (BB p.E χ (perp φ ψ) - ip (fun x => As η x - p.W₀) φ (perp φ ψ)) ∧ nn φ ψ * (BB p.E χ (perp φ ψ) - ip (fun x => As η x - p.W₀) φ (perp φ ψ)) ≤ 1 * (1.05 * p.σ * p.σ₂ * p.Λ)
  have b5 := abs_le.1 (abs_mul_le a (abs_mul_le H.e0 h1))
  --> b5 : -(1 * (p.e * p.Mχ)) ≤ nn φ ψ * ((E0 - p.E) * nn χ ψ) ∧ nn φ ψ * ((E0 - p.E) * nn χ ψ) ≤ 1 * (p.e * p.Mχ)
  have b6 := mul_le_mul_of_nonneg_left d o.W
  --> b6 : p.W * nn (perp φ ψ) (perp φ ψ) ≤ p.W * p.d
  have b7 := mul_nonneg o.W (nn_nonneg (perp φ ψ))
  --> b7 : 0 ≤ p.W * nn (perp φ ψ) (perp φ ψ)
  have b8 := o.err
  --> b8 : p.tm + (p.W + 4) * p.d + 2 * p.e * p.Mχ + 2.1 * p.σ * p.σ₂ * p.Λ ≤ p.err
  beta_reduce at h4
  rw [abs_le]; /-> ⊢ -p.err ≤ … ∧ nn φ ψ ^ 2 * (ip (fun x => As η x - p.W₀) φ φ + 0 + p.W₀ * 1) + 2 * (nn φ ψ * (ip (fun x => As η x - p.W₀) φ (perp φ ψ) + anti η φ (perp φ ψ) + p.W₀ * 0)) + R2 η (perp φ ψ) (perp φ ψ) - R2 η (perp φ ψ) (perp φ ψ) - p.W ≤ p.err -/ constructor <;> linarith only [h4, b1, b2, b3, b4, b5, b6, b7, b8]

lemma lower {L : ℝ} (hL : L ≤ p.W - p.err - p.d) : Lower6 L := by
  refine H.near_value.mono fun ψ t n h => ?_
  --> ψ : X → ℝ;  t : Tst ψ;  n : nn ψ ψ = 1;  h : |R2 η ψ ψ - R2 η (perp φ ψ) (perp φ ψ) - p.W| ≤ p.err
  --> ⊢ L ≤ ip (ss 0) ψ ψ
  have h1 : R2 η ψ ψ = 1 * ip (ss 0) ψ ψ + η * nn ψ ψ := by
    rw [nn, ← ip_cmb (ss_sm 0).continuous continuous_const t t]; /-> ⊢ R2 η ψ ψ = ip (fun x => 1 * ss 0 x + η * 1) ψ ψ -/ simp [R2, rr_sq H.η0]
  have h2 : 0 ≤ R2 η (perp φ ψ) (perp φ ψ) := ip_nonneg (fun _ => sq_nonneg _) _
  rw [n] at h1; /-> h1 : R2 η ψ ψ = 1 * ip (ss 0) ψ ψ + η * 1 -/ linarith [abs_le.1 h, H.η1]

/-- An Agmon estimate: the error of the trial state is also small with the weight `w`. -/
lemma agmon {w : X → ℝ} {c : ℝ} (hw : Sm w) (w1 : ∀ x, w x ^ 2 ≤ c) (w2 : ∀ x, Gam w w x ≤ 23)
    (w3 : ∀ x, w x ^ 2 ≤ rr η 0 x ^ 2) : Near fun ψ => nn (ml w (perp φ ψ)) (ml w (perp φ ψ)) ≤ p.nw := by
  have o := H.ok; have γ := o.γ; have d0 := o.d0; have twφ := H.tφ.ml hw
  --> o : p.OK;  γ : 0 < p.γ;  d0 : 0 < p.d;  twφ : Tst (ml w φ)
  refine ((H.near_delta.and (near_mul (half_pos d0) hw w1 w2)).and (near_fixed (half_pos d0) (twφ.ml hw))).mono ?_
  --> ⊢ ∀ (f : X → ℝ), Tst f → nn f f = 1 → ((BB p.E (perp φ f) (perp φ f) ≤ 1.1 * (p.σ ^ 2 * p.Λ) ∧ nn (perp φ f) (perp φ f) ≤ p.d) ∧ |BB E0 f (ml w (ml w f))| ≤ p.d / 2) ∧ |BB E0 f (ml w (ml w φ))| ≤ p.d / 2 → nn (ml w (perp φ f)) (ml w (perp φ f)) ≤ p.nw
  rintro ψ t n ⟨⟨⟨-, d⟩, q1⟩, q2⟩
  --> ψ : X → ℝ;  t : Tst ψ;  n : nn ψ ψ = 1;  q2 : |BB E0 ψ (ml w (ml w φ))| ≤ p.d / 2
  --> q1 : |BB E0 ψ (ml w (ml w ψ))| ≤ p.d / 2;  d : nn (perp φ ψ) (perp φ ψ) ≤ p.d
  --> ⊢ nn (ml w (perp φ ψ)) (ml w (perp φ ψ)) ≤ p.nw
  have tδ := H.tperp t; have a := H.alpha t n; have tf := tδ.ml hw; have tg := tf.ml hw
  --> tδ : Tst (perp φ ψ);  a : |nn φ ψ| ≤ 1;  tf : Tst (ml w (perp φ ψ))
  --> tg : Tst (ml w (ml w (perp φ ψ)))
  have h1 := BB_ims E0 tδ hw w2
  --> h1 : BB E0 (ml w (perp φ ψ)) (ml w (perp φ ψ)) ≤ BB E0 (perp φ ψ) (ml w (ml w (perp φ ψ))) + 23 * nn (perp φ ψ) (perp φ ψ)
  have h2 : BB E0 ψ (ml w (ml w (perp φ ψ))) = 1 * BB E0 ψ (ml w (ml w ψ)) + -nn φ ψ * BB E0 ψ (ml w (ml w φ)) := by
    rw [← (BBB _).right t ((t.ml hw).ml hw) (twφ.ml hw)]; congr 1; ext x; simp only [ml, perp, cmb]; /-> x : X  ⊢ w x * (w x * (1 * ψ x + -nn φ ψ * φ x)) = 1 * (w x * (w x * ψ x)) + -nn φ ψ * (w x * (w x * φ x)) -/ ring
  have h3 := H.lin_perp (BBB E0) tg t
  --> h3 : BB E0 (ml w (ml w (perp φ ψ))) ψ = nn φ ψ * BB E0 (ml w (ml w (perp φ ψ))) φ + BB E0 (ml w (ml w (perp φ ψ))) (perp φ ψ)
  simp only [(BBB E0).comm (ml w _)] at h3
  --> h3 : BB E0 ψ (ml w (ml w (perp φ ψ))) = nn φ ψ * BB E0 φ (ml w (ml w (perp φ ψ))) + BB E0 (perp φ ψ) (ml w (ml w (perp φ ψ)))
  generalize perp φ ψ = δ at *
  --> δ : X → ℝ;  d : nn δ δ ≤ p.d;  tδ : Tst δ;  tf : Tst (ml w δ);  tg : Tst (ml w (ml w δ))
  --> h1 : BB E0 (ml w δ) (ml w δ) ≤ BB E0 δ (ml w (ml w δ)) + 23 * nn δ δ
  --> h2 : BB E0 ψ (ml w (ml w δ)) = 1 * BB E0 ψ (ml w (ml w ψ)) + -nn φ ψ * BB E0 ψ (ml w (ml w φ))
  --> h3 : BB E0 ψ (ml w (ml w δ)) = nn φ ψ * BB E0 φ (ml w (ml w δ)) + BB E0 δ (ml w (ml w δ))
  --> ⊢ nn (ml w δ) (ml w δ) ≤ p.nw
  have e1 : nn φ (ml w (ml w δ)) = nn (ml w φ) (ml w δ) := by ipc
  have e2 : nn φ (ml w δ) = nn (ml w φ) δ := by ipc
  rw [BB_shift p.E _ φ, e1] at h3
  --> h3 : BB E0 ψ (ml w (ml w δ)) = nn φ ψ * (BB p.E φ (ml w (ml w δ)) - (E0 - p.E) * nn (ml w φ) (ml w δ)) + BB E0 δ (ml w (ml w δ))
  have M : nn (ml w φ) (ml w φ) ≤ p.Mr := by
    have : nn (ml w φ) (ml w φ) ≤ R2 η φ φ := ip_le continuous_const (by fun_prop) twφ H.tφ fun x => by
      --> x : X  ⊢ 1 * (ml w φ x * ml w φ x) ≤ rr η 0 x ^ 2 * (φ x * φ x)
      simp only [ml]; /-> ⊢ 1 * (w x * φ x * (w x * φ x)) ≤ rr η 0 x ^ 2 * (φ x * φ x) -/ nlinarith [w3 x, mul_self_nonneg (φ x)]
    rw [H.R2_split H.tφ, H.anti_self, H.n] at this; /-> this : nn (ml w φ) (ml w φ) ≤ ip (fun x => As η x - p.W₀) φ φ + 0 + p.W₀ * 1 -/ linarith [H.Mr]
  have M0 := (nn_nonneg _).trans M
  --> M0 : 0 ≤ p.Mr
  have h4 : nn φ (ml w δ) ^ 2 ≤ p.Mr * p.d := by
    rw [e2]; /-> ⊢ nn (ml w φ) δ ^ 2 ≤ p.Mr * p.d -/ exact (nn_cs twφ tδ).trans (mul_le_mul M d (nn_nonneg _) M0)
  generalize ml w δ = f at *
  --> f : X → ℝ;  tf : Tst f;  tg : Tst (ml w f);  h1 : BB E0 f f ≤ BB E0 δ (ml w f) + 23 * nn δ δ
  --> h2 : BB E0 ψ (ml w f) = 1 * BB E0 ψ (ml w (ml w ψ)) + -nn φ ψ * BB E0 ψ (ml w (ml w φ))
  --> h3 : BB E0 ψ (ml w f) = nn φ ψ * (BB p.E φ (ml w f) - (E0 - p.E) * nn (ml w φ) f) + BB E0 δ (ml w f)
  --> e1 : nn φ (ml w f) = nn (ml w φ) f;  e2 : nn φ f = nn (ml w φ) δ;  h4 : nn φ f ^ 2 ≤ p.Mr * p.d
  --> ⊢ nn f f ≤ p.nw
  have n0 := nn_nonneg f
  --> n0 : 0 ≤ nn f f
  have h5 : Hr η (ml w f) ≤ nn f f := ip_le (continuous_const.div (by fun_prop) fun x => (pow_pos (rr_pos H.η0 0 x) 2).ne')
    continuous_const tg tf fun x => by
      --> x : X  ⊢ 1 / rr η 0 x ^ 2 * (ml w f x * ml w f x) ≤ 1 * (f x * f x)
      rw [one_div, inv_mul_le_iff₀ (pow_pos (rr_pos H.η0 0 x) 2)]
      --> ⊢ ml w f x * ml w f x ≤ rr η 0 x ^ 2 * (1 * (f x * f x))
      simp only [ml]; /-> ⊢ w x * f x * (w x * f x) ≤ rr η 0 x ^ 2 * (1 * (f x * f x)) -/ nlinarith only [w3 x, mul_self_nonneg (f x)]
  have d3 := o.d₃
  --> d3 : 0 < p.d₃
  have h6 := amgm (x := BB p.E φ (ml w f)) (a := p.γ * nn f f * 9 / 10) (b := 10 / 9 * p.d₃) (by positivity) (by positivity)
    (by grw [H.r3 _ tg, h5]; /-> ⊢ p.γ * p.d₃ * nn f f ≤ p.γ * nn f f * 9 / 10 * (10 / 9 * p.d₃) -/ linarith only)
  --> h6 : |BB p.E φ (ml w f)| ≤ (p.γ * nn f f * 9 / 10 + 10 / 9 * p.d₃) / 2
  have e3 : (E0 - p.E) ^ 2 ≤ p.γ ^ 2 * p.d / 100 := by rw [← sq_abs]; grw [H.e0]; /-> ⊢ p.e ^ 2 ≤ p.γ ^ 2 * p.d / 100 -/ linarith only [o.e2]
  have h7 := amgm (x := (E0 - p.E) * nn (ml w φ) f) (a := p.γ * nn f f / 10) (b := p.γ * p.d * p.Mr / 10)
    (by positivity) (by positivity) (by rw [mul_pow]; grw [e3, nn_cs twφ tf, M]; /-> ⊢ p.γ ^ 2 * p.d / 100 * (p.Mr * nn f f) ≤ p.γ * nn f f / 10 * (p.γ * p.d * p.Mr / 10) -/ linarith only)
  --> h7 : |(E0 - p.E) * nn (ml w φ) f| ≤ (p.γ * nn f f / 10 + p.γ * p.d * p.Mr / 10) / 2
  have h8 := H.Q_perp (H.tperp tf) (H.orth tf)
  --> h8 : 0.99 * p.γ * nn (perp φ f) (perp φ f) ≤ BB E0 (perp φ f) (perp φ f)
  rw [show nn (perp φ f) (perp φ f) = nn f f - nn φ f ^ 2 by linarith only [H.pyth tf]] at h8
  --> h8 : 0.99 * p.γ * (nn f f - nn φ f ^ 2) ≤ BB E0 (perp φ f) (perp φ f)
  have h9 := Q_nonneg _ (tf.cmb H.tφ 1 (10 * nn φ f))
  --> h9 : 0 ≤ BB E0 (cmb 1 f (10 * nn φ f) φ) (cmb 1 f (10 * nn φ f) φ)
  rw [perp] at h8; rw [(BBB _).quad tf H.tφ] at h8 h9
  --> h8 : 0.99 * p.γ * (nn f f - nn φ f ^ 2) ≤ 1 ^ 2 * BB E0 f f + 2 * 1 * -nn φ f * BB E0 f φ + (-nn φ f) ^ 2 * BB E0 φ φ
  --> h9 : 0 ≤ 1 ^ 2 * BB E0 f f + 2 * 1 * (10 * nn φ f) * BB E0 f φ + (10 * nn φ f) ^ 2 * BB E0 φ φ
  have Qφ : BB E0 φ φ ≤ p.γ / 200 := by
    rw [BB_shift p.E, H.n]; /-> ⊢ BB p.E φ φ - (E0 - p.E) * 1 ≤ p.γ / 200 -/ linarith only [abs_le.1 H.e0, abs_le.1 H.b, o.e, o.e1, H.small]
  refine le_of_mul_le_mul_left ?_ γ
  --> ⊢ p.γ * nn f f ≤ p.γ * p.nw
  linarith only [h1, h2, h3, h8, h9, mul_le_mul_of_nonneg_left h4 γ.le, mul_le_mul_of_nonneg_left Qφ (sq_nonneg (nn φ f)),
    abs_le.1 (abs_mul_le a h6), abs_le.1 (abs_mul_le a h7), abs_le.1 (abs_mul_le a q2), abs_le.1 q1, d, o.nw, d0, d3,
    show 0 ≤ p.γ * p.d * p.Mr by positivity]

lemma upper {U : ℝ} (hU : p.W + p.err + p.nw + p.d < U) : Upper6 U := by
  intro ε hε
  --> ε : ℝ;  hε : 0 < ε  ⊢ ∃ f, Tst f ∧ nn f f = 1 ∧ BB E0 f f ≤ ε ∧ ip (ss 0) f f < U
  set U0 := p.W + p.err + p.nw + p.d with hU0
  obtain ⟨R, hR⟩ := H.tφ.2.isCompact.bddAbove_image (f := fun x => rr η 0 x ^ 3) (by fun_prop)
  --> R : ℝ;  hR : R ∈ upperBounds ((fun x => rr η 0 x ^ 3) '' tsupport φ)
  have ev {f g : ℝ → ℝ} (hf : Continuous f) (hg : Continuous g) (h : f 0 < g 0) : ∀ᶠ l in 𝓝[>] 0, f l < g l :=
    (hf.continuousAt.eventually_lt hg.continuousAt h).filter_mono nhdsWithin_le_nhds
  obtain ⟨l, (l0 : 0 < l), l1, l2, l3, l4⟩ := (eventually_mem_nhdsWithin.and <|
    (ev (f := fun l => 2 * l * R) (g := fun _ => 1) (by fun_prop) (by fun_prop) (by simp)).and <|
    (ev (f := fun _ => 0) (g := fun l => 1 - l * (1 + U0)) (by fun_prop) (by fun_prop) (by simp)).and <|
    (ev (f := fun l => l + 23 * l ^ 2) (g := fun l => ε * (1 - l * (1 + U0))) (by fun_prop) (by fun_prop) (by simpa)).and <|
    ev (f := fun _ => U0) (g := fun l => U * (1 - l * (1 + U0))) (by fun_prop) (by fun_prop) (by simpa)).exists
  --> l : ℝ;  l0 : 0 < l;  l1 : 2 * l * R < 1;  l2 : 0 < 1 - l * (1 + U0)
  --> l3 : l + 23 * l ^ 2 < ε * (1 - l * (1 + U0));  l4 : U0 < U * (1 - l * (1 + U0))
  have r0 := rr_pos H.η0 0; have sr := rr_sm H.η0 0
  --> r0 : ∀ (x : X), 0 < rr η 0 x;  sr : ContDiff ℝ (↑⊤) (rr η 0)
  have den (x) : 1 ≤ 1 + l * rr η 0 x := by nlinarith only [l0, r0 x]
  set ζ : X → ℝ := fun x => (1 + l * rr η 0 x)⁻¹
  set w : X → ℝ := fun x => rr η 0 x * ζ x
  have sζ : Sm ζ := ContDiff.inv (by fun_prop) fun x => by linarith [den x]
  have sw : Sm w := sr.mul sζ
  have z0 (x) : 0 < ζ x := inv_pos.2 (by linarith [den x])
  have z2 (x) : ζ x ^ 2 ≤ 1 := pow_le_one₀ (z0 x).le (inv_le_one_of_one_le₀ (den x))
  have zw (x) : ζ x = 1 - l * w x := by have := r0 x; simp only [w, ζ]; field_simp; /-> this : 0 < rr η 0 x  ⊢ 1 = 1 + l * rr η 0 x - l * rr η 0 x -/ ring
  have gζ (h x) : Gam ζ h x = -l * ζ x ^ 2 * Gam (rr η 0) h x :=
    Gam_comp (p := fun s => (1 + l * s)⁻¹) (p' := fun s => -l * (1 + l * s)⁻¹ ^ 2) sr fun x =>
      ((((hasDerivAt_id' _).const_mul l).const_add 1).fun_inv (by linarith [den x])).congr_deriv (by simp [div_eq_mul_inv])
  have gw (h x) : Gam w h x = ζ x ^ 2 * Gam (rr η 0) h x := by
    rw [Gam_mul sr sζ, gζ]; /-> ⊢ rr η 0 x * (-l * ζ x ^ 2 * Gam (rr η 0) h x) + ζ x * Gam (rr η 0) h x = ζ x ^ 2 * Gam (rr η 0) h x -/ linear_combination (-ζ x * Gam (rr η 0) h x) * zw x
  have g0 (x) : ζ x ^ 2 * (ζ x ^ 2 * Gam (rr η 0) (rr η 0) x) ≤ 23 := by
    have := Gam_nonneg (rr η 0) x
    --> this : 0 ≤ Gam (rr η 0) (rr η 0) x
    grw [z2 x, z2 x, Gam_rr_self H.η0]; simp only [Matrix.cons_val_zero]
    --> ⊢ 1 * (1 * (20.72 * (1 + wc) * (1 - η / rr η 0 x ^ 2))) ≤ 23
    nlinarith only [wc_pos, wc_le, show 0 ≤ η / rr η 0 x ^ 2 by have := H.η0; /-> this : 0 < η -/ positivity]
  have Gw (x) : Gam w w x ≤ 23 := by rw [gw, Gam_comm, gw]; /-> ⊢ ζ x ^ 2 * (ζ x ^ 2 * Gam (rr η 0) (rr η 0) x) ≤ 23 -/ exact g0 x
  have Gζ (x) : Gam ζ ζ x ≤ 23 * l ^ 2 := by
    rw [gζ, Gam_comm, gζ]; /-> ⊢ -l * ζ x ^ 2 * (-l * ζ x ^ 2 * Gam (rr η 0) (rr η 0) x) ≤ 23 * l ^ 2 -/ linarith only [mul_le_mul_of_nonneg_left (g0 x) (sq_nonneg l)]
  have w0 (x) : 0 < w x := mul_pos (r0 x) (z0 x)
  have w1 (x) : w x ^ 2 ≤ (1 / l) ^ 2 :=
    pow_le_pow_left₀ (w0 x).le ((le_div_iff₀ l0).2 (by linarith only [zw x, z0 x])) 2
  have w4 (x) : w x ≤ rr η 0 x := mul_le_of_le_one_right (r0 x).le (inv_le_one_of_one_le₀ (den x))
  have w3 (x) : w x ^ 2 ≤ rr η 0 x ^ 2 := pow_le_pow_left₀ (w0 x).le (w4 x) 2
  obtain ⟨ψ, t, n, ⟨⟨⟨-, d⟩, v⟩, ag⟩, q⟩ :=
    (((H.near_delta.and H.near_value).and (H.agmon sw w1 Gw w3)).and (near_mul l0 sζ z2 Gζ)).ex H.tφ H.n
  --> ψ : X → ℝ;  t : Tst ψ;  n : nn ψ ψ = 1;  q : |BB E0 ψ (ml ζ (ml ζ ψ))| ≤ l
  --> ag : nn (ml w (perp φ ψ)) (ml w (perp φ ψ)) ≤ p.nw
  --> v : |R2 η ψ ψ - R2 η (perp φ ψ) (perp φ ψ) - p.W| ≤ p.err;  d : nn (perp φ ψ) (perp φ ψ) ≤ p.d
  have tδ := H.tperp t; have cw := sw.continuous; have cζ := sζ.continuous; have tf := t.ml sζ
  --> tδ : Tst (perp φ ψ);  cw : Continuous w;  cζ : Continuous ζ;  tf : Tst (ml ζ ψ)
  have h1 : ip (fun x => w x ^ 2) ψ ψ ≤ U0 := by
    have : ip (fun x => 1 * w x ^ 2 + -1 * rr η 0 x ^ 2) ψ ψ ≤
        ip (fun x => 1 * (1 * w x ^ 2 + -1 * rr η 0 x ^ 2) + 1 * 1) (perp φ ψ) (perp φ ψ) := by
      refine ip_le (by fun_prop) (by fun_prop) t tδ fun x => ?_
      --> x : X  ⊢ (1 * w x ^ 2 + -1 * rr η 0 x ^ 2) * (ψ x * ψ x) ≤ (… + 1 * 1) * (perp φ ψ x * perp φ ψ x)
      by_cases hx : φ x = 0
      --> hx : φ x = 0
      · simp only [perp, cmb, hx]; /-> ⊢ … ≤ … * ((1 * ψ x + -nn φ ψ * 0) * (1 * ψ x + -nn φ ψ * 0)) -/ linarith only [mul_self_nonneg (ψ x)]
      --> hx : ¬φ x = 0
      have a1 : rr η 0 x ^ 3 ≤ R := hR ⟨x, subset_tsupport _ hx, rfl⟩
      have a2 : rr η 0 x ^ 2 - w x ^ 2 = l * rr η 0 x * w x * (rr η 0 x + w x) := by
        have : w x = rr η 0 x * (1 - l * w x) := by rw [← zw]
        linear_combination (-(rr η 0 x + w x)) * this
      have a3 : rr η 0 x ^ 2 - w x ^ 2 ≤ 1 := by
        have := r0 x; have := w0 x
        --> this✝ : 0 < rr η 0 x;  this : 0 < w x
        grw [a2, w4 x, w4 x]; /-> ⊢ l * rr η 0 x * rr η 0 x * (rr η 0 x + rr η 0 x) ≤ 1 -/ nlinarith only [a1, l0, l1]
      nlinarith only [a3, w3 x, mul_self_nonneg (ψ x), mul_self_nonneg (perp φ ψ x)]
    rw [ip_cmb (by fun_prop) (by fun_prop) t t, ip_cmb (by fun_prop) (by fun_prop) tδ tδ,
      ip_cmb (by fun_prop) (by fun_prop) tδ tδ] at this
    --> this : 1 * ip (fun x => w x ^ 2) ψ ψ + -1 * ip (fun x => rr η 0 x ^ 2) ψ ψ ≤ 1 * (1 * ip (fun x => w x ^ 2) (perp φ ψ) (perp φ ψ) + -1 * ip (fun x => rr η 0 x ^ 2) (perp φ ψ) (perp φ ψ)) + 1 * ip (fun x => 1) (perp φ ψ) (perp φ ψ)
    have e : nn (ml w (perp φ ψ)) (ml w (perp φ ψ)) = ip (fun x => w x ^ 2) (perp φ ψ) (perp φ ψ) := by ipc
    rw [e] at ag; rw [nn] at d; rw [R2, abs_le] at v
    --> ag : ip (fun x => w x ^ 2) (perp φ ψ) (perp φ ψ) ≤ p.nw
    --> v : -p.err ≤ ip (fun x => rr η 0 x ^ 2) ψ ψ - ip (fun x => rr η 0 x ^ 2) (perp φ ψ) (perp φ ψ) - p.W ∧ ip (fun x => rr η 0 x ^ 2) ψ ψ - ip (fun x => rr η 0 x ^ 2) (perp φ ψ) (perp φ ψ) - p.W ≤ p.err
    --> d : ip (fun x => 1) (perp φ ψ) (perp φ ψ) ≤ p.d
    linarith only [this, ag, d, v, hU0]
  have h2 : 1 - l * (1 + U0) ≤ nn (ml ζ ψ) (ml ζ ψ) := by
    have : ip (fun x => (1 - l) * 1 + -l * w x ^ 2) ψ ψ ≤ nn (ml ζ ψ) (ml ζ ψ) := by
      refine ip_le (by fun_prop) (by fun_prop) t tf fun x => ?_
      --> x : X  ⊢ ((1 - l) * 1 + -l * w x ^ 2) * (ψ x * ψ x) ≤ 1 * (ml ζ ψ x * ml ζ ψ x)
      simp only [ml]; rw [zw x]
      --> ⊢ ((1 - l) * 1 + -l * w x ^ 2) * (ψ x * ψ x) ≤ 1 * ((1 - l * w x) * ψ x * ((1 - l * w x) * ψ x))
      linarith only [show 0 ≤ (l * (w x - 1) ^ 2 + (l * w x) ^ 2) * ψ x ^ 2 by positivity]
    rw [ip_cmb (by fun_prop) (by fun_prop) t t, ← nn, n] at this
    --> this : (1 - l) * 1 + -l * ip (fun x => w x ^ 2) ψ ψ ≤ nn (ml ζ ψ) (ml ζ ψ)
    nlinarith only [this, h1, l0]
  have h3 : ip (ss 0) (ml ζ ψ) (ml ζ ψ) ≤ ip (fun x => w x ^ 2) ψ ψ := by
    refine ip_le (ss_sm 0).continuous (by fun_prop) tf t fun x => ?_
    --> x : X  ⊢ ss 0 x * (ml ζ ψ x * ml ζ ψ x) ≤ w x ^ 2 * (ψ x * ψ x)
    simp only [ml, w, ss_eq H.η0]; /-> ⊢ (rr η 0 x ^ 2 - η) * (ζ x * ψ x * (ζ x * ψ x)) ≤ (rr η 0 x * ζ x) ^ 2 * (ψ x * ψ x) -/ linarith only [mul_nonneg H.η0.le (sq_nonneg (ζ x * ψ x))]
  have h4 := BB_ims E0 t sζ Gζ; rw [n] at h4
  --> h4 : BB E0 (ml ζ ψ) (ml ζ ψ) ≤ BB E0 ψ (ml ζ (ml ζ ψ)) + 23 * l ^ 2 * 1
  have pos := l2.trans_le h2
  --> pos : 0 < nn (ml ζ ψ) (ml ζ ψ)
  obtain ⟨g, tg, ng, hg⟩ := normalise tf pos
  --> g : X → ℝ;  tg : Tst g;  ng : nn g g = 1
  --> hg : ∀ (B : (X → ℝ) → (X → ℝ) → ℝ), SymB B → B g g = B (ml ζ ψ) (ml ζ ψ) / nn (ml ζ ψ) (ml ζ ψ)
  refine ⟨g, tg, ng, ?_, ?_⟩
  --> ⊢ BB E0 g g ≤ ε
  · rw [hg _ (BBB _), div_le_iff₀ pos]; /-> ⊢ BB E0 (ml ζ ψ) (ml ζ ψ) ≤ ε * nn (ml ζ ψ) (ml ζ ψ) -/ nlinarith only [h4, abs_le.1 q, l3, h2, hε]
  --> ⊢ ip (ss 0) g g < U
  · have : 0 < U := by linarith only [hU, h1, ip_nonneg (fun x => sq_nonneg (w x)) ψ]
    rw [hg _ (ipB (ss_sm 0).continuous), div_lt_iff₀ pos]; /-> ⊢ ip (ss 0) (ml ζ ψ) (ml ζ ψ) < U * nn (ml ζ ψ) (ml ζ ψ) -/ nlinarith only [this, h3, h1, l4, h2]
end Trial

/-! ## Separating the centre of mass -/

lemma cm_pos : 0 < coreMass := by norm_num [coreMass]
def mu : ℝ := 1 / (coreMass + 2)
def emb : (Space × X) ≃L[ℝ] (Fin 3 → Space) := LinearEquiv.toContinuousLinearEquiv
  { toFun := fun p => ![p.1 - mu • (p.2.1 + p.2.2), p.1 - mu • (p.2.1 + p.2.2) + p.2.1, p.1 - mu • (p.2.1 + p.2.2) + p.2.2]
    invFun := fun x => (x 0 + mu • (x 1 - x 0 + (x 2 - x 0)), x 1 - x 0, x 2 - x 0)
    map_add' := fun p q => by funext i; /-> i : Fin (Nat.succ 2)  ⊢ ![(p + q).1 - mu • ((p + q).2.1 + (p + q).2.2), (p + q).1 - mu • ((p + q).2.1 + (p + q).2.2) + (p + q).2.1, (p + q).1 - mu • ((p + q).2.1 + (p + q).2.2) + (p + q).2.2] i = (![p.1 - mu • (p.2.1 + p.2.2), p.1 - mu • (p.2.1 + p.2.2) + p.2.1, p.1 - mu • (p.2.1 + p.2.2) + p.2.2] + ![q.1 - mu • (q.2.1 + q.2.2), q.1 - mu • (q.2.1 + q.2.2) + q.2.1, q.1 - mu • (q.2.1 + q.2.2) + q.2.2]) i -/ fin_cases i <;> simp <;> module
    map_smul' := fun c p => by funext i; /-> i : Fin (Nat.succ 2)  ⊢ ![(c • p).1 - mu • ((c • p).2.1 + (c • p).2.2), (c • p).1 - mu • ((c • p).2.1 + (c • p).2.2) + (c • p).2.1, (c • p).1 - mu • ((c • p).2.1 + (c • p).2.2) + (c • p).2.2] i = ((RingHom.id ℝ) c • ![p.1 - mu • (p.2.1 + p.2.2), p.1 - mu • (p.2.1 + p.2.2) + p.2.1, p.1 - mu • (p.2.1 + p.2.2) + p.2.2]) i -/ fin_cases i <;> simp <;> module
    left_inv := fun p => by simp
    right_inv := fun x => by funext i; fin_cases i <;> simp }
lemma emb_apply (p) : emb p =
    ![p.1 - mu • (p.2.1 + p.2.2), p.1 - mu • (p.2.1 + p.2.2) + p.2.1, p.1 - mu • (p.2.1 + p.2.2) + p.2.2] := rfl
instance : (volume : Measure (Space × X)).IsAddHaarMeasure := Measure.prod.instIsAddHaarMeasure _ _

lemma emb_int : ∃ κ : ℝ, 0 < κ ∧ ∀ F : (Fin 3 → Space) → ℝ, ∫ x, F x = κ * ∫ p, F (emb p) := by
  have : (Measure.map emb volume).IsAddHaarMeasure := emb.isAddHaarMeasure_map _
  refine ⟨Measure.addHaarScalarFactor volume (Measure.map emb volume),
    by exact_mod_cast Measure.addHaarScalarFactor_pos_of_isAddHaarMeasure _ _, fun F => ?_⟩
  --> F : (Fin 3 → Space) → ℝ
  --> ⊢ ∫ (x : Fin 3 → Space), F x = ↑(volume.addHaarScalarFactor (Measure.map (⇑emb) volume)) * ∫ (p : Space × X), F (emb p)
  conv_lhs => rw [Measure.isAddLeftInvariant_eq_smul (volume : Measure (Fin 3 → Space)) (Measure.map emb volume)]
  --> ⊢ ∫ (x : Fin 3 → Space), F x ∂volume.addHaarScalarFactor (Measure.map (⇑emb) volume) • Measure.map (⇑emb) volume = …
  rw [integral_smul_nnreal_measure, NNReal.smul_def, smul_eq_mul]; congr 1
  --> ⊢ ∫ (x : Fin 3 → Space), F x ∂Measure.map (⇑emb) volume = ∫ (p : Space × X), F (emb p)
  exact emb.toHomeomorph.measurableEmbedding.integral_map F

def CM (g : Space → ℝ) (c : Space) : ℝ := 20.72 * mu * ∑ k, fderiv ℝ g c (ek k) ^ 2
lemma CM_nonneg (g c) : 0 ≤ CM g c := by have := cm_pos; unfold CM mu; /-> this : 0 < coreMass  ⊢ 0 ≤ 20.72 * (1 / (coreMass + 2)) * ∑ k, (fderiv ℝ g c) (ek k) ^ 2 -/ positivity
def dens (ψ : (Fin 3 → Space) → ℝ) (x : Fin 3 → Space) : ℝ :=
  41.44 * kinetic ![coreMass, 1, 1] ψ x + potential x * ψ x ^ 2
def quant (ψ : (Fin 3 → Space) → ℝ) : ℝ := ∫ x : Fin 3 → Space, ‖x 1 - x 0‖ ^ 2 * ψ x ^ 2
lemma emb_ss (p) : ‖emb p 1 - emb p 0‖ ^ 2 = ss 0 p.2 := by simp [emb_apply, ss0]

lemma dens_emb {ψ : (Fin 3 → Space) → ℝ} (hψ : Sm ψ) (c y) : dens ψ (emb (c, y)) =
    CM (fun c => ψ (emb (c, y))) c + (Gam (fun y => ψ (emb (c, y))) (fun y => ψ (emb (c, y))) y +
      V y * (ψ (emb (c, y)) * ψ (emb (c, y)))) := by
  have h := ((hψ.differentiable (by simp)) (emb (c, y))).hasFDerivAt.comp (c, y) emb.hasFDerivAt
  --> h : HasFDerivAt (ψ ∘ ⇑emb) (fderiv ℝ ψ (emb (c, y)) ∘SL ↑emb) (c, y)
  have h1 : HasFDerivAt (fun c => ψ (emb (c, y))) _ c := h.comp (f := fun c => (c, y)) c (hasFDerivAt_prodMk_left (𝕜 := ℝ) c y)
  --> h1 : HasFDerivAt (fun c => ψ (emb (c, y))) ((fderiv ℝ ψ (emb (c, y)) ∘SL ↑emb) ∘SL ContinuousLinearMap.inl ℝ Space X) c
  have h2 : HasFDerivAt (fun y => ψ (emb (c, y))) _ y := h.comp y (hasFDerivAt_prodMk_right (𝕜 := ℝ) c y)
  --> h2 : HasFDerivAt (fun y => ψ (emb (c, y))) ((fderiv ℝ ψ (emb (c, y)) ∘SL ↑emb) ∘SL ContinuousLinearMap.inr ℝ Space X) y
  have hV : potential (emb (c, y)) = V y := by simp [potential, V, Vr, emb_apply]
  have e (a b c : ℝ) (k) : emb (a • ek k, b • ek k, c • ek k) =
      (a - mu * (b + c)) • (Pi.single 0 (ek k) : Fin 3 → Space) + (a - mu * (b + c) + b) • (Pi.single 1 (ek k) : Fin 3 → Space) +
      (a - mu * (b + c) + c) • (Pi.single 2 (ek k) : Fin 3 → Space) := by
    funext i; /-> i : Fin 3  ⊢ emb (a • ek k, b • ek k, c • ek k) i = (… + …) i -/ fin_cases i <;> simp [emb_apply] <;> module
  have e' (k) : ((ek k, 0) : Space × X) = ((1 : ℝ) • ek k, (0 : ℝ) • ek k, (0 : ℝ) • ek k) := by simp; /-> ⊢ 0 = (0, 0) -/ rfl
  rw [dens, hV, ← add_assoc, sq]; congr 1
  --> ⊢ 41.44 * kinetic ![coreMass, 1, 1] ψ (emb (c, y)) = CM (fun c => ψ (emb (c, y))) c + …
  simp only [kinetic, CM, Gam, pd, h1.fderiv, h2.fderiv, ContinuousLinearMap.comp_apply, ContinuousLinearMap.inl_apply,
    ContinuousLinearMap.inr_apply, ContinuousLinearEquiv.coe_coe, e', Fintype.sum_prod_type_right, dir]
  --> ⊢ 41.44 * ∑ i, ∑ k, (fderiv ℝ ψ (emb (c, y))) (Pi.single i (EuclideanSpace.single k 1)) ^ 2 / (2 * ![coreMass, 1, 1] i) = 20.72 * mu * ∑ x, (fderiv ℝ ψ (emb (c, y))) (emb (1 • ek x, 0 • ek x, 0 • ek x)) ^ 2 + ∑ x, ∑ x_1, wt (x_1, x) * ((fderiv ℝ ψ (emb (c, y))) (emb (0, ![-1, 1, 0] x_1 • ek x, ![-1, 0, 1] x_1 • ek x)) * (fderiv ℝ ψ (emb (c, y))) (emb (0, ![-1, 1, 0] x_1 • ek x, ![-1, 0, 1] x_1 • ek x)))
  rw [Finset.sum_comm, Finset.mul_sum, Finset.mul_sum, ← Finset.sum_add_distrib]
  --> ⊢ ∑ i, 41.44 * ∑ x, (fderiv ℝ ψ (emb (c, y))) (Pi.single x (EuclideanSpace.single i 1)) ^ 2 / (2 * ![coreMass, 1, 1] x) = ∑ x, (20.72 * mu * … + …)
  refine Finset.sum_congr rfl fun k _ => ?_
  --> k : Fin 3;  x✝ : k ∈ Finset.univ
  --> ⊢ 41.44 * ∑ x, (fderiv ℝ ψ (emb (c, y))) (Pi.single x (EuclideanSpace.single k 1)) ^ 2 / (2 * ![coreMass, 1, 1] x) = 20.72 * mu * (fderiv ℝ ψ (emb (c, y))) (emb (1 • ek k, 0 • ek k, 0 • ek k)) ^ 2 + ∑ x, wt (x, k) * ((fderiv ℝ ψ (emb (c, y))) (emb (0, ![-1, 1, 0] x • ek k, ![-1, 0, 1] x • ek k)) * (fderiv ℝ ψ (emb (c, y))) (emb (0, ![-1, 1, 0] x • ek k, ![-1, 0, 1] x • ek k)))
  rw [← zero_smul ℝ (ek k), ← ek]
  --> ⊢ 41.44 * ∑ x, (fderiv ℝ ψ (emb (c, y))) (Pi.single x (ek k)) ^ 2 / (2 * ![coreMass, 1, 1] x) = … + ∑ x, wt (x, k) * ((fderiv ℝ ψ (emb (c, y))) (emb (0 • ek k, ![-1, 1, 0] x • ek k, ![-1, 0, 1] x • ek k)) * (fderiv ℝ ψ (emb (c, y))) (emb (0 • ek k, ![-1, 1, 0] x • ek k, ![-1, 0, 1] x • ek k)))
  simp only [e, map_add, map_smul, Fin.sum_univ_three]
  have := cm_pos
  --> this : 0 < coreMass  ⊢ (long)
  simp [wt, wc, mu]; field_simp; ring

lemma BB0 {f} (hf : Tst f) : Integrable (fun y => Gam f f y + V y * (f y * f y)) ∧
    ∫ y, Gam f f y + V y * (f y * f y) = BB 0 f f :=
  ⟨(Gam_int hf.1 hf.1 hf.2).add (ip_int V_cont hf hf), by
    --> ⊢ ∫ (y : X), Gam f f y + V y * (f y * f y) = BB 0 f f
    rw [integral_add (Gam_int hf.1 hf.1 hf.2) (ip_int V_cont hf hf)]; /-> ⊢ (∫ (a : X), Gam f f a) + ∫ (a : X), V a * (f a * f a) = BB 0 f f -/ simp [BB, TT, ip]⟩

lemma lift_ineq {a b c : ℝ} (ha : 0 ≤ a) (h : ∀ f, Tst f → 0 ≤ a * BB 0 f f + (b * ip (ss 0) f f + c * nn f f))
    {ψ} (hψ : IsState ψ) : 0 ≤ a * energy ψ + (b * quant ψ + c) := by
  obtain ⟨s, cs, n⟩ := hψ
  --> s : ContDiff ℝ (↑⊤) ψ;  cs : HasCompactSupport ψ;  n : ∫ (x : Fin 3 → Space), ψ x ^ 2 = 1
  obtain ⟨κ, κ0, hκ⟩ := emb_int
  --> κ : ℝ;  κ0 : 0 < κ
  --> hκ : ∀ (F : (Fin 3 → Space) → ℝ), ∫ (x : Fin 3 → Space), F x = κ * ∫ (p : Space × X), F (emb p)
  have c0 := s.continuous; have c1 := s.continuous_fderiv (by simp)
  --> c0 : Continuous ψ;  c1 : Continuous (fderiv ℝ ψ)
  have I {F : (Fin 3 → Space) → ℝ} (hF : Continuous F) (z : ∀ x, ψ x = 0 → fderiv ℝ ψ x = 0 → F x = 0) : Integrable F :=
    hF.integrable_of_hasCompactSupport (cs.mono' fun x hx => by_contra fun h =>
      hx (z x (image_eq_zero_of_notMem_tsupport h) (fderiv_of_notMem_tsupport ℝ h)))
  have i1 : Integrable fun x => a * dens ψ x := I (by unfold dens kinetic potential; fun_prop) (by simp +contextual [dens, kinetic])
  have i2 : Integrable fun x : Fin 3 → Space => b * (‖x 1 - x 0‖ ^ 2 * ψ x ^ 2) := I (by fun_prop) (by simp +contextual)
  have i3 : Integrable fun x => c * ψ x ^ 2 := I (by fun_prop) (by simp +contextual)
  have : a * energy ψ + (b * quant ψ + c) = ∫ x, a * dens ψ x + (b * (‖x 1 - x 0‖ ^ 2 * ψ x ^ 2) + c * ψ x ^ 2) := by
    rw [integral_add i1 (i2.fun_add i3), integral_add i2 i3]; simp only [integral_const_mul, n, mul_one]; /-> ⊢ a * energy ψ + (b * quant ψ + c) = (a * ∫ (a : Fin 3 → Space), dens ψ a) + ((b * ∫ (a : Fin 3 → Space), ‖a 1 - a 0‖ ^ 2 * ψ a ^ 2) + c) -/ rfl
  rw [this, hκ]; refine mul_nonneg κ0.le ?_
  --> ⊢ 0 ≤ ∫ (p : Space × X), a * dens ψ (emb p) + (b * (‖emb p 1 - emb p 0‖ ^ 2 * ψ (emb p) ^ 2) + c * ψ (emb p) ^ 2)
  have key (F : Space × X → ℝ) (h : ∀ c, Integrable (fun y => F (c, y)) → 0 ≤ ∫ y, F (c, y)) : 0 ≤ ∫ p, F p := by
    by_cases hi : Integrable F
    --> hi : Integrable F volume
    · rw [Measure.volume_eq_prod, integral_prod _ hi]
      --> ⊢ 0 ≤ ∫ (x : Space) (y : X), F (x, y)
      exact integral_nonneg_of_ae (hi.prod_right_ae.mono h)
    --> hi : ¬Integrable F volume
    · rw [integral_undef hi]
  refine key _ fun z hz => ?_
  --> z : Space
  --> hz : Integrable (fun y => a * dens ψ (emb (z, y)) + (b * (‖emb (z, y) 1 - emb (z, y) 0‖ ^ 2 * ψ (emb (z, y)) ^ 2) + c * ψ (emb (z, y)) ^ 2)) volume
  --> ⊢ 0 ≤ ∫ (y : X), a * dens ψ (emb (z, y)) + (b * (‖emb (z, y) 1 - emb (z, y) 0‖ ^ 2 * ψ (emb (z, y)) ^ 2) + c * ψ (emb (z, y)) ^ 2)
  have t : Tst fun y => ψ (emb (z, y)) := ⟨s.comp (emb.contDiff.comp (by fun_prop)),
    (cs.comp_homeomorph emb.toHomeomorph).comp_isClosedEmbedding (g := Prod.mk z)
      (Isometry.isClosedEmbedding fun a b => by simp [Prod.edist_eq])⟩
  have j1 := (BB0 t).1.const_mul a
  --> j1 : Integrable (fun x => a * (Gam (fun y => ψ (emb (z, y))) (fun y => ψ (emb (z, y))) x + V x * (ψ (emb (z, x)) * ψ (emb (z, x))))) volume
  have j2 := ip_int (m := fun x => b * ss 0 x + c * 1) (by have := (ss_sm 0).continuous; fun_prop) t t
  --> j2 : Integrable (fun x => (b * ss 0 x + c * 1) * (ψ (emb (z, x)) * ψ (emb (z, x)))) volume
  refine (h _ t).trans ?_
  --> ⊢ (a * BB 0 (fun y => ψ (emb (z, y))) fun y => ψ (emb (z, y))) + ((b * ip (ss 0) (fun y => ψ (emb (z, y))) fun y => ψ (emb (z, y))) + c * nn (fun y => ψ (emb (z, y))) fun y => ψ (emb (z, y))) ≤ …
  rw [nn, ← ip_cmb (ss_sm 0).continuous continuous_const t t, ← (BB0 t).2, ← integral_const_mul, ip, ← integral_add j1 j2]
  --> ⊢ ∫ (a_1 : X), a * (Gam (fun y => ψ (emb (z, y))) (fun y => ψ (emb (z, y))) a_1 + V a_1 * (ψ (emb (z, a_1)) * ψ (emb (z, a_1)))) + (b * ss 0 a_1 + c * 1) * (ψ (emb (z, a_1)) * ψ (emb (z, a_1))) ≤ …
  refine integral_mono (j1.add j2) hz fun y => ?_
  --> y : X
  --> ⊢ a * (Gam (fun y => ψ (emb (z, y))) (fun y => ψ (emb (z, y))) y + V y * (ψ (emb (z, y)) * ψ (emb (z, y)))) + (b * ss 0 y + c * 1) * (ψ (emb (z, y)) * ψ (emb (z, y))) ≤ …
  simp only [dens_emb s, emb_ss]
  --> ⊢ … ≤ a * (CM (fun c => ψ (emb (c, y))) z + (Gam (fun y => ψ (emb (z, y))) (fun y => ψ (emb (z, y))) y + V y * (ψ (emb (z, y)) * ψ (emb (z, y))))) + (b * (ss 0 y * ψ (emb (z, y)) ^ 2) + c * ψ (emb (z, y)) ^ 2)
  linarith [mul_nonneg ha (CM_nonneg (fun c => ψ (emb (c, y))) z)]

lemma wide {ε N : ℝ} (hε : 0 < ε) (hN : 0 < N) :
    ∃ g : Space → ℝ, Sm g ∧ HasCompactSupport g ∧ ∫ c, g c ^ 2 = N ∧ ∫ c, CM g c ≤ ε * N := by
  let b : ContDiffBump (0 : Space) := ⟨1, 2, one_pos, one_lt_two⟩
  have sb : Sm b := b.contDiff
  have pos : 0 < ∫ c, b c ^ 2 := Continuous.integral_pos_of_hasCompactSupport_nonneg_nonzero (x := 0) (b.continuous.pow 2)
    (b.hasCompactSupport.comp_left (g := fun t => t ^ 2) (by simp)) (fun _ => sq_nonneg _)
    (by simp [b.one_of_mem_closedBall (Metric.mem_closedBall_self b.rIn_pos.le)])
  obtain ⟨l, (l0 : 0 < l), hl⟩ := (eventually_mem_nhdsWithin.and <| (ContinuousAt.eventually_lt (x₀ := (0 : ℝ))
    (f := fun l => l ^ 2 * ∫ c, CM b c) (g := fun _ => ε * ∫ c, b c ^ 2) (by fun_prop) (by fun_prop)
    (by simpa using mul_pos hε pos)).filter_mono (nhdsWithin_le_nhds (s := Ioi 0))).exists
  --> l : ℝ;  l0 : 0 < l;  hl : l ^ 2 * ∫ (c : Space), CM (↑b) c < ε * ∫ (c : Space), ↑b c ^ 2
  obtain ⟨s, hs⟩ : ∃ s : ℝ, s ^ 2 = N * l ^ 3 / ∫ c, b c ^ 2 := ⟨_, sq_sqrt (by positivity)⟩
  have sc (F : Space → ℝ) : ∫ c, F (l • c) = (l ^ 3)⁻¹ * ∫ c, F c := by
    rw [Measure.integral_comp_smul]; /-> ⊢ |(l ^ Module.finrank ℝ Space)⁻¹| • ∫ (x : Space), F x = (l ^ 3)⁻¹ * ∫ (c : Space), F c -/ simp [abs_of_pos l0]
  refine ⟨fun c => s * b (l • c), by fun_prop, (b.hasCompactSupport.comp_smul l0.ne').mul_left (f := fun _ => s), ?_, ?_⟩
  --> ⊢ ∫ (c : Space), (fun c => s * ↑b (l • c)) c ^ 2 = N
  · simp only [mul_pow, integral_const_mul]; rw [sc (fun c => b c ^ 2), hs]; /-> ⊢ (N * l ^ 3 / ∫ (c : Space), ↑b c ^ 2) * ((l ^ 3)⁻¹ * ∫ (c : Space), ↑b c ^ 2) = N -/ field_simp
  --> ⊢ ∫ (c : Space), CM (fun c => s * ↑b (l • c)) c ≤ ε * N
  · have e (c) : CM (fun c => s * b (l • c)) c = s ^ 2 * l ^ 2 * CM b (l • c) := by
      have : HasFDerivAt (fun c => s * b (l • c)) _ c :=
        (((sb.differentiable (by simp)) (l • c)).hasFDerivAt.comp c ((hasFDerivAt_id (𝕜 := ℝ) c).const_smul l)).const_mul s
      --> this : HasFDerivAt (fun c => s * ↑b (l • c)) (s • fderiv ℝ (↑b) (l • c) ∘SL (l • ContinuousLinearMap.id ℝ Space)) c
      simp [CM, this.fderiv, Fin.sum_univ_three]; /-> ⊢ 20.72 * mu * ((s * (l * (fderiv ℝ (↑b) (l • c)) (ek 0))) ^ 2 + (s * (l * (fderiv ℝ (↑b) (l • c)) (ek 1))) ^ 2 + (s * (l * (fderiv ℝ (↑b) (l • c)) (ek 2))) ^ 2) = s ^ 2 * l ^ 2 * (20.72 * mu * ((fderiv ℝ (↑b) (l • c)) (ek 0) ^ 2 + (fderiv ℝ (↑b) (l • c)) (ek 1) ^ 2 + (fderiv ℝ (↑b) (l • c)) (ek 2) ^ 2)) -/ ring
    simp only [e, integral_const_mul]; rw [sc (CM b), hs]; field_simp; /-> ⊢ l ^ 2 * ∫ (c : Space), CM (↑b) c ≤ (∫ (c : Space), ↑b c ^ 2) * ε -/ linarith

lemma lift_state {f} (hf : Tst f) (n : nn f f = 1) {ε : ℝ} (hε : 0 < ε) :
    ∃ ψ, IsState ψ ∧ energy ψ ≤ E0 + BB E0 f f + ε ∧ quant ψ = ip (ss 0) f f := by
  obtain ⟨κ, κ0, hκ⟩ := emb_int
  --> κ : ℝ;  κ0 : 0 < κ
  --> hκ : ∀ (F : (Fin 3 → Space) → ℝ), ∫ (x : Fin 3 → Space), F x = κ * ∫ (p : Space × X), F (emb p)
  obtain ⟨g, sg, cg, ng, eg⟩ := wide hε (inv_pos.2 κ0)
  --> g : Space → ℝ;  sg : ContDiff ℝ (↑⊤) g;  cg : HasCompactSupport g;  ng : ∫ (c : Space), g c ^ 2 = κ⁻¹
  --> eg : ∫ (c : Space), CM g c ≤ ε * κ⁻¹
  set ψ := fun x => g (emb.symm x).1 * f (emb.symm x).2
  have v (p) : ψ (emb p) = g p.1 * f p.2 := by simp [ψ]
  have s : Sm ψ := (sg.comp emb.symm.contDiff.fst).mul (hf.1.comp emb.symm.contDiff.snd)
  have cs : HasCompactSupport fun p : Space × X => g p.1 * f p.2 :=
    .of_support_subset_isCompact (cg.isCompact.prod hf.2.isCompact) fun p hp =>
      ⟨subset_tsupport _ (left_ne_zero_of_mul hp), subset_tsupport _ (right_ne_zero_of_mul hp)⟩
  have P (G : X → ℝ) : κ * ∫ p : Space × X, g p.1 ^ 2 * G p.2 = ∫ y, G y := by
    rw [Measure.volume_eq_prod, integral_prod_mul (fun c => g c ^ 2), ng]; /-> ⊢ κ * (κ⁻¹ * ∫ (y : X), G y) = ∫ (y : X), G y -/ field_simp
  refine ⟨ψ, ⟨s, cs.comp_homeomorph emb.symm.toHomeomorph, ?_⟩, ?_, ?_⟩
  --> ⊢ ∫ (x : Fin 3 → Space), ψ x ^ 2 = 1
  · rw [hκ, ← n, nn, ip, ← P]; congr 2; ext p; rw [v]; /-> p : Space × X  ⊢ (g p.1 * f p.2) ^ 2 = g p.1 ^ 2 * (1 * (f p.2 * f p.2)) -/ ring
  --> ⊢ energy ψ ≤ E0 + BB E0 f f + ε
  · have e (p : Space × X) : dens ψ (emb p) = CM g p.1 * (1 * (f p.2 * f p.2)) + g p.1 ^ 2 * (Gam f f p.2 + V p.2 * (f p.2 * f p.2)) := by
      rw [dens_emb s]; simp only [v]
      --> ⊢ CM (fun c => g c * f p.2) p.1 + (Gam (fun y => g p.1 * f y) (fun y => g p.1 * f y) p.2 + V p.2 * (g p.1 * f p.2 * (g p.1 * f p.2))) = …
      rw [Gam_smul _ hf.1, Gam_comm, Gam_smul _ hf.1]
      --> ⊢ CM (fun c => g c * f p.2) p.1 + (g p.1 * (g p.1 * Gam f f p.2) + …) = …
      simp [CM, fderiv_mul_const (sg.differentiable (by simp) _), Fin.sum_univ_three]; /-> ⊢ 20.72 * mu * ((f p.2 * (fderiv ℝ g p.1) (ek 0)) ^ 2 + (f p.2 * (fderiv ℝ g p.1) (ek 1)) ^ 2 + (f p.2 * (fderiv ℝ g p.1) (ek 2)) ^ 2) + … = 20.72 * mu * ((fderiv ℝ g p.1) (ek 0) ^ 2 + (fderiv ℝ g p.1) (ek 1) ^ 2 + (fderiv ℝ g p.1) (ek 2) ^ 2) * (f p.2 * f p.2) + … -/ ring
    have i1 : Integrable (CM g) := Continuous.integrable_of_hasCompactSupport
      (by have := sg.continuous_fderiv (by simp); unfold CM; fun_prop) ((cg.fderiv ℝ).mono fun x hx h => hx (by simp [CM, h]))
    have i2 : Integrable fun c => g c ^ 2 := .of_integral_ne_zero (by rw [ng]; /-> ⊢ κ⁻¹ ≠ 0 -/ positivity)
    change ∫ x, dens ψ x ≤ _
    --> ⊢ ∫ (x : Fin 3 → Space), dens ψ x ≤ E0 + BB E0 f f + ε
    rw [hκ]; simp only [e]
    --> ⊢ κ * ∫ (p : Space × X), CM g p.1 * (1 * (f p.2 * f p.2)) + g p.1 ^ 2 * (Gam f f p.2 + V p.2 * (f p.2 * f p.2)) ≤ E0 + BB E0 f f + ε
    rw [integral_add (by exact i1.mul_prod (ip_int continuous_const hf hf)) (by exact i2.mul_prod (BB0 hf).1), mul_add,
      P fun y => Gam f f y + V y * (f y * f y), (BB0 hf).2, Measure.volume_eq_prod,
      integral_prod_mul (CM g) fun y => 1 * (f y * f y), show ∫ y, 1 * (f y * f y) = 1 from n, BB_shift 0 E0, n]
    --> ⊢ κ * ((∫ (x : Space), CM g x ∂volume) * 1) + BB 0 f f ≤ E0 + (BB 0 f f - (E0 - 0) * 1) + ε
    rw [le_mul_inv_iff₀ κ0] at eg; /-> eg : (∫ (c : Space), CM g c) * κ ≤ ε -/ linarith
  --> ⊢ quant ψ = ip (ss 0) f f
  · rw [quant, hκ, ip, ← P]; congr 2; ext p; rw [v, emb_ss]; /-> p : Space × X  ⊢ ss 0 p.2 * (g p.1 * f p.2) ^ 2 = g p.1 ^ 2 * (ss 0 p.2 * (f p.2 * f p.2)) -/ ring

lemma claim_of_lower {L L' : ℝ} (L0 : 0 < L) (hL : L' < L) (h : Lower6 L) {g} (tg : Tst g) (ng : nn g g = 1) : Claim L' := by
  obtain ⟨ε, hε, h⟩ := h
  --> ε : ℝ;  hε : 0 < ε
  --> h : ∀ (f : X → ℝ), Tst f → nn f f = 1 → BB E0 f f ≤ ε → (fun f => L ≤ ip (ss 0) f f) f
  obtain ⟨a, a0, ha⟩ : ∃ a, 0 < a ∧ a * ε = L := ⟨L / ε, by positivity, by field_simp⟩
  obtain ⟨θ, θ0, hθ⟩ : ∃ θ, 0 < θ ∧ a * (3 * θ) = L - L' := ⟨(L - L') / (3 * a), div_pos (by linarith) (by positivity), by field_simp⟩
  refine ⟨θ, θ0, fun ψ s m => ?_⟩
  --> ψ : (Fin 3 → Space) → ℝ;  s : IsState ψ
  --> m : ∀ (φ : (Fin 3 → Space) → ℝ), IsState φ → energy ψ ≤ energy φ + θ
  --> ⊢ L' ≤ (fun ψ => ∫ (x : Fin 3 → Space), ‖x 1 - x 0‖ ^ 2 * ψ x ^ 2) ψ
  obtain ⟨f, t, n, q⟩ := (near_le θ0).ex tg ng
  --> f : X → ℝ;  t : Tst f;  n : nn f f = 1;  q : BB E0 f f ≤ θ
  obtain ⟨φ, sφ, e, -⟩ := lift_state t n θ0
  --> φ : (Fin 3 → Space) → ℝ;  sφ : IsState φ;  e : energy φ ≤ E0 + BB E0 f f + θ
  have := lift_ineq (b := 1) (c := -a * E0 - L) a0.le (fun f t => by
    --> t✝ : Tst f✝;  n : nn f✝ f✝ = 1;  q : BB E0 f✝ f✝ ≤ θ;  e : energy φ ≤ E0 + BB E0 f✝ f✝ + θ
    --> ⊢ 0 ≤ a * BB 0 f f + (1 * ip (ss 0) f f + (-a * E0 - L) * nn f f)
    suffices L * nn f f ≤ a * BB E0 f f + ip (ss 0) f f by rw [BB_shift 0] at this; /-> this : L * nn f f ≤ a * (BB 0 f f - (E0 - 0) * nn f f) + ip (ss 0) f f -/ linarith
    rcases (nn_nonneg f).eq_or_lt with z | z
    --> z : 0 = nn f f
    · rw [← z]; /-> ⊢ L * 0 ≤ a * BB E0 f f + ip (ss 0) f f -/ linarith [mul_nonneg a0.le (Q_nonneg f t), ip_nonneg (ss_nonneg 0) f]
    --> z : 0 < nn f f
    obtain ⟨g, tg, ng, hg⟩ := normalise t z
    --> tg✝ : Tst g✝;  ng✝ : nn g✝ g✝ = 1
    --> hg : ∀ (B : (X → ℝ) → (X → ℝ) → ℝ), SymB B → B g g = B f f / nn f f
    rw [← le_div_iff₀ z, add_div, mul_div_assoc, ← hg _ (BBB _), ← hg _ (ipB (ss_sm 0).continuous)]
    --> ⊢ L ≤ a * BB E0 g g + ip (ss 0) g g
    rcases le_total (BB E0 g g) ε with k | k
    --> k : BB E0 g g ≤ ε
    · linarith [h g tg ng k, mul_nonneg a0.le (Q_nonneg g tg)]
    --> k : ε ≤ BB E0 g g
    · linarith [ip_nonneg (ss_nonneg 0) g, mul_le_mul_of_nonneg_left k a0.le]) s
  --> this : 0 ≤ a * energy ψ + (1 * quant ψ + (-a * E0 - L))
  change L' ≤ quant ψ
  linarith [mul_le_mul_of_nonneg_left (show energy ψ ≤ E0 + 3 * θ by linarith [m φ sφ]) a0.le]

lemma not_claim {U : ℝ} (h : Upper6 U) : ¬Claim U := by
  rintro ⟨ε, hε, c⟩
  --> ε : ℝ;  hε : 0 < ε
  --> c : ∀ (ψ : (Fin 3 → Space) → ℝ), IsState ψ → (∀ (φ : (Fin 3 → Space) → ℝ), IsState φ → energy ψ ≤ energy φ + ε) → U ≤ (fun ψ => ∫ (x : Fin 3 → Space), ‖x 1 - x 0‖ ^ 2 * ψ x ^ 2) ψ
  --> ⊢ False
  obtain ⟨f, t, n, q, u⟩ := h _ (half_pos hε)
  --> f : X → ℝ;  t : Tst f;  n : nn f f = 1;  q : BB E0 f f ≤ ε / 2;  u : ip (ss 0) f f < U
  obtain ⟨ψ, s, e, v⟩ := lift_state t n (half_pos hε)
  --> ψ : (Fin 3 → Space) → ℝ;  s : IsState ψ;  e : energy ψ ≤ E0 + BB E0 f f + ε / 2
  --> v : quant ψ = ip (ss 0) f f
  refine (v.trans_lt u).not_ge (c ψ s fun φ hφ => ?_)
  --> φ : (Fin 3 → Space) → ℝ;  hφ : IsState φ  ⊢ energy ψ ≤ energy φ + ε
  have := lift_ineq (a := 1) (b := 0) (c := -E0) zero_le_one (fun f t => by
    --> t✝ : Tst f✝;  n : nn f✝ f✝ = 1;  q : BB E0 f✝ f✝ ≤ ε / 2;  u : ip (ss 0) f✝ f✝ < U
    --> e : energy ψ ≤ E0 + BB E0 f✝ f✝ + ε / 2;  v : quant ψ = ip (ss 0) f✝ f✝
    --> ⊢ 0 ≤ 1 * BB 0 f f + (0 * ip (ss 0) f f + -E0 * nn f f)
    have := Q_nonneg f t; rw [BB_shift 0] at this; linarith) hφ
  --> this : 0 ≤ 1 * energy φ + (0 * quant φ + -E0)
  linarith

/-! ## The gap, from a Gaussian Poincaré inequality and a positive supersolution -/
section
open ProbabilityTheory

lemma ftc_sq {F F' : ℝ → ℝ} (h : ∀ t, HasDerivAt F (F' t) t) (c : Continuous F') {L : ℝ} (hL : 0 < L) :
    (F L - F 0) ^ 2 ≤ L * ∫ t in Ioc 0 L, F' t ^ 2 := …  -- left out, as it's proved elsewhere

/-- The rotation argument of Maurey and Pisier. -/
lemma pisier (μ : Measure X) [IsGaussian μ] (c0 : ∀ L : StrongDual ℝ X, μ[L] = 0) {g : X → ℝ} (hg : Sm g) :
    ∫⁻ p : X × X, .ofReal ((g p.2 - g p.1) ^ 2) ∂μ.prod μ ≤
      .ofReal ((π / 2) ^ 2) * ∫⁻ p : X × X, .ofReal (fderiv ℝ g p.1 p.2 ^ 2) ∂μ.prod μ := by
  have c1 := hg.continuous_fderiv (by simp)
  --> c1 : Continuous (fderiv ℝ g)
  set G : X × X → ℝ := fun p => fderiv ℝ g p.1 p.2
  have cG : Continuous G := by fun_prop
  have h1 (p : X × X) : ENNReal.ofReal ((g p.2 - g p.1) ^ 2) ≤
      .ofReal (π / 2) * ∫⁻ t in Ioc 0 (π / 2), .ofReal (G (ContinuousLinearMap.rotation t p) ^ 2) := by
    have c : Continuous fun t => G (ContinuousLinearMap.rotation t p) := by simp only [ContinuousLinearMap.rotation_apply]; /-> ⊢ Continuous fun t => G (cos t • p.1 + sin t • p.2, -sin t • p.1 + cos t • p.2) -/ fun_prop
    rw [← ofReal_integral_eq_lintegral_ofReal (by exact (c.pow 2).integrableOn_Ioc) (.of_forall fun _ => sq_nonneg _),
      ← ENNReal.ofReal_mul pi_div_two_pos.le]
    --> ⊢ … ≤ ENNReal.ofReal (π / 2 * ∫ (x : ℝ) in Ioc 0 (π / 2), G ((ContinuousLinearMap.rotation x) p) ^ 2)
    refine ENNReal.ofReal_le_ofReal ?_
    --> ⊢ (g p.2 - g p.1) ^ 2 ≤ π / 2 * ∫ (x : ℝ) in Ioc 0 (π / 2), G ((ContinuousLinearMap.rotation x) p) ^ 2
    simpa [G, ContinuousLinearMap.rotation_apply] using ftc_sq (F := fun t => g (cos t • p.1 + sin t • p.2)) (fun t => (hasD hg _).comp_hasDerivAt t
      (((hasDerivAt_cos t).smul_const p.1).add ((hasDerivAt_sin t).smul_const p.2))) c pi_div_two_pos
  have h2 (t) : ∫⁻ p, .ofReal (G (ContinuousLinearMap.rotation t p) ^ 2) ∂μ.prod μ = ∫⁻ p, .ofReal (G p ^ 2) ∂μ.prod μ := by
    conv_rhs => rw [← IsGaussian.map_rotation_eq_self_of_forall_strongDual_eq_zero c0 t]
    --> ⊢ … = ∫⁻ (p : X × X), ENNReal.ofReal (G p ^ 2) ∂Measure.map (⇑(ContinuousLinearMap.rotation t)) (μ.prod μ)
    rw [lintegral_map (by fun_prop) (ContinuousLinearMap.continuous _).measurable]
  refine (lintegral_mono h1).trans (le_of_eq ?_)
  --> ⊢ ∫⁻ (a : X × X), ENNReal.ofReal (π / 2) * ∫⁻ (t : ℝ) in Ioc 0 (π / 2), ENNReal.ofReal (G ((ContinuousLinearMap.rotation t) a) ^ 2) ∂μ.prod μ = …
  rw [lintegral_const_mul' _ _ ENNReal.ofReal_ne_top, lintegral_lintegral_swap]
  --> ⊢ ENNReal.ofReal (π / 2) * ∫⁻ (y : ℝ) in Ioc 0 (π / 2), ∫⁻ (x : X × X), ENNReal.ofReal (G ((ContinuousLinearMap.rotation y) x) ^ 2) ∂μ.prod μ = …
  · simp only [h2, lintegral_const, Measure.restrict_apply_univ, volume_Ioc, sub_zero]
    --> ⊢ ENNReal.ofReal (π / 2) * ((∫⁻ (p : X × X), ENNReal.ofReal (G p ^ 2) ∂μ.prod μ) * ENNReal.ofReal (π / 2)) = …
    rw [ENNReal.ofReal_pow pi_div_two_pos.le]; /-> ⊢ … = ENNReal.ofReal (π / 2) ^ 2 * … -/ ring
  --> ⊢ AEMeasurable (Function.uncurry fun a t => …) ((μ.prod μ).prod (ℙ.restrict (Ioc 0 (π / 2))))
  · refine (ENNReal.continuous_ofReal.comp ?_).aemeasurable
    --> ⊢ Continuous fun a => G ((ContinuousLinearMap.rotation a.2) a.1) ^ 2
    simp only [ContinuousLinearMap.rotation_apply]; /-> ⊢ Continuous fun a => G (cos a.2 • a.1.1 + sin a.2 • a.1.2, -sin a.2 • a.1.1 + cos a.2 • a.1.2) ^ 2 -/ fun_prop

def nu (s : ℝ) : Measure Space := (stdGaussian Space).map (s • ContinuousLinearMap.id ℝ Space)
instance (s) : IsGaussian (nu s) := by unfold nu; /-> ⊢ IsGaussian (Measure.map (⇑(s • ContinuousLinearMap.id ℝ Space)) (stdGaussian Space)) -/ infer_instance
lemma nu_mean (s) (L : StrongDual ℝ Space) : (nu s)[L] = 0 := by
  rw [nu, integral_map (by fun_prop) (by fun_prop)]
  --> ⊢ ∫ (x : Space), L ((s • ContinuousLinearMap.id ℝ Space) x) ∂stdGaussian Space = 0
  exact integral_strongDual_stdGaussian (L.comp _)
lemma nu_var (s) (L : StrongDual ℝ Space) : Var[L; nu s] = s ^ 2 * ∑ k, L (ek k) ^ 2 := by
  rw [nu, variance_map (by fun_prop) (by fun_prop)]
  --> ⊢ Var[⇑L ∘ ⇑(s • ContinuousLinearMap.id ℝ Space); stdGaussian Space] = s ^ 2 * ∑ k, L (ek k) ^ 2
  refine (variance_dual_stdGaussian (L.comp (s • ContinuousLinearMap.id ℝ Space))).trans ?_
  --> ⊢ ‖L ∘SL (s • ContinuousLinearMap.id ℝ Space)‖ ^ 2 = s ^ 2 * ∑ k, L (ek k) ^ 2
  rw [(EuclideanSpace.basisFun (Fin 3) ℝ).norm_dual]; /-> ⊢ ∑ i, (L ∘SL …) ((EuclideanSpace.basisFun (Fin 3) ℝ) i) ^ 2 = s ^ 2 * ∑ k, L (ek k) ^ 2 -/ simp [ek, Finset.mul_sum, mul_pow]
lemma nu_dens {s b : ℝ} (hb : 0 < b) (hs : s ^ 2 = 1 / (2 * b)) :
    ∃ c : ℝ, 0 < c ∧ nu s = volume.withDensity fun x => .ofReal (c * exp (-b * ‖x‖ ^ 2)) := by
  have pos : 0 < (π / b) ^ (3 / 2 : ℝ) := by positivity
  refine ⟨_, inv_pos.2 pos, ?_⟩
  --> ⊢ nu s = ℙ.withDensity fun x => ENNReal.ofReal (((π / b) ^ (3 / 2))⁻¹ * rexp (-b * ‖x‖ ^ 2))
  have : IsFiniteMeasure (volume.withDensity fun x : Space => .ofReal (((π / b) ^ (3 / 2 : ℝ))⁻¹ * exp (-b * ‖x‖ ^ 2))) := by
    refine isFiniteMeasure_withDensity_ofReal (Integrable.const_mul (.of_integral_ne_zero ?_) _).2
    --> ⊢ ∫ (a : Space), rexp (-b * ‖a‖ ^ 2) ≠ 0
    rw [GaussianFourier.integral_rexp_neg_mul_sq_norm hb]; /-> ⊢ (π / b) ^ (↑(Module.finrank ℝ Space) / 2) ≠ 0 -/ positivity
  refine Measure.ext_of_charFun (funext fun t => ?_)
  --> t : Space  ⊢ charFun (nu s) t = charFun (ℙ.withDensity …) t
  have h := GaussianFourier.integral_cexp_neg_mul_sq_norm_add (b := b) (by simpa) Complex.I t
  --> h : ∫ (v : Space), Complex.exp (-↑b * ↑‖v‖ ^ 2 + Complex.I * ↑(inner ℝ t v)) = (↑π / ↑b) ^ (↑(Module.finrank ℝ Space) / 2) * Complex.exp (Complex.I ^ 2 * ↑‖t‖ ^ 2 / (4 * ↑b))
  have e : ((π : ℂ) / b) ^ (Module.finrank ℝ Space / 2 : ℂ) = ((π / b) ^ (3 / 2 : ℝ) : ℝ) := by
    rw [Complex.ofReal_cpow (by positivity)]; /-> ⊢ (↑π / ↑b) ^ (↑(Module.finrank ℝ Space) / 2) = ↑(π / b) ^ ↑(3 / 2) -/ simp
  rw [e] at h
  --> h : … = ↑((π / b) ^ (3 / 2)) * …
  generalize (π / b) ^ (3 / 2 : ℝ) = Z at *
  --> Z : ℝ;  pos : 0 < Z
  --> this : IsFiniteMeasure (ℙ.withDensity fun x => ENNReal.ofReal (Z⁻¹ * rexp (-b * ‖x‖ ^ 2)))
  --> h : ∫ (v : Space), Complex.exp (-↑b * ↑‖v‖ ^ 2 + Complex.I * ↑(inner ℝ t v)) = ↑Z * Complex.exp (Complex.I ^ 2 * ↑‖t‖ ^ 2 / (4 * ↑b))
  --> e : (↑π / ↑b) ^ (↑(Module.finrank ℝ Space) / 2) = ↑Z
  --> ⊢ charFun (nu s) t = charFun (ℙ.withDensity fun x => ENNReal.ofReal (Z⁻¹ * rexp (-b * ‖x‖ ^ 2))) t
  refine (charFun_map_smul (μ := stdGaussian Space) s t).trans ?_
  --> ⊢ charFun (stdGaussian Space) (s • t) = …
  rw [charFun_stdGaussian, charFun_apply, integral_withDensity_eq_integral_toReal_smul (by fun_prop) (by simp)]
  --> ⊢ Complex.exp (-↑‖s • t‖ ^ 2 / 2) = ∫ (x : Space), (ENNReal.ofReal (Z⁻¹ * rexp (-b * ‖x‖ ^ 2))).toReal • Complex.exp (↑(inner ℝ x t) * Complex.I) ∂ℙ
  trans (Z : ℂ)⁻¹ * ∫ v : Space, Complex.exp (-b * ‖v‖ ^ 2 + Complex.I * inner ℝ t v)
  --> ⊢ Complex.exp (-↑‖s • t‖ ^ 2 / 2) = (↑Z)⁻¹ * ∫ (v : Space), Complex.exp (-↑b * ↑‖v‖ ^ 2 + Complex.I * ↑(inner ℝ t v))
  · rw [h, inv_mul_cancel_left₀ (by exact_mod_cast pos.ne'), ← Complex.ofReal_pow, norm_smul, mul_pow, norm_eq_abs, sq_abs, hs]
    --> ⊢ Complex.exp (-↑(1 / (2 * b) * ‖t‖ ^ 2) / 2) = Complex.exp (Complex.I ^ 2 * ↑‖t‖ ^ 2 / (4 * ↑b))
    congr 1; rw [Complex.I_sq]; push_cast; /-> ⊢ -(1 / (2 * ↑b) * ↑‖t‖ ^ 2) / 2 = -1 * ↑‖t‖ ^ 2 / (4 * ↑b) -/ ring
  --> ⊢ (↑Z)⁻¹ * ∫ (v : Space), Complex.exp (-↑b * ↑‖v‖ ^ 2 + Complex.I * ↑(inner ℝ t v)) = …
  · rw [← integral_const_mul]; congr 1; ext v
    --> v : Space
    --> ⊢ (↑Z)⁻¹ * … = (ENNReal.ofReal (Z⁻¹ * rexp (-b * ‖v‖ ^ 2))).toReal • Complex.exp (↑(inner ℝ v t) * Complex.I)
    rw [ENNReal.toReal_ofReal (by positivity), Complex.exp_add, real_inner_comm, mul_comm Complex.I]; /-> ⊢ (↑Z)⁻¹ * (Complex.exp (-↑b * ↑‖v‖ ^ 2) * …) = (Z⁻¹ * rexp (-b * ‖v‖ ^ 2)) • Complex.exp (↑(inner ℝ v t) * Complex.I) -/ simp [mul_assoc]

lemma poincare {b : ℝ} (hb : 0 < b) {g} (hg : Tst g) (h0 : ∫ x, exp (-b * (ss 0 x + ss 1 x)) * g x = 0) :
    33.55 * b * ∫ x, exp (-b * (ss 0 x + ss 1 x)) * (g x * g x) ≤ ∫ x, exp (-b * (ss 0 x + ss 1 x)) * Gam g g x := by
  obtain ⟨s, hs⟩ : ∃ s : ℝ, s ^ 2 = 1 / (2 * b) := ⟨_, sq_sqrt (by positivity)⟩
  obtain ⟨c, c0, hc⟩ := nu_dens hb hs
  --> c : ℝ;  c0 : 0 < c;  hc : nu s = ℙ.withDensity fun x => ENNReal.ofReal (c * rexp (-b * ‖x‖ ^ 2))
  set μ := (nu s).prod (nu s) with hμ
  have D (F : X → ℝ) : ∫ x, F x ∂μ = c ^ 2 * ∫ x, exp (-b * (ss 0 x + ss 1 x)) * F x := by
    rw [hμ, hc, prod_withDensity (by fun_prop) (by fun_prop), integral_withDensity_eq_integral_toReal_smul (by fun_prop)
      (.of_forall fun _ => by finiteness), ← integral_const_mul]
    --> ⊢ ∫ (x : Space × Space), (ENNReal.ofReal (c * rexp (-b * ‖x.1‖ ^ 2)) * ENNReal.ofReal (c * rexp (-b * ‖x.2‖ ^ 2))).toReal • F x ∂ℙ.prod ℙ = ∫ (a : X), c ^ 2 * (rexp (-b * (ss 0 a + ss 1 a)) * F a)
    congr 1; ext x
    --> x : Space × Space  ⊢ … = c ^ 2 * (rexp (-b * (ss 0 x + ss 1 x)) * F x)
    rw [ENNReal.toReal_mul, ENNReal.toReal_ofReal (by positivity), ENNReal.toReal_ofReal (by positivity), ss0, ss1, mul_add, exp_add, smul_eq_mul]; /-> ⊢ c * rexp (-b * ‖x.1‖ ^ 2) * (c * rexp (-b * ‖x.2‖ ^ 2)) * F x = c ^ 2 * (rexp (-b * ‖x.1‖ ^ 2) * rexp (-b * ‖x.2‖ ^ 2) * F x) -/ ring
  have mean (L : StrongDual ℝ X) : μ[L] = 0 := by
    rw [integral_continuousLinearMap_prod IsGaussian.integrable_id IsGaussian.integrable_id, nu_mean, nu_mean, add_zero]
  have var (x) : ∫⁻ y, .ofReal (fderiv ℝ g x y ^ 2) ∂μ ≤ .ofReal (s ^ 2 / 20.72 * Gam g g x) := by
    rw [← ofReal_integral_eq_lintegral_ofReal (IsGaussian.memLp_dual μ _ 2 (by simp)).integrable_sq (.of_forall fun _ => sq_nonneg _),
      ← variance_of_integral_eq_zero (by fun_prop) (mean _), variance_dual_prod IsGaussian.memLp_two_id IsGaussian.memLp_two_id,
      nu_var, nu_var]
    --> ⊢ ENNReal.ofReal (s ^ 2 * ∑ k, (fderiv ℝ g x ∘SL ContinuousLinearMap.inl ℝ Space Space) (ek k) ^ 2 + s ^ 2 * ∑ k, (fderiv ℝ g x ∘SL ContinuousLinearMap.inr ℝ Space Space) (ek k) ^ 2) ≤ …
    refine ENNReal.ofReal_le_ofReal ?_
    --> ⊢ … + … ≤ s ^ 2 / 20.72 * Gam g g x
    simp only [Gam, Fintype.sum_prod_type_right, Finset.mul_sum, ← Finset.sum_add_distrib]
    --> ⊢ ∑ x_1, (s ^ 2 * … (ek x_1) ^ 2 + s ^ 2 * … (ek x_1) ^ 2) ≤ ∑ x_1, ∑ i, s ^ 2 / 20.72 * (wt (i, x_1) * (pd (i, x_1) g x * pd (i, x_1) g x))
    refine Finset.sum_le_sum fun k _ => ?_
    --> k : Fin 3;  x✝ : k ∈ Finset.univ
    --> ⊢ s ^ 2 * … (ek k) ^ 2 + s ^ 2 * … (ek k) ^ 2 ≤ ∑ i, s ^ 2 / 20.72 * (wt (i, k) * (pd (i, k) g x * pd (i, k) g x))
    have := mul_nonneg wc_pos.le (sq_nonneg (s * pd (0, k) g x))
    --> this : 0 ≤ wc * (s * pd (0, k) g x) ^ 2
    rw [Fin.sum_univ_three]; generalize pd (0, k) g x = z at *
    --> z : ℝ;  this : 0 ≤ wc * (s * z) ^ 2
    --> ⊢ … ≤ s ^ 2 / 20.72 * (wt (0, k) * (z * z)) + s ^ 2 / 20.72 * (wt (1, k) * (pd (1, k) g x * pd (1, k) g x)) + s ^ 2 / 20.72 * (wt (2, k) * (pd (2, k) g x * pd (2, k) g x))
    simp [wt, pd, dir]; norm_num; /-> ⊢ s ^ 2 * (fderiv ℝ g x) (ek k, 0) ^ 2 + s ^ 2 * (fderiv ℝ g x) (0, ek k) ^ 2 ≤ s ^ 2 / (518 / 25) * (518 / 25 * wc * (z * z)) + s ^ 2 / (518 / 25) * (518 / 25 * ((fderiv ℝ g x) (ek k, 0) * (fderiv ℝ g x) (ek k, 0))) + s ^ 2 / (518 / 25) * (518 / 25 * ((fderiv ℝ g x) (0, ek k) * (fderiv ℝ g x) (0, ek k))) -/ linarith
  have cg := hg.1.continuous
  --> cg : Continuous g
  have i1 : Integrable g μ := cg.integrable_of_hasCompactSupport hg.2
  have i2 : Integrable (fun x => g x * g x) μ := (cg.mul cg).integrable_of_hasCompactSupport hg.2.mul_left
  have i3 : Integrable (Gam g g) μ := (Gam_sm hg.1 hg.1).continuous.integrable_of_hasCompactSupport (Gam_cs hg.2)
  have h := pisier μ mean hg.1
  --> h : ∫⁻ (p : X × X), ENNReal.ofReal ((g p.2 - g p.1) ^ 2) ∂μ.prod μ ≤ ENNReal.ofReal ((π / 2) ^ 2) * ∫⁻ (p : X × X), ENNReal.ofReal ((fderiv ℝ g p.1) p.2 ^ 2) ∂μ.prod μ
  replace h := h.trans (mul_le_mul_right ((lintegral_prod_le _).trans (lintegral_mono var)) _)
  --> h : … ≤ ENNReal.ofReal ((π / 2) ^ 2) * ∫⁻ (a : X), ENNReal.ofReal (s ^ 2 / 20.72 * Gam g g a) ∂μ
  have e (p : X × X) : (g p.2 - g p.1) ^ 2 = g p.1 * g p.1 + g p.2 * g p.2 - 2 * (g p.1 * g p.2) := by ring
  have j1 := (i2.comp_fst μ).fun_add (i2.comp_snd μ); have j2 := (i1.mul_prod i1).const_mul 2
  --> j1 : Integrable (fun i => g i.1 * g i.1 + g i.2 * g i.2) (μ.prod μ)
  --> j2 : Integrable (fun x => 2 * (g x.1 * g x.2)) (μ.prod μ)
  have G0 : 0 ≤ ∫ x, Gam g g x ∂μ := integral_nonneg (Gam_nonneg g)
  rw [← ofReal_integral_eq_lintegral_ofReal (by simp only [e]; exact j1.sub j2) (.of_forall fun _ => sq_nonneg _),
    ← ofReal_integral_eq_lintegral_ofReal (i3.const_mul _) (.of_forall fun x => mul_nonneg (by positivity) (Gam_nonneg g x)),
    ← ENNReal.ofReal_mul (by positivity), integral_const_mul, ENNReal.ofReal_le_ofReal_iff (by positivity)] at h
  --> h : ∫ (x : X × X), (g x.2 - g x.1) ^ 2 ∂μ.prod μ ≤ (π / 2) ^ 2 * (s ^ 2 / 20.72 * ∫ (a : X), Gam g g a ∂μ)
  simp only [e] at h
  --> h : ∫ (x : X × X), g x.1 * g x.1 + g x.2 * g x.2 - 2 * (g x.1 * g x.2) ∂μ.prod μ ≤ …
  rw [integral_sub j1 j2, integral_add (i2.comp_fst μ) (i2.comp_snd μ), integral_const_mul, integral_prod_mul g g,
    integral_fun_fst (fun x => g x * g x), integral_fun_snd (fun x => g x * g x), D g, h0, hs] at h
  --> h : μ.real univ • ∫ (x : X), g x * g x ∂μ + μ.real univ • ∫ (y : X), g y * g y ∂μ - 2 * (c ^ 2 * 0 * (c ^ 2 * 0)) ≤ (π / 2) ^ 2 * (1 / (2 * b) / 20.72 * ∫ (a : X), Gam g g a ∂μ)
  grw [show (π / 2) ^ 2 ≤ 2.468 by nlinarith [pi_lt_d4, pi_pos]] at h
  --> h : … ≤ 2.468 * …
  simp only [probReal_univ, one_smul] at h
  --> h : ∫ (x : X), g x * g x ∂μ + ∫ (x : X), g x * g x ∂μ - 2 * (c ^ 2 * 0 * (c ^ 2 * 0)) ≤ …
  refine le_of_mul_le_mul_left ?_ (pow_pos c0 2)
  --> ⊢ c ^ 2 * (33.55 * b * …) ≤ c ^ 2 * …
  rw [mul_left_comm, ← D, ← D]
  --> ⊢ 33.55 * b * ∫ (x : Space × Space), g x * g x ∂μ ≤ ∫ (x : Space × Space), Gam g g x ∂μ
  generalize ∫ x, g x * g x ∂μ = A at *; generalize ∫ x, Gam g g x ∂μ = B at *
  --> A B : ℝ;  G0 : 0 ≤ B;  h : A + A - 2 * (c ^ 2 * 0 * (c ^ 2 * 0)) ≤ 2.468 * (1 / (2 * b) / 20.72 * B)
  --> ⊢ 33.55 * b * A ≤ B
  field_simp at h; /-> h : 2 * (A * (1 + 1) - 2 * c ^ 4 * 0 ^ 2) * b * 20.72 ≤ 2.468 * B -/ linarith

lemma gap_of_super {φ : X → ℝ} (sφ : Sm φ) {α E1 : ℝ} (hα : 0 < α) (h1 : ∀ x, exp (-α * (ss 0 x + ss 1 x)) ≤ φ x)
    (h2 : ∀ x, ∃ t : ℝ, 0 ≤ -Lap φ x + (V x - E1) * φ x + 67.1 * α * (2 * t * exp (-α * (ss 0 x + ss 1 x)) - t ^ 2 * φ x)) :
    Gap E1 := by
  have pos (x) : 0 < φ x := (exp_pos _).trans_le (h1 x)
  have si : Sm fun x => (φ x)⁻¹ := sφ.inv fun x => (pos x).ne'
  have cm : Continuous fun x => exp (-(2 * α) * (ss 0 x + ss 1 x)) := by have := fun p => (ss_sm p).continuous; /-> this : ∀ (p : Fin 3), Continuous (ss p) -/ fun_prop
  have sq (x) : exp (-(2 * α) * (ss 0 x + ss 1 x)) = exp (-α * (ss 0 x + ss 1 x)) ^ 2 := by rw [← exp_nat_mul]; congr 1; push_cast; /-> ⊢ -(2 * α) * (ss 0 x + ss 1 x) = 2 * (-α * (ss 0 x + ss 1 x)) -/ ring
  refine ⟨fun x => exp (-(2 * α) * (ss 0 x + ss 1 x)) * (φ x)⁻¹, cm.mul si.continuous, fun f tf h0 => ?_⟩
  --> f : X → ℝ;  tf : Tst f
  --> h0 : ∫ (x : X), (fun x => rexp (-(2 * α) * (ss 0 x + ss 1 x)) * (φ x)⁻¹) x * f x = 0  ⊢ 0 ≤ BB E1 f f
  have tg := tf.ml si
  --> tg : Tst (ml (fun x => (φ x)⁻¹) f)
  have P := poincare (b := 2 * α) (by positivity) tg (by simpa only [ml, mul_assoc] using h0)
  --> P : 33.55 * (2 * α) * ∫ (x : X), rexp (-(2 * α) * (ss 0 x + ss 1 x)) * (ml (fun x => (φ x)⁻¹) f x * ml (fun x => (φ x)⁻¹) f x) ≤ ∫ (x : X), rexp (-(2 * α) * (ss 0 x + ss 1 x)) * Gam (ml (fun x => (φ x)⁻¹) f) (ml (fun x => (φ x)⁻¹) f) x
  have e : f = fun x => ml (fun x => (φ x)⁻¹) f x * φ x := by ext x; have := pos x; simp only [ml]; /-> x : X;  this : 0 < φ x  ⊢ f x = (φ x)⁻¹ * f x * φ x -/ field_simp
  generalize ml (fun x => (φ x)⁻¹) f = g at *
  --> g : X → ℝ;  tg : Tst g
  --> P : 33.55 * (2 * α) * ∫ (x : X), rexp (-(2 * α) * (ss 0 x + ss 1 x)) * (g x * g x) ≤ ∫ (x : X), rexp (-(2 * α) * (ss 0 x + ss 1 x)) * Gam g g x
  --> e : f = fun x => g x * φ x
  have G := gsr sφ tg.1 tg.2; rw [← e] at G
  --> G : ∫ (x : X), Gam f f x = (∫ (x : X), φ x * φ x * Gam g g x) - ∫ (x : X), Lap φ x * (g x * (g x * φ x))
  have cG := (Gam_sm tg.1 tg.1).continuous; have cφ := sφ.continuous; have cL := (Lap_sm sφ).continuous
  --> cG : Continuous (Gam g g);  cφ : Continuous φ;  cL : Continuous (Lap φ)
  have a1 : ∫ x, exp (-(2 * α) * (ss 0 x + ss 1 x)) * Gam g g x ≤ ∫ x, φ x * φ x * Gam g g x :=
    integral_mono (int_cs cm cG (Gam_cs tg.2)) (int_cs (by fun_prop) cG (Gam_cs tg.2)) fun x =>
      mul_le_mul_of_nonneg_right (by grw [sq, h1 x, pow_two]) (Gam_nonneg g x)
  have a2 : ip (fun x => 1 * (Lap φ x * φ x) + -(67.1 * α) * exp (-(2 * α) * (ss 0 x + ss 1 x))) g g ≤
      ip (fun x => 1 * V x + -E1 * 1) f f := by
    refine ip_le (by fun_prop) (by fun_prop) tg tf fun x => ?_
    --> x : X  ⊢ (1 * (Lap φ x * φ x) + …) * (g x * g x) ≤ (1 * V x + -E1 * 1) * (f x * f x)
    obtain ⟨t, ht⟩ := h2 x
    --> t : ℝ
    --> ht : 0 ≤ -Lap φ x + (V x - E1) * φ x + 67.1 * α * (2 * t * rexp (-α * (ss 0 x + ss 1 x)) - t ^ 2 * φ x)
    simp only [e, sq]
    --> ⊢ (1 * (Lap φ x * φ x) + -(67.1 * α) * rexp (-α * (ss 0 x + ss 1 x)) ^ 2) * (g x * g x) ≤ (1 * V x + -E1 * 1) * (g x * φ x * (g x * φ x))
    linarith [mul_nonneg (mul_nonneg ht (pos x).le) (sq_nonneg (g x)), mul_nonneg hα.le (sq_nonneg (g x * (exp (-α * (ss 0 x + ss 1 x)) - t * φ x)))]
  rw [ip_cmb (by fun_prop) cm tg tg, ip_cmb V_cont continuous_const tf tf] at a2
  --> a2 : 1 * ip (fun x => Lap φ x * φ x) g g + -(67.1 * α) * ip (fun x => rexp (-(2 * α) * (ss 0 x + ss 1 x))) g g ≤ 1 * ip V f f + -E1 * ip (fun x => 1) f f
  have a3 : ip (fun x => Lap φ x * φ x) g g = ∫ x, Lap φ x * (g x * (g x * φ x)) := by unfold ip; congr 1; ext x; /-> x : X  ⊢ (fun x => Lap φ x * φ x) x * (g x * g x) = Lap φ x * (g x * (g x * φ x)) -/ ring
  rw [a3] at a2; simp only [BB, TT, nn, ip] at *; linarith
end

/-! ## Positivity of a sum of Gaussians, by Taylor bounds on a tree of boxes -/

def dot (a s : ℕ → ℝ) : ℝ := ∑ i ∈ Finset.range 3, a i * s i
lemma dot3 (a s) : dot a s = a 0 * s 0 + a 1 * s 1 + a 2 * s 2 := by simp [dot, Finset.sum_range_succ]
def FAR : ℝ := 68719476736
def cap (s : ℕ → ℝ) (i : ℕ) : ℝ := min (s i) FAR
def trm (p : ℝ) (q a s : ℕ → ℝ) : ℝ := (p + dot q s) * exp (-dot a s)
def Tame (q a : ℕ → ℝ) : Prop := ∀ i, i < 3 → |q i| ≤ 10000000000000000 * a i ∧ (a i = 0 ∨ 200 ≤ a i * FAR)
lemma Tame.nonneg {q a} (h : Tame q a) {i} (hi : i < 3) : 0 ≤ a i := by linarith [(h i hi).1, abs_nonneg (q i)]

lemma trm_cap {q a s} (p) (h : Tame q a) (hs : ∀ i, 0 ≤ s i) :
    trm p q a (cap s) - 2 * exp (-100) * (|p| + 20000000000000000) ≤ trm p q a s := by
  by_cases k : ∀ i, i < 3 → a i = 0 ∨ s i ≤ FAR
  --> k : ∀ i < 3, a i = 0 ∨ s i ≤ FAR
  · have e (b : ℕ → ℝ) (hb : ∀ i, i < 3 → a i = 0 → b i = 0) : dot b (cap s) = dot b s :=
      Finset.sum_congr rfl fun i hi => by
        --> b : ℕ → ℝ;  hb : ∀ i < 3, a i = 0 → b i = 0;  i : ℕ;  hi : i ∈ Finset.range 3
        --> ⊢ b i * cap s i = b i * s i
        rw [Finset.mem_range] at hi; rcases k i hi with k | k
        --> hi : i < 3;  k : a i = 0
        · simp [hb i hi k]
        --> hi : i < 3;  k : s i ≤ FAR
        · simp [cap, k]
    rw [trm, trm, e a (by simp), e q fun i hi z => by simpa [z] using (h i hi).1]; /-> ⊢ (p + dot q s) * rexp (-dot a s) - … ≤ (p + dot q s) * rexp (-dot a s) -/ exact sub_le_self _ (by positivity)
  --> k : ¬∀ i < 3, a i = 0 ∨ s i ≤ FAR
  push Not at k; obtain ⟨i, hi, k1, k2⟩ := k
  --> i : ℕ;  hi : i < 3;  k1 : a i ≠ 0;  k2 : FAR < s i
  have B (s : ℕ → ℝ) (hs : ∀ i, 0 ≤ s i) (f : FAR ≤ s i) : |trm p q a s| ≤ exp (-100) * (|p| + 20000000000000000) := by
    have y : 200 ≤ dot a s := ((h i hi).2.resolve_left k1).trans ((mul_le_mul_of_nonneg_left f (h.nonneg hi)).trans
      (Finset.single_le_sum (f := fun i => a i * s i) (fun j hj => mul_nonneg (h.nonneg (by simpa using hj)) (hs j)) (by simpa)))
    have Q : |dot q s| ≤ 10000000000000000 * dot a s := by
      simp only [dot, Finset.mul_sum, ← mul_assoc]
      --> ⊢ |∑ i ∈ Finset.range 3, q i * s i| ≤ ∑ x ∈ Finset.range 3, 10000000000000000 * a x * s x
      exact (Finset.abs_sum_le_sum_abs _ _).trans (Finset.sum_le_sum fun j hj => abs_mul_le (h j (by simpa using hj)).1 (abs_of_nonneg (hs j)).le)
    have : |p + dot q s| ≤ (|p| + 20000000000000000) * exp (dot a s - 100) := by
      grw [abs_add_le, Q, ← add_one_le_exp]; /-> ⊢ |p| + 10000000000000000 * dot a s ≤ (|p| + 20000000000000000) * (dot a s - 100 + 1) -/ nlinarith [abs_nonneg p]
    grw [trm, abs_mul, this, abs_exp, mul_assoc, ← exp_add, mul_comm]; apply le_of_eq; congr 2; /-> ⊢ dot a s - 100 + -dot a s = -100 -/ ring
  linarith [abs_le.1 (B s hs k2.le), abs_le.1 (B (cap s) (fun i => le_min (hs i) (by norm_num [FAR])) (le_min k2.le le_rfl))]

lemma exp_rem {y z : ℝ} (h : |y| ≤ z) : |exp y - 1 - y| ≤ exp z - 1 - z := by
  rw [abs_of_nonneg (by linarith [add_one_le_exp y])]
  --> ⊢ rexp y - 1 - y ≤ rexp z - 1 - z
  have h1 : exp y - y ≤ exp |y| - |y| := by
    rcases abs_cases y with ⟨e, _⟩ | ⟨e, n⟩ <;> rw [e]
    --> e : |y| = -y;  n : y < 0  ⊢ rexp y - y ≤ rexp (-y) - -y
    have := self_le_sinh_iff.2 (neg_nonneg.2 n.le); rw [sinh_eq, neg_neg] at this; /-> this : -y ≤ (rexp (-y) - rexp y) / 2 -/ linarith
  have h2 : exp z = exp |y| * exp (z - |y|) := by rw [← exp_add]; /-> ⊢ rexp z = rexp (|y| + (z - |y|)) -/ simp
  nlinarith [add_one_le_exp (z - |y|), one_le_exp (abs_nonneg y)]

/-- A lower bound for the sum of `n` terms on the box with centre `c` and half widths `h`. -/
def boxLow (n : ℕ) (p : ℕ → ℝ) (q a : ℕ → ℕ → ℝ) (c h : ℕ → ℝ) : ℝ :=
  let e (j) := exp (-dot (a j) c)
  let P (j) := p j + dot (q j) c
  (∑ j ∈ Finset.range n, (e j * (P j - |P j| * (exp (dot (a j) h) - 1 - dot (a j) h) - dot (fun i => |q j i|) h * (exp (dot (a j) h) - 1))
    - 2 * exp (-100) * (|p j| + 20000000000000000))) - ∑ i ∈ Finset.range 3, |∑ j ∈ Finset.range n, e j * (q j i - P j * a j i)| * h i

lemma boxLow_le {n p q a c h s} (T : ∀ j, j < n → Tame (q j) (a j)) (hs : ∀ i, 0 ≤ s i) (hb : ∀ i, i < 3 → |cap s i - c i| ≤ h i) :
    boxLow n p q a c h ≤ ∑ j ∈ Finset.range n, trm (p j) (q j) (a j) s := by
  have D {b b' : ℕ → ℝ} (k : ∀ i, i < 3 → |b i| ≤ b' i) : |dot b fun i => cap s i - c i| ≤ dot b' h :=
    (Finset.abs_sum_le_sum_abs _ _).trans (Finset.sum_le_sum fun i hi => abs_mul_le (k i (by simpa using hi)) (hb i (by simpa using hi)))
  have h1 := (abs_le.1 (D (b := fun i => ∑ j ∈ Finset.range n, exp (-dot (a j) c) * (q j i - (p j + dot (q j) c) * a j i)) fun _ _ => le_rfl)).1
  --> h1 : -dot (fun x => |∑ j ∈ Finset.range n, rexp (-dot (a j) c) * (q j x - (p j + dot (q j) c) * a j x)|) h ≤ dot (fun i => ∑ j ∈ Finset.range n, rexp (-dot (a j) c) * (q j i - (p j + dot (q j) c) * a j i)) fun i => cap s i - c i
  refine (add_le_add_right h1 _).trans ?_
  --> ⊢ (∑ j ∈ Finset.range n, ((fun j => rexp (-dot (a j) c)) j * ((fun j => p j + dot (q j) c) j - |(fun j => p j + dot (q j) c) j| * (rexp (dot (a j) h) - 1 - dot (a j) h) - dot (fun i => |q j i|) h * (rexp (dot (a j) h) - 1)) - 2 * rexp (-100) * (|p j| + 20000000000000000)) + dot (fun i => ∑ j ∈ Finset.range n, rexp (-dot (a j) c) * (q j i - (p j + dot (q j) c) * a j i)) fun i => cap s i - c i) ≤ …
  conv_lhs => arg 2; rw [dot]; simp only [Finset.sum_mul]; rw [Finset.sum_comm]
  --> ⊢ … + ∑ y ∈ Finset.range n, ∑ x ∈ Finset.range 3, rexp (-dot (a y) c) * (q y x - (p y + dot (q y) c) * a y x) * (cap s x - c x) ≤ …
  rw [← Finset.sum_add_distrib]; refine Finset.sum_le_sum fun j hj => ?_
  --> j : ℕ;  hj : j ∈ Finset.range n
  --> ⊢ … - … + ∑ x ∈ Finset.range 3, rexp (-dot (a j) c) * (q j x - (p j + dot (q j) c) * a j x) * (cap s x - c x) ≤ trm (p j) (q j) (a j) s
  have t := T j (by simpa using hj)
  --> t : Tame (q j) (a j)
  refine le_trans ?_ (trm_cap _ t hs)
  --> ⊢ … ≤ trm (p j) (q j) (a j) (cap s) - 2 * rexp (-100) * (|p j| + 20000000000000000)
  have a1 := D (b := a j) (b' := a j) fun i hi => (abs_of_nonneg (t.nonneg hi)).le
  --> a1 : |dot (a j) fun i => cap s i - c i| ≤ dot (a j) h
  have a2 := D (b := q j) fun _ _ => le_rfl
  --> a2 : |dot (q j) fun i => cap s i - c i| ≤ dot (fun x => |q j x|) h
  rw [← abs_neg] at a1
  --> a1 : |(-dot (a j) fun i => cap s i - c i)| ≤ dot (a j) h
  have a3 := exp_rem a1
  --> a3 : |rexp (-dot (a j) fun i => cap s i - c i) - 1 - -dot (a j) fun i => cap s i - c i| ≤ rexp (dot (a j) h) - 1 - dot (a j) h
  have a4 : |exp (-dot (a j) fun i => cap s i - c i) - 1| ≤ exp (dot (a j) h) - 1 := by
    rw [abs_le] at a1 a3 ⊢; /-> a1 : (-dot (a j) h ≤ -dot (a j) fun i => cap s i - c i) ∧ (-dot (a j) fun i => cap s i - c i) ≤ dot (a j) h;  a3 : (-(rexp (dot (a j) h) - 1 - dot (a j) h) ≤ …) ∧ (rexp (-dot (a j) fun i => cap s i - c i) - 1 - -dot (a j) fun i => cap s i - c i) ≤ …  ⊢ -(rexp (dot (a j) h) - 1) ≤ … ∧ rexp (-dot (a j) fun i => cap s i - c i) - 1 ≤ rexp (dot (a j) h) - 1 -/ constructor <;> linarith
  have e : exp (-dot (a j) (cap s)) = exp (-dot (a j) c) * exp (-dot (a j) fun i => cap s i - c i) := by
    rw [← exp_add]; simp only [dot3]; /-> ⊢ rexp (-(a j 0 * cap s 0 + a j 1 * cap s 1 + a j 2 * cap s 2)) = rexp (-(a j 0 * c 0 + a j 1 * c 1 + a j 2 * c 2) + -(a j 0 * (cap s 0 - c 0) + a j 1 * (cap s 1 - c 1) + a j 2 * (cap s 2 - c 2))) -/ ring_nf
  have := mul_le_mul_of_nonneg_left (add_le_add (abs_le.1 (abs_mul_le a2 a4)).1
    (abs_le.1 (abs_mul_le (le_refl |p j + dot (q j) c|) a3)).1) (exp_pos (-dot (a j) c)).le
  --> this : rexp (-dot (a j) c) * (-(dot (fun x => |q j x|) h * (rexp (dot (a j) h) - 1)) + -(|p j + dot (q j) c| * (rexp (dot (a j) h) - 1 - dot (a j) h))) ≤ rexp (-dot (a j) c) * ((dot (q j) fun i => cap s i - c i) * (rexp (-dot (a j) fun i => cap s i - c i) - 1) + (p j + dot (q j) c) * (rexp (-dot (a j) fun i => cap s i - c i) - 1 - -dot (a j) fun i => cap s i - c i))
  rw [trm, e]; beta_reduce
  --> ⊢ rexp (-dot (a j) c) * (p j + dot (q j) c - |p j + dot (q j) c| * … - …) - … + … ≤ (p j + dot (q j) (cap s)) * (rexp (-dot (a j) c) * rexp (-dot (a j) fun i => cap s i - c i)) - …
  generalize exp (-dot (a j) c) = A, exp (-dot (a j) fun i => cap s i - c i) = B, exp (dot (a j) h) = C, |p j + dot (q j) c| = P at this ⊢
  --> A B C P : ℝ
  --> this : A * (-(dot (fun x => |q j x|) h * (C - 1)) + -(P * (C - 1 - dot (a j) h))) ≤ A * ((dot (q j) fun i => cap s i - c i) * (B - 1) + (p j + dot (q j) c) * (B - 1 - -dot (a j) fun i => cap s i - c i))
  --> ⊢ A * (p j + dot (q j) c - P * (C - 1 - dot (a j) h) - dot (fun i => |q j i|) h * (C - 1)) - … + ∑ x ∈ Finset.range 3, A * … * (cap s x - c x) ≤ (p j + dot (q j) (cap s)) * (A * B) - …
  simp only [dot3, Finset.sum_range_succ, Finset.sum_range_zero] at this ⊢; /-> this : A * (-((|q j 0| * h 0 + |q j 1| * h 1 + |q j 2| * h 2) * (C - 1)) + -(P * (C - 1 - (a j 0 * h 0 + a j 1 * h 1 + a j 2 * h 2)))) ≤ A * ((q j 0 * (cap s 0 - c 0) + q j 1 * (cap s 1 - c 1) + q j 2 * (cap s 2 - c 2)) * (B - 1) + (p j + (q j 0 * c 0 + q j 1 * c 1 + q j 2 * c 2)) * (B - 1 - -(a j 0 * (cap s 0 - c 0) + a j 1 * (cap s 1 - c 1) + a j 2 * (cap s 2 - c 2))))  ⊢ (long) -/ linarith only [this]

def sq3 (x : X) (i : ℕ) : ℝ := if i = 0 then ss 0 x else if i = 1 then ss 1 x else ss 2 x
lemma sq3_nonneg (x i) : 0 ≤ sq3 x i := by unfold sq3; /-> ⊢ 0 ≤ if i = 0 then ss 0 x else if i = 1 then ss 1 x else ss 2 x -/ split_ifs <;> exact ss_nonneg _ _
lemma cap_tri (x : X) {i} (hi : i < 3) : √(cap (sq3 x) i) ≤ √(cap (sq3 x) ((i + 1) % 3)) + √(cap (sq3 x) ((i + 2) % 3)) := by
  have m (a b : ℝ) : √(min a b) = min √a √b := Monotone.map_min fun _ _ => sqrt_le_sqrt
  have k {a b c f : ℝ} (h : a ≤ b + c) (hb : 0 ≤ b) (hc : 0 ≤ c) (hf : 0 ≤ f) : min a f ≤ min b f + min c f := by
    simp only [min_def]; /-> ⊢ (if a ≤ f then a else f) ≤ (if b ≤ f then b else f) + if c ≤ f then c else f -/ split_ifs <;> linarith
  simp only [cap, m]; refine k ?_ (sqrt_nonneg _) (sqrt_nonneg _) (sqrt_nonneg _)
  --> ⊢ √(sq3 x i) ≤ √(sq3 x ((i + 1) % 3)) + √(sq3 x ((i + 2) % 3))
  have := norm_sub_le x.1 x.2; have := norm_le_insert x.1 x.2; have := norm_le_insert' x.1 x.2
  --> this✝¹ : ‖x.1 - x.2‖ ≤ ‖x.1‖ + ‖x.2‖;  this✝ : ‖x.2‖ ≤ ‖x.1‖ + ‖x.1 - x.2‖
  --> this : ‖x.1‖ ≤ ‖x.2‖ + ‖x.1 - x.2‖
  interval_cases i <;> simp [sq3, ss0, ss1, ss2] <;> linarith

lemma tree_cover {N : ℕ} {lo hi : ℕ → ℕ → ℝ} {kind child : ℕ → ℕ} {Leaf : ℕ → Prop}
    (root : 0 < N ∧ ∀ i, i < 3 → lo 0 i ≤ 0 ∧ FAR ≤ hi 0 i)
    (node : ∀ b, b < N → if kind b < 3 then b < child b ∧ child b + 1 < N ∧ lo (child b + 1) (kind b) ≤ hi (child b) (kind b) ∧
        ∀ i, i < 3 → lo (child b) i ≤ lo b i ∧ hi b i ≤ hi (child b + 1) i ∧ (i = kind b ∨ hi b i ≤ hi (child b) i ∧ lo (child b + 1) i ≤ lo b i)
      else if kind b = 3 then 0 < ∑ i ∈ Finset.range 3, max 0 (√(lo b i) - √(hi b ((i + 1) % 3)) - √(hi b ((i + 2) % 3))) else Leaf b) (x : X) :
    ∃ b, Leaf b ∧ ∀ i, i < 3 → |cap (sq3 x) i - (lo b i + hi b i) / 2| ≤ (hi b i - lo b i) / 2 := by
  suffices ∀ k b, N ≤ b + k → b < N → (∀ i, i < 3 → lo b i ≤ cap (sq3 x) i ∧ cap (sq3 x) i ≤ hi b i) → _ from
    this N 0 (by simp) root.1 fun i h => ⟨(root.2 i h).1.trans (le_min (sq3_nonneg x i) (by norm_num [FAR])), (min_le_right _ _).trans (root.2 i h).2⟩
  --> ⊢ ∀ (k b : ℕ), N ≤ b + k → b < N → (∀ i < 3, lo b i ≤ cap (sq3 x) i ∧ cap (sq3 x) i ≤ hi b i) → …
  intro k; induction k with
  --> ⊢ ∀ (b : ℕ), N ≤ b + 0 → …
  | zero => intro b h1 h2; /-> b : ℕ;  h1 : N ≤ b + 0;  h2 : b < N -/ omega
  | succ k ih =>
    --> k : ℕ
    --> ih : ∀ (b : ℕ), N ≤ b + k → b < N → (∀ i < 3, lo b i ≤ cap (sq3 x) i ∧ cap (sq3 x) i ≤ hi b i) → ∃ b, Leaf b ∧ ∀ i < 3, |cap (sq3 x) i - (lo b i + hi b i) / 2| ≤ (hi b i - lo b i) / 2
    --> ⊢ ∀ (b : ℕ), N ≤ b + (k + 1) → …
    intro b h1 h2 h; have n := node b h2
    --> b : ℕ;  h1 : N ≤ b + (k + 1);  h2 : b < N
    --> h : ∀ i < 3, lo b i ≤ cap (sq3 x) i ∧ cap (sq3 x) i ≤ hi b i
    --> n : if kind b < 3 then b < child b ∧ child b + 1 < N ∧ lo (child b + 1) (kind b) ≤ hi (child b) (kind b) ∧ ∀ i < 3, lo (child b) i ≤ lo b i ∧ hi b i ≤ hi (child b + 1) i ∧ (i = kind b ∨ hi b i ≤ hi (child b) i ∧ lo (child b + 1) i ≤ lo b i) else if kind b = 3 then 0 < ∑ i ∈ Finset.range 3, max 0 (√(lo b i) - √(hi b ((i + 1) % 3)) - √(hi b ((i + 2) % 3))) else Leaf b
    split_ifs at n
    --> h✝ : kind b < 3
    --> n : b < child b ∧ child b + 1 < N ∧ lo (child b + 1) (kind b) ≤ hi (child b) (kind b) ∧ ∀ i < 3, lo (child b) i ≤ lo b i ∧ hi b i ≤ hi (child b + 1) i ∧ (i = kind b ∨ hi b i ≤ hi (child b) i ∧ lo (child b + 1) i ≤ lo b i)
    · obtain ⟨n1, n2, n3, n4⟩ := n
      --> n1 : b < child b;  n2 : child b + 1 < N;  n3 : lo (child b + 1) (kind b) ≤ hi (child b) (kind b)
      --> n4 : ∀ i < 3, lo (child b) i ≤ lo b i ∧ hi b i ≤ hi (child b + 1) i ∧ (i = kind b ∨ hi b i ≤ hi (child b) i ∧ lo (child b + 1) i ≤ lo b i)
      rcases le_total (cap (sq3 x) (kind b)) (hi (child b) (kind b)) with l | l
      --> l : cap (sq3 x) (kind b) ≤ hi (child b) (kind b)
      · exact ih (child b) (by omega) (by omega) fun i k => by have := h i k; have := n4 i k; clear ih node h n4 root; /-> h1 : N ≤ b + (k✝ + 1);  i : ℕ;  k : i < 3;  this✝ : lo b i ≤ cap (sq3 x) i ∧ cap (sq3 x) i ≤ hi b i;  this : lo (child b) i ≤ lo b i ∧ hi b i ≤ hi (child b + 1) i ∧ (i = kind b ∨ hi b i ≤ hi (child b) i ∧ lo (child b + 1) i ≤ lo b i)  ⊢ lo (child b) i ≤ cap (sq3 x) i ∧ cap (sq3 x) i ≤ hi (child b) i -/ grind
      --> l : hi (child b) (kind b) ≤ cap (sq3 x) (kind b)
      · exact ih (child b + 1) (by omega) n2 fun i k => by have := h i k; have := n4 i k; clear ih node h n4 root; /-> h1 : N ≤ b + (k✝ + 1);  i : ℕ;  k : i < 3;  this✝ : lo b i ≤ cap (sq3 x) i ∧ cap (sq3 x) i ≤ hi b i;  this : lo (child b) i ≤ lo b i ∧ hi b i ≤ hi (child b + 1) i ∧ (i = kind b ∨ hi b i ≤ hi (child b) i ∧ lo (child b + 1) i ≤ lo b i)  ⊢ lo (child b + 1) i ≤ cap (sq3 x) i ∧ cap (sq3 x) i ≤ hi (child b + 1) i -/ grind
    --> h✝¹ : ¬kind b < 3;  h✝ : kind b = 3
    --> n : 0 < ∑ i ∈ Finset.range 3, max 0 (√(lo b i) - √(hi b ((i + 1) % 3)) - √(hi b ((i + 2) % 3)))
    · refine absurd n (not_lt.2 (Finset.sum_nonpos fun i k => max_le le_rfl ?_))
      --> ih : ∀ (b : ℕ), N ≤ b + k✝ → …;  h1 : N ≤ b + (k✝ + 1);  i : ℕ;  k : i ∈ Finset.range 3
      --> ⊢ √(lo b i) - √(hi b ((i + 1) % 3)) - √(hi b ((i + 2) % 3)) ≤ 0
      rw [Finset.mem_range] at k
      --> k : i < 3
      linarith [cap_tri x k, sqrt_le_sqrt (h i k).1, sqrt_le_sqrt (h ((i + 1) % 3) (by omega)).2, sqrt_le_sqrt (h ((i + 2) % 3) (by omega)).2]
    --> h✝¹ : ¬kind b < 3;  h✝ : ¬kind b = 3;  n : Leaf b
    · exact ⟨b, n, fun i k => by rw [abs_le]; /-> ih : ∀ (b : ℕ), N ≤ b + k✝ → …;  h1 : N ≤ b + (k✝ + 1);  i : ℕ;  k : i < 3  ⊢ -((hi b i - lo b i) / 2) ≤ … ∧ cap (sq3 x) i - (lo b i + hi b i) / 2 ≤ (hi b i - lo b i) / 2 -/ constructor <;> linarith [h i k]⟩

def gau (a : ℕ → ℝ) (x : X) : ℝ := exp (-dot a (sq3 x))
lemma gau_eq (a) : gau a = fun x => exp (lin ![-a 0, -a 1, -a 2] ss x) := by
  ext x; simp [gau, dot3, sq3, lin, Fin.sum_univ_three]; /-> x : X  ⊢ -(a 2 * ss 2 x) + (-(a 1 * ss 1 x) + -(a 0 * ss 0 x)) = -(a 0 * ss 0 x) + -(a 1 * ss 1 x) + -(a 2 * ss 2 x) -/ ring
lemma gau_sm (a) : Sm (gau a) := gau_eq a ▸ (lin_sm ss_sm _).exp
def kinq (x y z : ℝ) (i : ℕ) : ℝ := if i = 0 then (1 + wc) * x * x + wc * x * y + x * z - y * z
  else if i = 1 then (1 + wc) * y * y + wc * x * y - x * z + y * z else 2 * z * z - wc * x * y + x * z + y * z
lemma Lap_gau (a x) : Lap (gau a) x =
    (82.88 * dot (kinq (a 0) (a 1) (a 2)) (sq3 x) - 124.32 * ((1 + wc) * (a 0 + a 1) + 2 * a 2)) * gau a x := by
  rw [gau_eq, Lap_comp (lin_sm ss_sm _) (fun _ => hasDerivAt_exp _) (fun _ => hasDerivAt_exp _), Lap_lin ss_sm, Gam_lin ss_sm]
  --> ⊢ rexp (lin ![-a 0, -a 1, -a 2] ss x) * ∑ p, ![-a 0, -a 1, -a 2] p * Lap (ss p) x + rexp (lin ![-a 0, -a 1, -a 2] ss x) * ∑ p, ![-a 0, -a 1, -a 2] p * ∑ q, ![-a 0, -a 1, -a 2] q * Gam (ss p) (ss q) x = … * (fun x => rexp (lin ![-a 0, -a 1, -a 2] ss x)) x
  simp [Lap_ss, Gam_ss, Fin.sum_univ_three, gs, dot3, kinq, sq3]; ring

section
variable (c : ℕ → ℝ) (a : ℕ → ℕ → ℝ) (α E1 : ℝ)
/-- Term 0 is the comparison Gaussian. Then each Gaussian of the supersolution has `m` terms, where `m` is 1 or 4. -/
def tA (m j i : ℕ) : ℝ := if j = 0 then (if i = 2 then 0 else α)
  else a ((j - 1) / m) i + if (j - 1) % m = i + 1 then (if i = 2 then 1 / 3.24 else 1 / 9) else 0
def tQ (m j i : ℕ) : ℝ := if 0 < j ∧ m = 4 ∧ (j - 1) % m = 0 then
  -82.88 * c ((j - 1) / m) * kinq (a ((j - 1) / m) 0) (a ((j - 1) / m) 1) (a ((j - 1) / m) 2) i else 0
def tP (m : ℕ) (t : ℝ) (j : ℕ) : ℝ := if m = 1 then (if j = 0 then -1 else c ((j - 1) / m)) else if j = 0 then 134.2 * α * t else
  c ((j - 1) / m) * if (j - 1) % m = 0 then
    124.32 * ((1 + wc) * (a ((j - 1) / m) 0 + a ((j - 1) / m) 1) + 2 * a ((j - 1) / m) 2) - E1 - 67.1 * α * t * t
  else if (j - 1) % m = 3 then -neutronDepth else -coreDepth

lemma gap_of_boxes {n : ℕ} (hα : 0 < α) (T : ∀ m, m = 1 ∨ m = 4 → ∀ j, j < m * n + 1 → Tame (tQ c a m j) (tA a α m j))
    (h : ∀ x : X, ∃ t C H, (0 ≤ boxLow (1 * n + 1) (tP c a α E1 1 t) (tQ c a 1) (tA a α 1) C H ∧
      0 ≤ boxLow (4 * n + 1) (tP c a α E1 4 t) (tQ c a 4) (tA a α 4) C H) ∧ ∀ i, i < 3 → |cap (sq3 x) i - C i| ≤ H i) : Gap E1 := by
  have sm (k) : Sm fun x => c k * gau (a k) x := contDiff_const.mul (gau_sm _)
  have z (m p x) : trm p (tQ c a m 0) (tA a α m 0) (sq3 x) = p * exp (-α * (ss 0 x + ss 1 x)) := by
    simp [trm, tQ, tA, dot3, sq3]; left; /-> ⊢ -(α * ss 1 x) + -(α * ss 0 x) = -(α * (ss 0 x + ss 1 x)) -/ ring
  refine gap_of_super (ContDiff.sum (s := Finset.range n) fun k _ => sm k) hα (fun x => ?_) fun x => ?_ <;>
    obtain ⟨t, C, H, ⟨h1, h4⟩, hb⟩ := h x
  --> x : X;  t : ℝ;  C H : ℕ → ℝ;  hb : ∀ i < 3, |cap (sq3 x) i - C i| ≤ H i
  --> h1 : 0 ≤ boxLow (1 * n + 1) (tP c a α E1 1 t) (tQ c a 1) (tA a α 1) C H
  --> h4 : 0 ≤ boxLow (4 * n + 1) (tP c a α E1 4 t) (tQ c a 4) (tA a α 4) C H
  --> ⊢ rexp (-α * (ss 0 x + ss 1 x)) ≤ ∑ i ∈ Finset.range n, c i * gau (a i) x
  · have := h1.trans (boxLow_le (T 1 (by simp)) (sq3_nonneg x) hb)
    --> this : 0 ≤ ∑ j ∈ Finset.range (1 * n + 1), trm (tP c a α E1 1 t j) (tQ c a 1 j) (tA a α 1 j) (sq3 x)
    rw [Finset.sum_range_succ', z] at this
    --> this : 0 ≤ ∑ k ∈ Finset.range (1 * n), trm (tP c a α E1 1 t (k + 1)) (tQ c a 1 (k + 1)) (tA a α 1 (k + 1)) (sq3 x) + tP c a α E1 1 t 0 * rexp (-α * (ss 0 x + ss 1 x))
    simpa [trm, tP, tQ, tA, dot3, gau, Nat.mod_one] using this
  --> x : X;  t : ℝ;  C H : ℕ → ℝ;  hb : ∀ i < 3, |cap (sq3 x) i - C i| ≤ H i
  --> h1 : 0 ≤ boxLow (1 * n + 1) (tP c a α E1 1 t) (tQ c a 1) (tA a α 1) C H
  --> h4 : 0 ≤ boxLow (4 * n + 1) (tP c a α E1 4 t) (tQ c a 4) (tA a α 4) C H
  --> ⊢ ∃ t, 0 ≤ -Lap (fun x => ∑ i ∈ Finset.range n, c i * gau (a i) x) x + (V x - E1) * ∑ i ∈ Finset.range n, c i * gau (a i) x + 67.1 * α * (2 * t * rexp (-α * (ss 0 x + ss 1 x)) - t ^ 2 * ∑ i ∈ Finset.range n, c i * gau (a i) x)
  · refine ⟨t, (h4.trans (boxLow_le (T 4 (by simp)) (sq3_nonneg x) hb)).trans_eq ?_⟩
    --> ⊢ ∑ j ∈ Finset.range (4 * n + 1), trm (tP c a α E1 4 t j) (tQ c a 4 j) (tA a α 4 j) (sq3 x) = …
    rw [Finset.sum_range_succ', z, Lap_sum _ sm]; clear h T h1 h4
    --> ⊢ ∑ k ∈ Finset.range (4 * n), trm (tP c a α E1 4 t (k + 1)) (tQ c a 4 (k + 1)) (tA a α 4 (k + 1)) (sq3 x) + tP c a α E1 4 t 0 * rexp (-α * (ss 0 x + ss 1 x)) = -∑ i ∈ Finset.range n, Lap (fun x => c i * gau (a i) x) x + … + …
    induction n with
    --> ⊢ ∑ k ∈ Finset.range (4 * 0), … + … = -∑ i ∈ Finset.range 0, Lap (fun x => c i * gau (a i) x) x + (V x - E1) * ∑ i ∈ Finset.range 0, c i * gau (a i) x + 67.1 * α * (… - t ^ 2 * ∑ i ∈ Finset.range 0, c i * gau (a i) x)
    | zero => simp [tP]; /-> ⊢ 134.2 * α * t * rexp (-(α * (ss 0 x + ss 1 x))) = 67.1 * α * (2 * t * rexp (-(α * (ss 0 x + ss 1 x)))) -/ ring
    | succ n ih =>
      --> ih : ∑ k ∈ Finset.range (4 * n), trm (tP c a α E1 4 t (k + 1)) (tQ c a 4 (k + 1)) (tA a α 4 (k + 1)) (sq3 x) + tP c a α E1 4 t 0 * rexp (-α * (ss 0 x + ss 1 x)) = -∑ i ∈ Finset.range n, Lap (fun x => c i * gau (a i) x) x + (V x - E1) * ∑ i ∈ Finset.range n, c i * gau (a i) x + 67.1 * α * (2 * t * rexp (-α * (ss 0 x + ss 1 x)) - t ^ 2 * ∑ i ∈ Finset.range n, c i * gau (a i) x)
      --> ⊢ ∑ k ∈ Finset.range (4 * (n + 1)), … + … = -∑ i ∈ Finset.range (n + 1), Lap (fun x => c i * gau (a i) x) x + (V x - E1) * ∑ i ∈ Finset.range (n + 1), c i * gau (a i) x + 67.1 * α * (… - t ^ 2 * ∑ i ∈ Finset.range (n + 1), c i * gau (a i) x)
      rw [mul_add_one 4 n, Finset.sum_range_add, add_right_comm, ih]; clear ih
      have e (r) (hr : r < 4) : exp (-dot (tA a α 4 (4 * n + r + 1)) (sq3 x)) = gau (a n) x *
          exp (if r = 0 then 0 else if r = 1 then -(‖x.1‖ / 3) ^ 2 else if r = 2 then -(‖x.2‖ / 3) ^ 2 else -(‖x.1 - x.2‖ / 1.8) ^ 2) := by
        rw [gau, ← exp_add]; congr 1
        --> ⊢ -… = -dot (a n) (sq3 x) + if r = 0 then 0 else …
        simp only [dot3, tA, Nat.add_sub_cancel, show (4 * n + r) / 4 = n by omega, show (4 * n + r) % 4 = r by omega]
        interval_cases r <;> simp [sq3, ss0, ss1, ss2] <;> ring
      simp only [Finset.sum_range_succ, Finset.sum_range_zero, trm]
      rw [e 3 (by decide), e 2 (by decide), e 1 (by decide), e 0 (by decide)]
      rw [Lap_smul _ (gau_sm (a n)), Lap_gau]
      simp [tP, tQ, dot3, V, Vr, Nat.mul_add_div]; norm_num; ring
end

/-! ## Integration in perimetric coordinates -/
section
open ENNReal

abbrev R3 := ℝ × ℝ × ℝ
def Jac (x y z : ℝ) : ℝ := (x + z) * (y + z) * (x + y)
def per (a b c : ℝ) : R3 := ((a - b + c) / 2, (-a + b + c) / 2, (a + b - c) / 2)
def UU (x : X) : R3 := per ‖x.1‖ ‖x.2‖ ‖x.1 - x.2‖
@[fun_prop] lemma UU_cont : Continuous UU := by unfold UU per; /-> ⊢ Continuous fun x => ((‖x.1‖ - ‖x.2‖ + ‖x.1 - x.2‖) / 2, (-‖x.1‖ + ‖x.2‖ + ‖x.1 - x.2‖) / 2, (‖x.1‖ + ‖x.2‖ - ‖x.1 - x.2‖) / 2) -/ fun_prop
abbrev half : Measure ℝ := volume.restrict (Ioi 0)
abbrev oct : Measure R3 := half.prod (half.prod half)

lemma subst1 {f f' : ℝ → ℝ} {s t : Set ℝ} (hs : MeasurableSet s) (hd : ∀ x ∈ s, HasDerivAt f (f' x) x)
    (g : ℝ → ℝ) (h1 : ∀ x ∈ s, 0 ≤ f' x ∧ f x ∈ t ∧ g (f x) = x) (h2 : ∀ y ∈ t, g y ∈ s ∧ f (g y) = y) (F : ℝ → ℝ≥0∞) :
    ∫⁻ y in t, F y = ∫⁻ x in s, .ofReal (f' x) * F (f x) := by
  have : f '' s = t := subset_antisymm (image_subset_iff.2 fun x hx => (h1 x hx).2.1) fun y hy => ⟨g y, h2 y hy⟩
  rw [← this, lintegral_image_eq_lintegral_abs_deriv_mul hs (fun x hx => (hd x hx).hasDerivWithinAt)
    (LeftInvOn.injOn (f₁' := g) fun x hx => (h1 x hx).2.2)]
  --> ⊢ ∫⁻ (x : ℝ) in s, ENNReal.ofReal |f' x| * F (f x) = ∫⁻ (x : ℝ) in s, ENNReal.ofReal (f' x) * F (f x)
  exact setLIntegral_congr_fun hs fun x hx => by rw [abs_of_nonneg (h1 x hx).1]

lemma swap1 {s t : Set ℝ} {S T : ℝ → Set ℝ} (hs : MeasurableSet s) (ht : MeasurableSet t) (hS : ∀ x, MeasurableSet (S x))
    (hT : ∀ x, MeasurableSet (T x)) (hm : MeasurableSet {p : ℝ × ℝ | p.2 ∈ S p.1})
    (h : ∀ x y, x ∈ s ∧ y ∈ S x ↔ y ∈ t ∧ x ∈ T y) {F : ℝ → ℝ → ℝ≥0∞} (hF : Measurable fun p : ℝ × ℝ => F p.1 p.2) :
    ∫⁻ x in s, ∫⁻ y in S x, F x y = ∫⁻ y in t, ∫⁻ x in T y, F x y := …  -- left out, as it's proved elsewhere

lemma plane (h : ℝ) {F : ℝ → ℝ≥0∞} (hF : Measurable F) :
    ∫⁻ p : ℝ × ℝ, F √(h ^ 2 + (p.1 ^ 2 + p.2 ^ 2)) = ∫⁻ b in Ioi |h|, .ofReal (2 * π * b) * F b := …  -- left out, as it's proved elsewhere

lemma cyl {e : Space} (he : ‖e‖ = 1) {F : ℝ × ℝ → ℝ≥0∞} (hF : Measurable F) :
    ∫⁻ v : Space, F (‖v‖, inner ℝ e v) = ∫⁻ b in Ioi 0, ∫⁻ h in Ioo (-b) b, .ofReal (2 * π * b) * F (b, h) := by
  obtain ⟨R, rfl⟩ : ∃ R : Space ≃ₗᵢ[ℝ] Space, R (ek 0) = e := ⟨_, Submodule.reflection_sub (by simp [he, ek])⟩
  --> ⊢ ∫⁻ (v : Space), F (‖v‖, inner ℝ (R (ek 0)) v) = …
  rw [← R.measurePreserving.lintegral_comp (by fun_prop)]
  --> ⊢ ∫⁻ (a : Space), F (‖R a‖, inner ℝ (R (ek 0)) (R a)) ∂volume = …
  have m := (((MeasurePreserving.id volume).prod (volume_preserving_finTwoArrow ℝ)).comp
    (volume_preserving_piFinSuccAbove (fun _ : Fin 3 => ℝ) 0)).comp (PiLp.volume_preserving_ofLp (Fin 3))
  --> m : MeasurePreserving ((Prod.map id ⇑MeasurableEquiv.finTwoArrow ∘ ⇑(MeasurableEquiv.piFinSuccAbove (fun x => ℝ) 0)) ∘ WithLp.ofLp) volume (volume.prod volume)
  trans ∫⁻ p : R3, F (√(p.1 ^ 2 + (p.2.1 ^ 2 + p.2.2 ^ 2)), p.1) ∂volume.prod volume
  --> ⊢ … = ∫⁻ (p : R3), F (√(p.1 ^ 2 + (p.2.1 ^ 2 + p.2.2 ^ 2)), p.1) ∂volume.prod volume
  · rw [← m.lintegral_comp (by fun_prop)]; congr 1; ext v
    --> v : Space  ⊢ (long)
    rw [R.norm_map, R.inner_map_map]
    simp [ek, EuclideanSpace.inner_single_left, EuclideanSpace.norm_eq, Fin.sum_univ_three, add_assoc, Fin.tail]
  --> ⊢ ∫⁻ (p : R3), F (√(p.1 ^ 2 + (p.2.1 ^ 2 + p.2.2 ^ 2)), p.1) ∂volume.prod volume = …
  rw [lintegral_prod _ (by fun_prop), lintegral_congr fun h => plane h (F := fun b => F (b, h)) (by fun_prop), ← setLIntegral_univ]
  --> ⊢ ∫⁻ (x : ℝ) in univ, ∫⁻ (b : ℝ) in Ioi |x|, ENNReal.ofReal (2 * π * b) * F (b, x) = …
  exact swap1 .univ measurableSet_Ioi (fun _ => measurableSet_Ioi) (fun _ => measurableSet_Ioo)
    (by simp only [mem_Ioi]; measurability) (by simp [abs_lt]; grind) (by fun_prop)

lemma radial {F : ℝ → ℝ≥0∞} (hF : Measurable F) : ∫⁻ v : Space, F ‖v‖ = ∫⁻ a in Ioi 0, .ofReal (4 * π * a ^ 2) * F a := by
  rw [cyl (e := ek 0) (by simp [ek]) (F := fun p => F p.1) (by fun_prop)]
  refine setLIntegral_congr_fun measurableSet_Ioi fun r (hr : 0 < r) => ?_
  simp only [setLIntegral_const, volume_Ioo]
  rw [mul_right_comm, ← ofReal_mul (by positivity)]; congr 2; ring

lemma shift1 (z : ℝ) (F : ℝ → ℝ≥0∞) : ∫⁻ b in Ioi z, F b = ∫⁻ y in Ioi 0, F (y + z) := by
  simpa using subst1 (s := Ioi 0) (t := Ioi z) measurableSet_Ioi (fun x _ => (hasDerivAt_id' x).add_const z) (· - z) (by simp) (by simp) F

lemma bipolar {w : Space} {a : ℝ} (ha : 0 < a) (hw : ‖w‖ = a) {F : R3 → ℝ≥0∞} (hF : Measurable F) :
    ∫⁻ v : Space, F (UU (w, v)) =
      ∫⁻ z in Ioo 0 a, ∫⁻ y in Ioi 0, .ofReal (4 * π * (y + z) * (a - z + y) / a) * F (a - z, y, z) := by
  have h := cyl (e := a⁻¹ • w) (by simp [norm_smul, hw, abs_of_pos ha, ha.ne'])
    (F := fun p => F (per a p.1 √(a ^ 2 - 2 * a * p.2 + p.1 ^ 2))) (by unfold per; /-> ⊢ Measurable fun p => F ((a - p.1 + √(a ^ 2 - 2 * a * p.2 + p.1 ^ 2)) / 2, (-a + p.1 + √(a ^ 2 - 2 * a * p.2 + p.1 ^ 2)) / 2, (a + p.1 - √(a ^ 2 - 2 * a * p.2 + p.1 ^ 2)) / 2) -/ fun_prop)
  --> h : ∫⁻ (v : Space), F (per a (‖v‖, inner ℝ (a⁻¹ • w) v).1 √(a ^ 2 - 2 * a * (‖v‖, inner ℝ (a⁻¹ • w) v).2 + (‖v‖, inner ℝ (a⁻¹ • w) v).1 ^ 2)) = ∫⁻ (b : ℝ) in Ioi 0, ∫⁻ (h : ℝ) in Ioo (-b) b, ENNReal.ofReal (2 * π * b) * F (per a (b, h).1 √(a ^ 2 - 2 * a * (b, h).2 + (b, h).1 ^ 2))
  refine (lintegral_congr fun v => ?_).trans (h.trans ?_)
  --> v : Space
  --> ⊢ F (UU (w, v)) = F (per a (‖v‖, inner ℝ (a⁻¹ • w) v).1 √(a ^ 2 - 2 * a * (‖v‖, inner ℝ (a⁻¹ • w) v).2 + (‖v‖, inner ℝ (a⁻¹ • w) v).1 ^ 2))
  · simp only [UU, hw, real_inner_smul_left]
    --> ⊢ F (per a ‖v‖ ‖w - v‖) = F (per a ‖v‖ √(a ^ 2 - 2 * a * (a⁻¹ * inner ℝ w v) + ‖v‖ ^ 2))
    rw [← sqrt_sq (norm_nonneg (w - v)), norm_sub_sq_real, hw]; congr 3; /-> ⊢ a ^ 2 - 2 * inner ℝ w v + ‖v‖ ^ 2 = a ^ 2 - 2 * a * (a⁻¹ * inner ℝ w v) + ‖v‖ ^ 2 -/ field_simp
  --> ⊢ ∫⁻ (b : ℝ) in Ioi 0, ∫⁻ (h : ℝ) in Ioo (-b) b, ENNReal.ofReal (2 * π * b) * F (per a (b, h).1 √(a ^ 2 - 2 * a * (b, h).2 + (b, h).1 ^ 2)) = …
  trans ∫⁻ b in Ioi 0, ∫⁻ z in Ioo 0 (min a b), .ofReal (4 * π * b * (a + b - 2 * z) / a) * F (a - z, b - z, z)
  --> ⊢ … = ∫⁻ (b : ℝ) in Ioi 0, ∫⁻ (z : ℝ) in Ioo 0 (min a b), ENNReal.ofReal (4 * π * b * (a + b - 2 * z) / a) * F (a - z, b - z, z)
  · refine setLIntegral_congr_fun measurableSet_Ioi fun b (hb : 0 < b) => ?_
    --> b : ℝ;  hb : 0 < b
    --> ⊢ ∫⁻ (h : ℝ) in Ioo (-b) b, ENNReal.ofReal (2 * π * b) * F (per a (b, h).1 √(a ^ 2 - 2 * a * (b, h).2 + (b, h).1 ^ 2)) = ∫⁻ (z : ℝ) in Ioo 0 (min a b), ENNReal.ofReal (4 * π * b * (a + b - 2 * z) / a) * F (a - z, b - z, z)
    have k {z} (hz : z ∈ Ioo 0 (min a b)) : 0 < a + b - 2 * z ∧
        √(a ^ 2 - 2 * a * ((a ^ 2 + b ^ 2 - (a + b - 2 * z) ^ 2) / (2 * a)) + b ^ 2) = a + b - 2 * z := by
      have : 0 < a + b - 2 * z := by grind
      exact ⟨this, (sqrt_eq_iff_mul_self_eq_of_pos this).2 (by field_simp; /-> ⊢ (a + b - 2 * z) ^ 2 = a ^ 2 - (a ^ 2 + b ^ 2 - (a + b - 2 * z) ^ 2) + b ^ 2 -/ ring)⟩
    rw [subst1 (s := Ioo 0 (min a b)) (f := fun z => (a ^ 2 + b ^ 2 - (a + b - 2 * z) ^ 2) / (2 * a))
      (f' := fun z => 2 * (a + b - 2 * z) / a) measurableSet_Ioo _ fun h => (a + b - √(a ^ 2 - 2 * a * h + b ^ 2)) / 2]
    --> ⊢ ∫⁻ (x : ℝ) in Ioo 0 (min a b), ENNReal.ofReal (2 * (a + b - 2 * x) / a) * (ENNReal.ofReal (2 * π * b) * F (per a (b, (a ^ 2 + b ^ 2 - (a + b - 2 * x) ^ 2) / (2 * a)).1 √(a ^ 2 - 2 * a * (b, (a ^ 2 + b ^ 2 - (a + b - 2 * x) ^ 2) / (2 * a)).2 + (b, (a ^ 2 + b ^ 2 - (a + b - 2 * x) ^ 2) / (2 * a)).1 ^ 2))) = …
    · refine setLIntegral_congr_fun measurableSet_Ioo fun z hz => ?_
      --> z : ℝ;  hz : z ∈ Ioo 0 (min a b)
      --> ⊢ ENNReal.ofReal (2 * (a + b - 2 * z) / a) * (ENNReal.ofReal (2 * π * b) * F (per a (b, (a ^ 2 + b ^ 2 - (a + b - 2 * z) ^ 2) / (2 * a)).1 √(a ^ 2 - 2 * a * (b, (a ^ 2 + b ^ 2 - (a + b - 2 * z) ^ 2) / (2 * a)).2 + (b, (a ^ 2 + b ^ 2 - (a + b - 2 * z) ^ 2) / (2 * a)).1 ^ 2))) = …
      have := (k hz).1
      --> this : 0 < a + b - 2 * z
      simp only [(k hz).2, per]; rw [← mul_assoc, ← ofReal_mul (by positivity)]; /-> ⊢ ENNReal.ofReal (2 * (a + b - 2 * z) / a * (2 * π * b)) * F ((a - b + (a + b - 2 * z)) / 2, (-a + b + (a + b - 2 * z)) / 2, (a + b - (a + b - 2 * z)) / 2) = … -/ ring_nf
    --> ⊢ ∀ x ∈ Ioo 0 (min a b), 0 ≤ 2 * (a + b - 2 * x) / a ∧ (a ^ 2 + b ^ 2 - (a + b - 2 * x) ^ 2) / (2 * a) ∈ Ioo (-b) b ∧ (a + b - √(a ^ 2 - 2 * a * ((a ^ 2 + b ^ 2 - (a + b - 2 * x) ^ 2) / (2 * a)) + b ^ 2)) / 2 = x
    · intro z hz; have := (k hz).1
      --> z : ℝ;  hz : z ∈ Ioo 0 (min a b);  this : 0 < a + b - 2 * z
      --> ⊢ 0 ≤ 2 * (a + b - 2 * z) / a ∧ (a ^ 2 + b ^ 2 - (a + b - 2 * z) ^ 2) / (2 * a) ∈ Ioo (-b) b ∧ (a + b - √(a ^ 2 - 2 * a * ((a ^ 2 + b ^ 2 - (a + b - 2 * z) ^ 2) / (2 * a)) + b ^ 2)) / 2 = z
      refine ⟨by positivity, ?_, by simp only [(k hz).2]; /-> ⊢ (a + b - (a + b - 2 * z)) / 2 = z -/ ring⟩
      --> ⊢ (a ^ 2 + b ^ 2 - (a + b - 2 * z) ^ 2) / (2 * a) ∈ Ioo (-b) b
      simp only [mem_Ioo, lt_min_iff] at hz ⊢
      --> hz : 0 < z ∧ z < a ∧ z < b
      --> ⊢ -b < (a ^ 2 + b ^ 2 - (a + b - 2 * z) ^ 2) / (2 * a) ∧ (a ^ 2 + b ^ 2 - (a + b - 2 * z) ^ 2) / (2 * a) < b
      rw [lt_div_iff₀ (by positivity), div_lt_iff₀ (by positivity)]
      --> ⊢ -b * (2 * a) < a ^ 2 + b ^ 2 - (a + b - 2 * z) ^ 2 ∧ a ^ 2 + b ^ 2 - (a + b - 2 * z) ^ 2 < b * (2 * a)
      constructor <;> nlinarith [hz.1, hz.2.1, hz.2.2]
    --> ⊢ ∀ y ∈ Ioo (-b) b, (a + b - √(a ^ 2 - 2 * a * y + b ^ 2)) / 2 ∈ Ioo 0 (min a b) ∧ (a ^ 2 + b ^ 2 - (a + b - 2 * ((a + b - √(a ^ 2 - 2 * a * y + b ^ 2)) / 2)) ^ 2) / (2 * a) = y
    · rintro h ⟨h1, h2⟩
      --> h : ℝ;  h1 : -b < h;  h2 : h < b
      --> ⊢ (a + b - √(a ^ 2 - 2 * a * h + b ^ 2)) / 2 ∈ Ioo 0 (min a b) ∧ (a ^ 2 + b ^ 2 - (a + b - 2 * ((a + b - √(a ^ 2 - 2 * a * h + b ^ 2)) / 2)) ^ 2) / (2 * a) = h
      have l : (a - b) ^ 2 < a ^ 2 - 2 * a * h + b ^ 2 := by nlinarith
      have s := sq_sqrt ((sq_nonneg _).trans l.le)
      --> s : √(a ^ 2 - 2 * a * h + b ^ 2) ^ 2 = a ^ 2 - 2 * a * h + b ^ 2
      have l' := abs_lt.1 (lt_sqrt_of_sq_lt ((sq_abs _).trans_lt l))
      --> l' : -√(a ^ 2 - 2 * a * h + b ^ 2) < a - b ∧ a - b < √(a ^ 2 - 2 * a * h + b ^ 2)
      have u : √(a ^ 2 - 2 * a * h + b ^ 2) < a + b := (sqrt_lt' (by positivity)).2 (by nlinarith)
      refine ⟨⟨by linarith, lt_min (by linarith) (by linarith)⟩, ?_⟩
      --> ⊢ (a ^ 2 + b ^ 2 - (a + b - 2 * ((a + b - √(a ^ 2 - 2 * a * h + b ^ 2)) / 2)) ^ 2) / (2 * a) = h
      rw [div_eq_iff (by positivity)]; /-> ⊢ a ^ 2 + b ^ 2 - (a + b - 2 * ((a + b - √(a ^ 2 - 2 * a * h + b ^ 2)) / 2)) ^ 2 = h * (2 * a) -/ linarith
    --> ⊢ ∀ x ∈ Ioo 0 (min a b), HasDerivAt (fun z => (a ^ 2 + b ^ 2 - (a + b - 2 * z) ^ 2) / (2 * a)) (2 * (a + b - 2 * x) / a) x
    · intro z _
      --> z : ℝ;  a✝ : z ∈ Ioo 0 (min a b)
      --> ⊢ HasDerivAt (fun z => (a ^ 2 + b ^ 2 - (a + b - 2 * z) ^ 2) / (2 * a)) (2 * (a + b - 2 * z) / a) z
      exact ((((((hasDerivAt_id' z).const_mul 2).const_sub _).fun_pow 2).const_sub _).div_const _).congr_deriv (by simp; /-> ⊢ 2 * (a + b - 2 * z) * 2 / (2 * a) = 2 * (a + b - 2 * z) / a -/ field_simp)
  --> ⊢ ∫⁻ (b : ℝ) in Ioi 0, ∫⁻ (z : ℝ) in Ioo 0 (min a b), ENNReal.ofReal (4 * π * b * (a + b - 2 * z) / a) * F (a - z, b - z, z) = …
  rw [swap1 (t := Ioo 0 a) (T := Ioi) measurableSet_Ioi measurableSet_Ioo (fun _ => measurableSet_Ioo) (fun _ => measurableSet_Ioi)
    (by simp only [mem_Ioo]; measurability) (by grind) (by fun_prop)]
  --> ⊢ ∫⁻ (y : ℝ) in Ioo 0 a, ∫⁻ (x : ℝ) in Ioi y, ENNReal.ofReal (4 * π * x * (a + x - 2 * y) / a) * F (a - y, x - y, y) = …
  refine lintegral_congr fun z => ?_
  --> z : ℝ
  --> ⊢ ∫⁻ (x : ℝ) in Ioi z, ENNReal.ofReal (4 * π * x * (a + x - 2 * z) / a) * F (a - z, x - z, z) = …
  rw [shift1]; refine lintegral_congr fun y => ?_; /-> y : ℝ  ⊢ ENNReal.ofReal (4 * π * (y + z) * (a + (y + z) - 2 * z) / a) * F (a - z, y + z - z, z) = … -/ ring_nf

lemma peri_map : Measure.map UU volume = ENNReal.ofReal (16 * π ^ 2) • oct.withDensity fun u => .ofReal (Jac u.1 u.2.1 u.2.2) := by
  refine Measure.ext_of_lintegral _ fun F hF => ?_
  --> F : R3 → ℝ≥0∞;  hF : Measurable F  ⊢ ∫⁻ (a : R3), F a ∂Measure.map UU volume = ∫⁻ (a : R3), F a ∂…
  set G : ℝ → ℝ → ℝ≥0∞ := fun a z => ∫⁻ y in Ioi 0, .ofReal (4 * π * (y + z) * (a - z + y) / a) * F (a - z, y, z)
  have mG : Measurable fun p : ℝ × ℝ => G p.1 p.2 := Measurable.lintegral_prod_right (by fun_prop)
  have mH : Measurable fun a : ℝ => ∫⁻ z in Ioo 0 a, G a z := by
    simp only [← lintegral_indicator measurableSet_Ioo]
    --> ⊢ Measurable fun a => ∫⁻ (a_1 : ℝ), (Ioo 0 a).indicator (G a) a_1
    exact (mG.indicator (s := {p : ℝ × ℝ | 0 < p.2 ∧ p.2 < p.1}) (by measurability)).lintegral_prod_right' (ν := volume)
  rw [lintegral_map hF (by fun_prop), Measure.volume_eq_prod, lintegral_prod _ (by fun_prop)]
  --> ⊢ ∫⁻ (x : Space) (y : Space), F (UU (x, y)) = …
  rw [lintegral_congr_ae (g := fun w => ∫⁻ z in Ioo 0 ‖w‖, G ‖w‖ z)
    ((volume.ae_ne (0 : Space)).mono fun w hw => bipolar (norm_pos_iff.2 hw) rfl hF), radial mH]
  --> ⊢ ∫⁻ (a : ℝ) in Ioi 0, ENNReal.ofReal (4 * π * a ^ 2) * ∫⁻ (z : ℝ) in Ioo 0 a, G a z = …
  simp only [← lintegral_const_mul' _ _ ofReal_ne_top]
  --> ⊢ ∫⁻ (a : ℝ) in Ioi 0, ∫⁻ (a_1 : ℝ) in Ioo 0 a, ENNReal.ofReal (4 * π * a ^ 2) * G a a_1 = …
  rw [swap1 (t := Ioi 0) (T := Ioi) measurableSet_Ioi measurableSet_Ioi (fun _ => measurableSet_Ioo) (fun _ => measurableSet_Ioi)
    (by simp only [mem_Ioo]; measurability) (by grind) (Measurable.mul (by fun_prop) mG), lintegral_congr fun z => shift1 z _,
    lintegral_lintegral_swap (Measurable.mul (by fun_prop) (mG.comp (f := fun p : ℝ × ℝ => (p.2 + p.1, p.1)) (by fun_prop))).aemeasurable]
  --> ⊢ ∫⁻ (y : ℝ) (x : ℝ) in Ioi 0, ENNReal.ofReal (4 * π * (y + x) ^ 2) * G (y + x) x = …
  unfold Jac
  --> ⊢ … = ∫⁻ (a : R3), F a ∂ENNReal.ofReal (16 * π ^ 2) • oct.withDensity fun u => ENNReal.ofReal ((u.1 + u.2.2) * (u.2.1 + u.2.2) * (u.1 + u.2.1))
  rw [lintegral_smul_measure, lintegral_withDensity_eq_lintegral_mul _ (by fun_prop) hF, smul_eq_mul,
    ← lintegral_const_mul' _ _ ofReal_ne_top, lintegral_prod _ (by fun_prop)]
  --> ⊢ … = ∫⁻ (x : ℝ), ∫⁻ (y : ℝ × ℝ), ENNReal.ofReal (16 * π ^ 2) * ((fun u => …) * F) (x, y) ∂half.prod half ∂half
  refine setLIntegral_congr_fun measurableSet_Ioi fun x (hx : 0 < x) => ?_
  --> x : ℝ;  hx : 0 < x
  --> ⊢ ∫⁻ (x_1 : ℝ) in Ioi 0, ENNReal.ofReal (4 * π * (x + x_1) ^ 2) * G (x + x_1) x_1 = …
  rw [lintegral_prod_symm _ (by fun_prop)]
  --> ⊢ … = ∫⁻ (y : ℝ), ∫⁻ (x_1 : ℝ), ENNReal.ofReal (16 * π ^ 2) * … (x, x_1, y) ∂half ∂half
  refine setLIntegral_congr_fun measurableSet_Ioi fun z (hz : 0 < z) => ?_
  --> z : ℝ;  hz : 0 < z
  --> ⊢ ENNReal.ofReal (4 * π * (x + z) ^ 2) * G (x + z) z = ∫⁻ (x_1 : ℝ), ENNReal.ofReal (16 * π ^ 2) * … (x, x_1, z) ∂half
  simp only [G, ← lintegral_const_mul' _ _ ofReal_ne_top]
  --> ⊢ ∫⁻ (a : ℝ) in Ioi 0, … * (ENNReal.ofReal (4 * π * (a + z) * (x + z - z + a) / (x + z)) * F (x + z - z, a, z)) = …
  refine lintegral_congr fun y => ?_
  --> y : ℝ
  --> ⊢ … * (ENNReal.ofReal (4 * π * (y + z) * (x + z - z + y) / (x + z)) * F (x + z - z, y, z)) = ENNReal.ofReal (16 * π ^ 2) * … (x, y, z)
  simp only [Pi.mul_apply, ← mul_assoc, add_sub_cancel_right]
  --> ⊢ … * ENNReal.ofReal (4 * π * (y + z) * (x + y) / (x + z)) * F (x, y, z) = ENNReal.ofReal (16 * π ^ 2) * ENNReal.ofReal ((x + z) * (y + z) * (x + y)) * F (x, y, z)
  rw [← ofReal_mul (by positivity), ← ofReal_mul (by positivity)]; congr 2; field_simp; /-> ⊢ 4 ^ 2 * (y + z) * (x + y) = (y + z) * (x + y) * 16 -/ ring
end

def Pos (u : R3) : Prop := 0 < u.1 ∧ 0 < u.2.1 ∧ 0 < u.2.2
lemma oct_pos : ∀ᵐ u ∂oct, Pos u := by
  simp only [oct, half, Measure.prod_restrict]
  --> ⊢ ∀ᵐ (u : R3) ∂(volume.prod (volume.prod volume)).restrict (Ioi 0 ×ˢ Ioi 0 ×ˢ Ioi 0), Pos u
  exact ae_restrict_mem (measurableSet_Ioi.prod (measurableSet_Ioi.prod measurableSet_Ioi))
lemma Pos.jac {u} (h : Pos u) : 0 < Jac u.1 u.2.1 u.2.2 := by obtain ⟨a, b, c⟩ := h; unfold Jac; /-> a : 0 < u.1;  b : 0 < u.2.1;  c : 0 < u.2.2  ⊢ 0 < (u.1 + u.2.2) * (u.2.1 + u.2.2) * (u.1 + u.2.1) -/ positivity
lemma UU_pos : ∀ᵐ x, Pos (UU x) := ae_of_ae_map UU_cont.aemeasurable (by
  --> ⊢ ∀ᵐ (y : R3) ∂Measure.map UU volume, Pos y
  rw [peri_map]; /-> ⊢ ∀ᵐ (y : R3) ∂ENNReal.ofReal (16 * π ^ 2) • oct.withDensity fun u => ENNReal.ofReal (Jac u.1 u.2.1 u.2.2), Pos y -/ exact Measure.ae_smul_measure ((withDensity_absolutelyContinuous _ _).ae_le oct_pos) _)
lemma peri {F : R3 → ℝ} (hF : Measurable F) : ∫ x, F (UU x) = 16 * π ^ 2 * ∫ u, Jac u.1 u.2.1 u.2.2 * F u ∂oct := by
  rw [← integral_map UU_cont.aemeasurable hF.aestronglyMeasurable, peri_map, integral_smul_measure,
    integral_withDensity_eq_integral_toReal_smul (by unfold Jac; fun_prop) (by simp), ENNReal.toReal_ofReal (by positivity), smul_eq_mul]
  --> ⊢ 16 * π ^ 2 * ∫ (x : R3), (ENNReal.ofReal (Jac x.1 x.2.1 x.2.2)).toReal • F x ∂oct = …
  congr 1; /-> ⊢ ∫ (x : R3), (ENNReal.ofReal (Jac x.1 x.2.1 x.2.2)).toReal • F x ∂oct = ∫ (u : R3), Jac u.1 u.2.1 u.2.2 * F u ∂oct -/ exact integral_congr_ae (oct_pos.mono fun u hu => by simp [hu.jac.le])

/-! ## Approximating functions of the three distances by test functions -/

def et (n : ℕ) : ℝ := 1 / (n + 1)
lemma et_pos (n) : 0 < et n := by unfold et; positivity
lemma et_le (n) : et n ≤ 1 := div_le_one_of_le₀ (by simp) (by positivity)
lemma et_lim : Tendsto et atTop (𝓝 0) := tendsto_one_div_add_atTop_nhds_zero_nat
def ds (p : Fin 3) (u : R3) : ℝ := ![u.1 + u.2.2, u.2.1 + u.2.2, u.1 + u.2.1] p
def co (i : Fin 3) (u : R3) : ℝ := ![u.1, u.2.1, u.2.2] i
lemma ds_UU (p x) : ds p (UU x) = rr 0 p x := by fin_cases p <;> simp [ds, UU, per, rr, ss0, ss1, ss2] <;> ring
lemma Pos.ds {u} (h : Pos u) (p) : 0 < ds p u := by obtain ⟨a, b, c⟩ := h; /-> a : 0 < u.1;  b : 0 < u.2.1;  c : 0 < u.2.2 -/ fin_cases p <;> simp [Halo.ds] <;> positivity
lemma rr_nonneg (η p x) : 0 ≤ rr η p x := sqrt_nonneg _
lemma rr_ge (n p x) : rr 0 p x ≤ rr (et n) p x := sqrt_le_sqrt (by linarith [et_pos n])
lemma rr_lim (p x) : Tendsto (fun n => rr (et n) p x) atTop (𝓝 (ds p (UU x))) := ds_UU p x ▸ (et_lim.const_add _).sqrt
def SS (x : X) : ℝ := 1 + ∑ p, rr 0 p x
def sing (x : X) : ℝ := 1 + ∑ p, (rr 0 p x)⁻¹
lemma SS_ge (p x) : 1 + rr 0 p x ≤ SS x := by
  unfold SS; gcongr; /-> ⊢ rr 0 p x ≤ ∑ p, rr 0 p x -/ exact Finset.single_le_sum (fun p _ => rr_nonneg 0 p x) (Finset.mem_univ p)
lemma sing_ge (p x) : 1 + (rr 0 p x)⁻¹ ≤ sing x := by
  unfold sing; gcongr; /-> ⊢ (rr 0 p x)⁻¹ ≤ ∑ p, (rr 0 p x)⁻¹ -/ exact Finset.single_le_sum (fun p _ => inv_nonneg.2 (rr_nonneg 0 p x)) (Finset.mem_univ p)
lemma SS_one (x) : 1 ≤ SS x := by linarith [SS_ge 0 x, rr_nonneg 0 0 x]
lemma sing_one (x) : 1 ≤ sing x := by linarith [sing_ge 0 x, inv_nonneg.2 (rr_nonneg 0 0 x)]

/-- Dominated convergence, with growth of order `k` and singularities of order `p`. -/
def Cv (k : ℤ) (p : ℕ) (F : ℕ → X → ℝ) (f : R3 → ℝ) : Prop :=
  (∃ C : ℝ, ∀ n x, Pos (UU x) → |F n x| ≤ C * (SS x ^ k * sing x ^ p)) ∧
    ∀ x, Pos (UU x) → Tendsto (fun n => F n x) atTop (𝓝 (f (UU x)))

namespace Cv
variable {k l : ℤ} {p q : ℕ} {F G : ℕ → X → ℝ} {f g : R3 → ℝ}
lemma mono (h : Cv k p F f) (hk : k ≤ l := by decide) (hp : p ≤ q := by decide) : Cv l q F f := by
  obtain ⟨⟨C, h⟩, t⟩ := h
  --> t : ∀ (x : X), Pos (UU x) → Tendsto (fun n => F n x) atTop (𝓝 (f (UU x)));  C : ℝ
  --> h : ∀ (n : ℕ) (x : X), Pos (UU x) → |F n x| ≤ C * (SS x ^ k * sing x ^ p)
  refine ⟨⟨|C|, fun n x hx => (h n x hx).trans ?_⟩, t⟩
  --> n : ℕ;  x : X;  hx : Pos (UU x)  ⊢ C * (SS x ^ k * sing x ^ p) ≤ |C| * (SS x ^ l * sing x ^ q)
  have := SS_one x; have := sing_one x; have := le_abs_self C; /-> this✝¹ : 1 ≤ SS x;  this✝ : 1 ≤ sing x;  this : C ≤ |C| -/ gcongr <;> assumption
lemma congr (h : Cv k p F f) (h1 : ∀ n x, G n x = F n x) (h2 : ∀ u, Pos u → g u = f u) : Cv k p G g := by
  simp only [Cv, h1]; /-> ⊢ (∃ C, ∀ (n : ℕ) (x : X), Pos (UU x) → |F n x| ≤ C * (SS x ^ k * sing x ^ p)) ∧ ∀ (x : X), Pos (UU x) → Tendsto (fun n => F n x) atTop (𝓝 (g (UU x))) -/ exact ⟨h.1, fun x hx => h2 _ hx ▸ h.2 x hx⟩
lemma const (c : ℝ) : Cv 0 0 (fun _ _ => c) fun _ => c := ⟨⟨|c|, by simp⟩, by simp⟩
lemma zero : Cv k p (fun _ _ => 0) fun _ => 0 := ⟨⟨0, by simp⟩, by simp⟩
lemma add' (h : Cv k p F f) (h' : Cv k p G g) : Cv k p (fun n x => F n x + G n x) fun u => f u + g u := by
  obtain ⟨⟨C, h⟩, t⟩ := h; obtain ⟨⟨D, h'⟩, t'⟩ := h'
  --> t : ∀ (x : X), Pos (UU x) → Tendsto (fun n => F n x) atTop (𝓝 (f (UU x)));  C : ℝ
  --> h : ∀ (n : ℕ) (x : X), Pos (UU x) → |F n x| ≤ C * (SS x ^ k * sing x ^ p)
  --> t' : ∀ (x : X), Pos (UU x) → Tendsto (fun n => G n x) atTop (𝓝 (g (UU x)));  D : ℝ
  --> h' : ∀ (n : ℕ) (x : X), Pos (UU x) → |G n x| ≤ D * (SS x ^ k * sing x ^ p)
  exact ⟨⟨C + D, fun n x hx => by linarith [abs_add_le (F n x) (G n x), h n x hx, h' n x hx]⟩, fun x hx => (t x hx).add (t' x hx)⟩
lemma add (h : Cv k p F f) (h' : Cv l q G g) : Cv (max k l) (max p q) (fun n x => F n x + G n x) fun u => f u + g u :=
  (h.mono (le_max_left _ _) (le_max_left _ _)).add' (h'.mono (le_max_right _ _) (le_max_right _ _))
lemma mul (h : Cv k p F f) (h' : Cv l q G g) : Cv (k + l) (p + q) (fun n x => F n x * G n x) fun u => f u * g u := by
  obtain ⟨⟨C, h⟩, t⟩ := h; obtain ⟨⟨D, h'⟩, t'⟩ := h'
  --> t : ∀ (x : X), Pos (UU x) → Tendsto (fun n => F n x) atTop (𝓝 (f (UU x)));  C : ℝ
  --> h : ∀ (n : ℕ) (x : X), Pos (UU x) → |F n x| ≤ C * (SS x ^ k * sing x ^ p)
  --> t' : ∀ (x : X), Pos (UU x) → Tendsto (fun n => G n x) atTop (𝓝 (g (UU x)));  D : ℝ
  --> h' : ∀ (n : ℕ) (x : X), Pos (UU x) → |G n x| ≤ D * (SS x ^ l * sing x ^ q)
  refine ⟨⟨C * D, fun n x hx => (abs_mul_le (h n x hx) (h' n x hx)).trans_eq ?_⟩, fun x hx => (t x hx).mul (t' x hx)⟩
  --> n : ℕ;  x : X;  hx : Pos (UU x)
  --> ⊢ C * (SS x ^ k * sing x ^ p) * (D * (SS x ^ l * sing x ^ q)) = C * D * (SS x ^ (k + l) * sing x ^ (p + q))
  rw [zpow_add₀ (by linarith [SS_one x])]; /-> ⊢ C * (SS x ^ k * sing x ^ p) * (D * (SS x ^ l * sing x ^ q)) = C * D * (SS x ^ k * SS x ^ l * sing x ^ (p + q)) -/ ring
lemma smul (h : Cv k p F f) (c : ℝ) : Cv k p (fun n x => c * F n x) fun u => c * f u := by simpa using (const c).mul h
lemma sub (h : Cv k p F f) (h' : Cv l q G g) : Cv (max k l) (max p q) (fun n x => F n x - G n x) fun u => f u - g u :=
  (h.add (h'.smul (-1))).congr (fun _ _ => by ring) fun _ _ => by ring
lemma sum3 {F : Fin 3 → ℕ → X → ℝ} {f : Fin 3 → R3 → ℝ} (h : ∀ i, Cv k p (F i) (f i)) :
    Cv k p (fun n x => ∑ i, F i n x) fun u => ∑ i, f i u := by
  simpa only [Fin.sum_univ_three] using ((h 0).add' (h 1)).add' (h 2)
end Cv

lemma dominating : ∃ B : X → ℝ, Integrable B ∧ ∀ x, Pos (UU x) → SS x ^ (-10 : ℤ) * sing x ^ 2 ≤ B x := by
  set g : ℝ → ℝ := fun r => (r ^ 2)⁻¹ * (1 + r ^ 2)⁻¹
  have ig : Integrable fun v : Space => g ‖v‖ := (integrable_fun_norm_addHaar volume).2 <|
    integrable_inv_one_add_sq.integrableOn.congr_fun (fun r (hr : 0 < r) => by simp [g, hr.ne']) measurableSet_Ioi
  have i1 : Integrable fun x : X => g ‖x.1‖ * g ‖x.2‖ := ig.mul_prod ig
  have i2 : Integrable fun x : X => g ‖x.2‖ * g ‖x.1 - x.2‖ := ig.convolution_integrand (ContinuousLinearMap.mul ℝ ℝ) ig
  refine ⟨fun x => 4 * (g (rr 0 0 x) * g (rr 0 1 x) + g (rr 0 1 x) * g (rr 0 2 x)),
    by simpa [rr, ss0, ss1, ss2] using (i1.fun_add i2).const_mul 4, fun x hx => ?_⟩
  --> x : X;  hx : Pos (UU x)
  --> ⊢ SS x ^ (-10) * sing x ^ 2 ≤ (fun x => 4 * (g (rr 0 0 x) * g (rr 0 1 x) + g (rr 0 1 x) * g (rr 0 2 x))) x
  have r0 (p) : 0 < rr 0 p x := ds_UU p x ▸ hx.ds p
  have S1 := SS_one x
  --> S1 : 1 ≤ SS x
  have h (p) : (1 + (rr 0 p x)⁻¹ ^ 2) / SS x ^ 4 ≤ g (rr 0 p x) := by
    have := r0 p
    --> this : 0 < rr 0 p x
    have : (1 + rr 0 p x ^ 2) ^ 2 ≤ SS x ^ 4 := by grw [← SS_ge p x, show 4 = 2 * 2 from rfl, pow_mul]; gcongr; /-> ⊢ 1 + rr 0 p x ^ 2 ≤ (1 + rr 0 p x) ^ 2 -/ linarith
    grw [← this]; apply le_of_eq; simp only [g]; field_simp; /-> ⊢ rr 0 p x ^ 2 + 1 = 1 + rr 0 p x ^ 2 -/ ring
  have a1 := mul_le_mul (h 0) (h 1) (by positivity) (by positivity)
  --> a1 : (1 + (rr 0 0 x)⁻¹ ^ 2) / SS x ^ 4 * ((1 + (rr 0 1 x)⁻¹ ^ 2) / SS x ^ 4) ≤ g (rr 0 0 x) * g (rr 0 1 x)
  have a2 := mul_le_mul (h 1) (h 2) (by positivity) (by positivity)
  --> a2 : (1 + (rr 0 1 x)⁻¹ ^ 2) / SS x ^ 4 * ((1 + (rr 0 2 x)⁻¹ ^ 2) / SS x ^ 4) ≤ g (rr 0 1 x) * g (rr 0 2 x)
  beta_reduce
  --> ⊢ SS x ^ (-10) * sing x ^ 2 ≤ 4 * (g (rr 0 0 x) * g (rr 0 1 x) + g (rr 0 1 x) * g (rr 0 2 x))
  grw [← a1, ← a2, zpow_le_zpow_right₀ S1 (show (-10 : ℤ) ≤ -8 by decide), sing, Fin.sum_univ_three]
  --> ⊢ SS x ^ (-8) * (1 + ((rr 0 0 x)⁻¹ + (rr 0 1 x)⁻¹ + (rr 0 2 x)⁻¹)) ^ 2 ≤ 4 * ((1 + (rr 0 0 x)⁻¹ ^ 2) / SS x ^ 4 * ((1 + (rr 0 1 x)⁻¹ ^ 2) / SS x ^ 4) + (1 + (rr 0 1 x)⁻¹ ^ 2) / SS x ^ 4 * ((1 + (rr 0 2 x)⁻¹ ^ 2) / SS x ^ 4))
  generalize (rr 0 0 x)⁻¹ = a; generalize (rr 0 1 x)⁻¹ = b; generalize (rr 0 2 x)⁻¹ = c
  --> a b c : ℝ
  --> ⊢ SS x ^ (-8) * (1 + (a + b + c)) ^ 2 ≤ 4 * ((1 + a ^ 2) / SS x ^ 4 * ((1 + b ^ 2) / SS x ^ 4) + (1 + b ^ 2) / SS x ^ 4 * ((1 + c ^ 2) / SS x ^ 4))
  rw [zpow_neg, zpow_ofNat]; field_simp
  --> ⊢ (1 + (a + b + c)) ^ 2 ≤ 4 * (1 + b ^ 2) * (1 + a ^ 2 + (1 + c ^ 2))
  linarith only [sq_nonneg (a - b), sq_nonneg (a - c), sq_nonneg (b - c), sq_nonneg (a - 1), sq_nonneg (b - 1), sq_nonneg (c - 1),
    sq_nonneg (a * b), sq_nonneg (b * c), sq_nonneg b]

lemma Cv.int {k p F f} (h : Cv k p F f) (cF : ∀ n, Continuous (F n)) (mf : Measurable f) {g : R3 → ℝ}
    (e : ∀ u, Pos u → Jac u.1 u.2.1 u.2.2 * f u = g u) (hk : k ≤ -10 := by decide) (hp : p ≤ 2 := by decide) :
    Tendsto (fun n => ∫ x, F n x) atTop (𝓝 (16 * π ^ 2 * ∫ u, g u ∂oct)) := by
  obtain ⟨⟨C, h⟩, t⟩ := h.mono hk hp
  --> t : ∀ (x : X), Pos (UU x) → Tendsto (fun n => F n x) atTop (𝓝 (f (UU x)));  C : ℝ
  --> h : ∀ (n : ℕ) (x : X), Pos (UU x) → |F n x| ≤ C * (SS x ^ (-10) * sing x ^ 2)
  obtain ⟨B, iB, hB⟩ := dominating
  --> B : X → ℝ;  iB : Integrable B volume;  hB : ∀ (x : X), Pos (UU x) → SS x ^ (-10) * sing x ^ 2 ≤ B x
  rw [← integral_congr_ae (oct_pos.mono e), ← peri mf]
  --> ⊢ Tendsto (fun n => ∫ (x : X), F n x) atTop (𝓝 (∫ (x : X), f (UU x)))
  refine tendsto_integral_of_dominated_convergence _ (fun n => (cF n).aestronglyMeasurable) (iB.const_mul |C|)
    (fun n => UU_pos.mono fun x hx => (h n x hx).trans ?_) (UU_pos.mono t)
  --> n : ℕ;  x : X;  hx : Pos (UU x)  ⊢ C * (SS x ^ (-10) * sing x ^ 2) ≤ |C| * B x
  have := SS_one x
  --> this : 1 ≤ SS x
  exact mul_le_mul (le_abs_self C) (hB x hx) (by positivity) (abs_nonneg C)

lemma cv_rr (p) : Cv 1 0 (fun n => rr (et n) p) (ds p) := by
  refine ⟨⟨1, fun n x _ => ?_⟩, fun x _ => rr_lim p x⟩
  --> n : ℕ;  x : X;  x✝ : Pos (UU x)  ⊢ |(fun n => rr (et n) p) n x| ≤ 1 * (SS x ^ 1 * sing x ^ 0)
  have : rr 0 p x ^ 2 = ss p x := by simp [rr, ss_nonneg]
  simp only [zpow_one, pow_zero, mul_one, one_mul]
  --> ⊢ |rr (et n) p x| ≤ SS x
  exact (abs_le_of_sq_le_sq (by linarith [rr_sq (et_pos n) p x, et_le n, rr_nonneg 0 p x]) (by linarith [rr_nonneg 0 p x])).trans (SS_ge p x)
lemma cv_Lap_rr (p) : Cv 0 1 (fun n => Lap (rr (et n) p)) fun u => 20.72 * ![1 + wc, 1 + wc, 2] p * (2 / ds p u) := by
  refine (Cv.smul (F := fun n x => (2 + et n / rr (et n) p x ^ 2) / rr (et n) p x) ⟨⟨3, fun n x hx => ?_⟩, fun x hx => ?_⟩ _).congr
    (fun n x => by rw [Lap_rr (et_pos n), mul_div_assoc]) fun _ _ => rfl
  --> n : ℕ;  x : X;  hx : Pos (UU x)
  --> ⊢ |(fun n x => (2 + et n / rr (et n) p x ^ 2) / rr (et n) p x) n x| ≤ 3 * (SS x ^ 0 * sing x ^ 1)
  · have := et_pos n; have r := rr_pos this p x; have r0 : 0 < rr 0 p x := ds_UU p x ▸ hx.ds p
    --> this : 0 < et n;  r : 0 < rr (et n) p x
    have h : et n / rr (et n) p x ^ 2 ≤ 1 := div_le_one_of_le₀ (by linarith [rr_sq this p x, ss_nonneg p x]) (by positivity)
    beta_reduce; rw [abs_of_pos (by positivity)]; grw [h, ← rr_ge n p x]
    --> ⊢ (2 + 1) / rr 0 p x ≤ 3 * (SS x ^ 0 * sing x ^ 1)
    simp only [zpow_zero, div_eq_mul_inv]; /-> ⊢ (2 + 1) * (rr 0 p x)⁻¹ ≤ 3 * (1 * sing x ^ 1) -/ linarith [sing_ge p x]
  --> x : X;  hx : Pos (UU x)
  --> ⊢ Tendsto (fun n => (fun n x => (2 + et n / rr (et n) p x ^ 2) / rr (et n) p x) n x) atTop (𝓝 (2 / ds p (UU x)))
  · have := hx.ds p
    --> this : 0 < ds p (UU x)
    simpa [Pi.div_def] using ((et_lim.div ((rr_lim p x).pow 2) (by positivity)).const_add 2).div (rr_lim p x) this.ne'
lemma cv_Gam_rr (p q) : Cv 0 0 (fun n => Gam (rr (et n) p) (rr (et n) q))
    fun u => 10.36 * gs (ds 0 u ^ 2) (ds 1 u ^ 2) (ds 2 u ^ 2) p q / (ds p u * ds q u) := by
  refine ⟨⟨42, fun n x _ => ?_⟩, fun x hx => ?_⟩
  --> n : ℕ;  x : X;  x✝ : Pos (UU x)
  --> ⊢ |(fun n => Gam (rr (et n) p) (rr (et n) q)) n x| ≤ 42 * (SS x ^ 0 * sing x ^ 0)
  · have h (p) : Gam (rr (et n) p) (rr (et n) p) x ≤ 42 := by
      have : 0 ≤ et n / rr (et n) p x ^ 2 := by have := et_pos n; /-> this : 0 < et n -/ positivity
      rw [Gam_rr_self (et_pos n)]; generalize et n / rr (et n) p x ^ 2 = t at *
      --> t : ℝ;  this : 0 ≤ t  ⊢ 20.72 * ![1 + wc, 1 + wc, 2] p * (1 - t) ≤ 42
      fin_cases p <;> simp <;> nlinarith [wc_pos, wc_le]
    have k (f g) : |Gam f g x| ≤ (Gam f f x + Gam g g x) / 2 := by
      simp only [Gam, ← Finset.sum_add_distrib, Finset.sum_div]
      --> ⊢ |∑ d, wt d * (pd d f x * pd d g x)| ≤ ∑ i, (wt i * (pd i f x * pd i f x) + wt i * (pd i g x * pd i g x)) / 2
      exact (Finset.abs_sum_le_sum_abs _ _).trans (Finset.sum_le_sum fun d _ => amgm
        (mul_nonneg (wt_pos d).le (mul_self_nonneg _)) (mul_nonneg (wt_pos d).le (mul_self_nonneg _)) (by linarith))
    simp; /-> ⊢ |Gam (rr (et n) p) (rr (et n) q) x| ≤ 42 -/ linarith [h p, h q, k (rr (et n) p) (rr (et n) q)]
  --> x : X;  hx : Pos (UU x)  ⊢ Tendsto (fun n => … n x) atTop (𝓝 ((fun u => …) (UU x)))
  · have e (p) : ds p (UU x) ^ 2 = ss p x := by simp [ds_UU, rr, ss_nonneg]
    simp only [Gam_rr (et_pos _), e]
    --> ⊢ Tendsto (fun n => 10.36 * gs (ss 0 x) (ss 1 x) (ss 2 x) p q / (rr (et n) p x * rr (et n) q x)) atTop (𝓝 (10.36 * gs (ss 0 x) (ss 1 x) (ss 2 x) p q / (ds p (UU x) * ds q (UU x))))
    exact tendsto_const_nhds.div ((rr_lim p x).mul (rr_lim q x)) (mul_pos (hx.ds p) (hx.ds q)).ne'

def Mx : Fin 3 → Fin 3 → ℝ := ![![1/2, -1/2, 1/2], ![-1/2, 1/2, 1/2], ![1/2, 1/2, -1/2]]
def Un (i : Fin 3) (n : ℕ) : X → ℝ := lin (Mx i) (rr (et n))
lemma Un_sm (i n) : Sm (Un i n) := lin_sm (rr_sm (et_pos n)) _
lemma Un_pos (i n x) : 0 < Un i n x := by
  have h (p q r) (h : rr 0 r x ≤ rr 0 p x + rr 0 q x) : rr (et n) r x < rr (et n) p x + rr (et n) q x := by
    have e (p) : rr (et n) p x ^ 2 = rr 0 p x ^ 2 + et n := by rw [rr_sq (et_pos n)]; /-> ⊢ ss p x + et n = rr 0 p x ^ 2 + et n -/ simp [rr, ss_nonneg]
    refine lt_of_pow_lt_pow_left₀ 2 (add_nonneg (rr_nonneg _ _ _) (rr_nonneg _ _ _)) ?_
    --> ⊢ rr (et n) r x ^ 2 < (rr (et n) p x + rr (et n) q x) ^ 2
    linarith [e p, e q, e r, et_pos n, pow_le_pow_left₀ (rr_nonneg _ _ _) h 2,
      mul_le_mul (rr_ge n p x) (rr_ge n q x) (rr_nonneg _ _ _) (rr_nonneg _ _ _)]
  have a := h 0 1 2 (by simpa [rr, ss0, ss1, ss2] using norm_sub_le _ _)
  --> a : rr (et n) 2 x < rr (et n) 0 x + rr (et n) 1 x
  have b := h 0 2 1 (by simpa [rr, ss0, ss1, ss2] using norm_le_insert _ _)
  --> b : rr (et n) 1 x < rr (et n) 0 x + rr (et n) 2 x
  have c := h 1 2 0 (by simpa [rr, ss0, ss1, ss2] using norm_le_insert' _ _)
  --> c : rr (et n) 0 x < rr (et n) 1 x + rr (et n) 2 x
  fin_cases i <;> simp [Un, lin, Mx, Fin.sum_univ_three] <;> linarith
lemma Un_lim (i x) : Tendsto (fun n => Un i n x) atTop (𝓝 (co i (UU x))) := by
  have : co i (UU x) = ∑ p, Mx i p * ds p (UU x) := by fin_cases i <;> simp [co, ds, Mx, Fin.sum_univ_three] <;> ring
  rw [this]; /-> ⊢ Tendsto (fun n => Un i n x) atTop (𝓝 (∑ p, Mx i p * ds p (UU x))) -/ exact tendsto_finset_sum _ fun p _ => (rr_lim p x).const_mul _
lemma SS_le (n x) : SS x ≤ 1 + 2 * (Un 0 n x + Un 1 n x + Un 2 n x) := by
  simp [SS, Un, lin, Mx, Fin.sum_univ_three]; /-> ⊢ rr 0 0 x + rr 0 1 x + rr 0 2 x ≤ 2 * (2⁻¹ * rr (et n) 0 x + -1 / 2 * rr (et n) 1 x + 2⁻¹ * rr (et n) 2 x + (-1 / 2 * rr (et n) 0 x + 2⁻¹ * rr (et n) 1 x + 2⁻¹ * rr (et n) 2 x) + (2⁻¹ * rr (et n) 0 x + 2⁻¹ * rr (et n) 1 x + -1 / 2 * rr (et n) 2 x)) -/ linarith [rr_ge n 0 x, rr_ge n 1 x, rr_ge n 2 x]

def Fam (A : ℕ → ℝ → ℝ) (a : ℝ → ℝ) : Prop := (∃ C : ℝ, ∀ n u, 0 < u → |A n u| ≤ C / (1 + u) ^ 8) ∧
  ∀ u (v : ℕ → ℝ), 0 < u → Tendsto v atTop (𝓝 u) → Tendsto (fun n => A n (v n)) atTop (𝓝 (a u))
lemma cv_prod {A B C a b c} (ha : Fam A a) (hb : Fam B b) (hc : Fam C c) :
    Cv (-8) 0 (fun n x => A n (Un 0 n x) * B n (Un 1 n x) * C n (Un 2 n x)) fun u => a u.1 * b u.2.1 * c u.2.2 := by
  obtain ⟨⟨P, hP⟩, ta⟩ := ha; obtain ⟨⟨Q, hQ⟩, tb⟩ := hb; obtain ⟨⟨R, hR⟩, tc⟩ := hc
  --> ta : ∀ (u : ℝ) (v : ℕ → ℝ), 0 < u → Tendsto v atTop (𝓝 u) → Tendsto (fun n => A n (v n)) atTop (𝓝 (a u))
  --> P : ℝ;  hP : ∀ (n : ℕ) (u : ℝ), 0 < u → |A n u| ≤ P / (1 + u) ^ 8
  --> tb : ∀ (u : ℝ) (v : ℕ → ℝ), 0 < u → Tendsto v atTop (𝓝 u) → Tendsto (fun n => B n (v n)) atTop (𝓝 (b u))
  --> Q : ℝ;  hQ : ∀ (n : ℕ) (u : ℝ), 0 < u → |B n u| ≤ Q / (1 + u) ^ 8
  --> tc : ∀ (u : ℝ) (v : ℕ → ℝ), 0 < u → Tendsto v atTop (𝓝 u) → Tendsto (fun n => C n (v n)) atTop (𝓝 (c u))
  --> R : ℝ;  hR : ∀ (n : ℕ) (u : ℝ), 0 < u → |C n u| ≤ R / (1 + u) ^ 8
  refine ⟨⟨|P * Q * R| * 2 ^ 8, fun n x _ => ?_⟩,
    fun x hx => ((ta _ _ hx.1 (Un_lim 0 x)).mul (tb _ _ hx.2.1 (Un_lim 1 x))).mul (tc _ _ hx.2.2 (Un_lim 2 x))⟩
  --> n : ℕ;  x : X;  x✝ : Pos (UU x)  ⊢ |… n x| ≤ |P * Q * R| * 2 ^ 8 * (SS x ^ (-8) * sing x ^ 0)
  have p0 := Un_pos 0 n x; have p1 := Un_pos 1 n x; have p2 := Un_pos 2 n x; have := SS_one x
  --> p0 : 0 < Un 0 n x;  p1 : 0 < Un 1 n x;  p2 : 0 < Un 2 n x;  this : 1 ≤ SS x
  refine (abs_mul_le (abs_mul_le (hP n _ p0) (hQ n _ p1)) (hR n _ p2)).trans ?_
  --> ⊢ P / (1 + Un 0 n x) ^ 8 * (Q / (1 + Un 1 n x) ^ 8) * (R / (1 + Un 2 n x) ^ 8) ≤ …
  calc _ = P * Q * R / ((1 + Un 0 n x) * (1 + Un 1 n x) * (1 + Un 2 n x)) ^ 8 := by field_simp
    _ ≤ |P * Q * R| / (SS x / 2) ^ 8 := by
      gcongr; /-> ⊢ P * Q * R ≤ |P * Q * R| -/ exact le_abs_self _
      --> ⊢ SS x / 2 ≤ (1 + Un 0 n x) * (1 + Un 1 n x) * (1 + Un 2 n x)
      linarith [SS_le n x, mul_pos p0 p1, mul_pos p0 p2, mul_pos p1 p2, mul_pos (mul_pos p0 p1) p2]
    _ = _ := by rw [zpow_neg, zpow_ofNat]; /-> ⊢ |P * Q * R| / (SS x / 2) ^ 8 = |P * Q * R| * 2 ^ 8 * ((SS x ^ 8)⁻¹ * sing x ^ 0) -/ field_simp

/-- A function on the half line and all its derivatives, which decay. -/
structure Tower (f : ℕ → ℝ → ℝ) : Prop where
  sm : ∀ u, 0 < u → ContDiffAt ℝ (⊤ : ℕ∞) (f 0) u
  d : ∀ m u, 0 < u → HasDerivAt (f m) (f (m + 1) u) u
  b : ∀ m, ∃ C : ℝ, ∀ u, 0 < u → |f m u| ≤ C / (1 + u) ^ 8

lemma Tower.cut {f} (T : Tower f) : ∃ A A' A'' : ℕ → ℝ → ℝ, Fam A (f 0) ∧ Fam A' (f 1) ∧ Fam A'' (f 2) ∧
    (∀ i n, Sm fun x => A n (Un i n x)) ∧ (∀ i n x, HasDerivAt (A n) (A' n (Un i n x)) (Un i n x)) ∧
    (∀ i n x, HasDerivAt (A' n) (A'' n (Un i n x)) (Un i n x)) ∧ ∀ n u, A n u ≠ 0 → u ≤ 2 / et n := by
  let b : ContDiffBump (0 : ℝ) := ⟨1, 2, one_pos, one_lt_two⟩
  have hz (j) : Sm (deriv^[j] b) ∧ HasCompactSupport (deriv^[j] b) := by
    refine ⟨b.contDiff.iterate_deriv j, ?_⟩
    --> ⊢ HasCompactSupport (deriv^[j] ↑b)
    induction j with
    --> ⊢ HasCompactSupport (deriv^[0] ↑b)
    | zero => exact b.hasCompactSupport
    --> ih : HasCompactSupport (deriv^[j] ↑b)  ⊢ HasCompactSupport (deriv^[j + 1] ↑b)
    | succ j ih => rw [Function.iterate_succ_apply']; /-> ⊢ HasCompactSupport (deriv (deriv^[j] ↑b)) -/ exact ih.deriv
  set P : ℕ → ℕ → ℕ → ℝ → ℝ := fun m j n u => et n ^ j * deriv^[j] b (et n * u) * f m u
  have dP (m j n u) (hu : 0 < u) : HasDerivAt (P m j n) (P m (j + 1) n u + P (m + 1) j n u) u :=
    (((((hz j).1.differentiable (by simp) _).hasDerivAt.comp u ((hasDerivAt_id' u).const_mul (et n))).const_mul (et n ^ j)).fun_mul
      (T.d m u hu)).congr_deriv (by simp only [P, Function.iterate_succ_apply', Function.comp]; /-> m j n : ℕ;  u : ℝ;  hu : 0 < u  ⊢ et n ^ j * (deriv (deriv^[j] ↑b) (et n * u) * (et n * 1)) * f m u + et n ^ j * deriv^[j] (↑b) (et n * u) * f (m + 1) u = et n ^ (j + 1) * deriv (deriv^[j] ↑b) (et n * u) * f m u + et n ^ j * deriv^[j] (↑b) (et n * u) * f (m + 1) u -/ ring)
  have fP (m j) : Fam (P m j) fun u => 0 ^ j * deriv^[j] b (0 * u) * f m u := by
    obtain ⟨C, hC⟩ := T.b m; obtain ⟨D, hD⟩ := (hz j).1.continuous.bounded_above_of_compact_support (hz j).2
    --> C : ℝ;  hC : ∀ (u : ℝ), 0 < u → |f m u| ≤ C / (1 + u) ^ 8;  D : ℝ
    --> hD : ∀ (x : ℝ), ‖deriv^[j] (↑b) x‖ ≤ D
    refine ⟨⟨1 * D * C, fun n u hu => ?_⟩, fun u v hu hv => ((et_lim.pow j).mul
      (((hz j).1.continuous.tendsto _).comp (et_lim.mul hv))).mul ((T.d m u hu).continuousAt.tendsto.comp hv)⟩
    --> n : ℕ;  u : ℝ;  hu : 0 < u  ⊢ |P m j n u| ≤ 1 * D * C / (1 + u) ^ 8
    rw [mul_div_assoc]; refine abs_mul_le (abs_mul_le ?_ (hD _)) (hC u hu)
    --> ⊢ |et n ^ j| ≤ 1
    rw [abs_pow, abs_of_pos (et_pos n)]; /-> ⊢ et n ^ j ≤ 1 -/ exact pow_le_one₀ (et_pos n).le (et_le n)
  have add {A B a b} (h : Fam A a) (k : Fam B b) : Fam (fun n u => A n u + B n u) fun u => a u + b u := by
    obtain ⟨⟨C, h⟩, t⟩ := h; obtain ⟨⟨D, k⟩, t'⟩ := k
    --> t : ∀ (u : ℝ) (v : ℕ → ℝ), 0 < u → Tendsto v atTop (𝓝 u) → Tendsto (fun n => A n (v n)) atTop (𝓝 (a u))
    --> C : ℝ;  h : ∀ (n : ℕ) (u : ℝ), 0 < u → |A n u| ≤ C / (1 + u) ^ 8
    --> t' : ∀ (u : ℝ) (v : ℕ → ℝ), 0 < u → Tendsto v atTop (𝓝 u) → Tendsto (fun n => B n (v n)) atTop (𝓝 (b u))
    --> D : ℝ;  k : ∀ (n : ℕ) (u : ℝ), 0 < u → |B n u| ≤ D / (1 + u) ^ 8
    exact ⟨⟨C + D, fun n u hu => by grw [abs_add_le, h n u hu, k n u hu, add_div]⟩, fun u v hu hv => (t u v hu hv).add (t' u v hu hv)⟩
  have b0 : b 0 = 1 := b.one_of_mem_closedBall (Metric.mem_closedBall_self b.rIn_pos.le)
  refine ⟨P 0 0, fun n u => P 0 1 n u + P 1 0 n u, fun n u => P 0 2 n u + P 1 1 n u + (P 1 1 n u + P 2 0 n u),
    by simpa [b0] using fP 0 0, by simpa [b0] using add (fP 0 1) (fP 1 0),
    by simpa [b0] using add (add (fP 0 2) (fP 1 1)) (add (fP 1 1) (fP 2 0)), fun i n => ?_, fun i n x => dP 0 0 n _ (Un_pos i n x),
    fun i n x => (dP 0 1 n _ (Un_pos i n x)).add (dP 1 0 n _ (Un_pos i n x)), fun n u h => ?_⟩
  --> i : Fin 3;  n : ℕ  ⊢ ContDiff ℝ ↑⊤ fun x => P 0 0 n (Un i n x)
  · exact (contDiff_const.mul ((hz 0).1.comp (contDiff_const.mul (Un_sm i n)))).mul
      (contDiff_iff_contDiffAt.2 fun x => (T.sm _ (Un_pos i n x)).comp x (Un_sm i n).contDiffAt)
  --> n : ℕ;  u : ℝ;  h : P 0 0 n u ≠ 0
  · rw [le_div_iff₀' (et_pos n)]; contrapose! h
    --> h : 2 < et n * u  ⊢ P 0 0 n u = 0
    have : b (et n * u) = 0 := b.zero_of_le_dist (by rw [dist_zero_right]; /-> ⊢ b.rOut ≤ ‖et n * u‖ -/ exact h.le.trans (le_abs_self _))
    simp [P, this]

/-- `Jac` times the Laplacian, over 20.72. The indices 0, 1, 2 of `T` stand for `f`, `u f'` and `(u f')'`. -/
def Kop (T : ℕ → ℕ → ℕ → ℝ) (x y z : ℝ) : ℝ :=
  2 * z * (x + y + z) * (T 2 0 0 + T 0 2 0) +
  ((1 + wc) * (x + y) * (y * T 2 0 0 + x * T 0 2 0) + ((1 - wc) * y - (1 + wc) * x) * T 1 0 0 +
    ((1 - wc) * x - (1 + wc) * y) * T 0 1 0 - 2 * wc * (x + y) * T 1 1 0) +
  ((1 + wc) * (x + y) * z + wc * (x + y) ^ 2 + x ^ 2 + y ^ 2) * T 0 0 2 +
  ((wc - 1) * (x + y) * T 0 0 1 - 2 * (x * T 1 0 1 + y * T 0 1 1)) - 2 * z * (T 0 0 1 + T 1 0 1 + T 0 1 1)
def ops (f : ℕ → ℝ → ℝ) : ℕ → ℝ → ℝ
  | 0, u => f 0 u
  | 1, u => u * f 1 u
  | _, u => f 1 u + u * f 2 u

def AdmBy (Φ : ℕ → X → ℝ) (F K : R3 → ℝ) : Prop :=
  (∀ n, Tst (Φ n)) ∧ Cv (-8) 0 Φ F ∧ Cv (-8) 1 (fun n => Lap (Φ n)) fun u => 20.72 * K u / Jac u.1 u.2.1 u.2.2
def Adm (F K : R3 → ℝ) : Prop := ∃ Φ, AdmBy Φ F K

set_option maxHeartbeats 1000000 in
lemma adm_prod {f g h} (tf : Tower f) (tg : Tower g) (th : Tower h) : Adm (fun u => f 0 u.1 * g 0 u.2.1 * h 0 u.2.2)
    fun u => Kop (fun i j k => ops f i u.1 * ops g j u.2.1 * ops h k u.2.2) u.1 u.2.1 u.2.2 := by
  obtain ⟨A, A', A'', a0, a1, a2, sa, da, da', ca⟩ := tf.cut
  --> A A' A'' : ℕ → ℝ → ℝ;  a0 : Fam A (f 0);  a1 : Fam A' (f 1);  a2 : Fam A'' (f 2)
  --> sa : ∀ (i : Fin 3) (n : ℕ), ContDiff ℝ ↑⊤ fun x => A n (Un i n x)
  --> da : ∀ (i : Fin 3) (n : ℕ) (x : X), HasDerivAt (A n) (A' n (Un i n x)) (Un i n x)
  --> da' : ∀ (i : Fin 3) (n : ℕ) (x : X), HasDerivAt (A' n) (A'' n (Un i n x)) (Un i n x)
  --> ca : ∀ (n : ℕ) (u : ℝ), A n u ≠ 0 → u ≤ 2 / et n
  obtain ⟨B, B', B'', b0, b1, b2, sb, db, db', cb⟩ := tg.cut
  --> B B' B'' : ℕ → ℝ → ℝ;  b0 : Fam B (g 0);  b1 : Fam B' (g 1);  b2 : Fam B'' (g 2)
  --> sb : ∀ (i : Fin 3) (n : ℕ), ContDiff ℝ ↑⊤ fun x => B n (Un i n x)
  --> db : ∀ (i : Fin 3) (n : ℕ) (x : X), HasDerivAt (B n) (B' n (Un i n x)) (Un i n x)
  --> db' : ∀ (i : Fin 3) (n : ℕ) (x : X), HasDerivAt (B' n) (B'' n (Un i n x)) (Un i n x)
  --> cb : ∀ (n : ℕ) (u : ℝ), B n u ≠ 0 → u ≤ 2 / et n
  obtain ⟨C, C', C'', c0, c1, c2, sc, dc, dc', cc⟩ := th.cut
  --> C C' C'' : ℕ → ℝ → ℝ;  c0 : Fam C (h 0);  c1 : Fam C' (h 1);  c2 : Fam C'' (h 2)
  --> sc : ∀ (i : Fin 3) (n : ℕ), ContDiff ℝ ↑⊤ fun x => C n (Un i n x)
  --> dc : ∀ (i : Fin 3) (n : ℕ) (x : X), HasDerivAt (C n) (C' n (Un i n x)) (Un i n x)
  --> dc' : ∀ (i : Fin 3) (n : ℕ) (x : X), HasDerivAt (C' n) (C'' n (Un i n x)) (Un i n x)
  --> cc : ∀ (n : ℕ) (u : ℝ), C n u ≠ 0 → u ≤ 2 / et n
  refine ⟨_, fun n => ⟨((sa 0 n).mul (sb 1 n)).mul (sc 2 n), ?_⟩, cv_prod a0 b0 c0, ?_⟩
  --> n : ℕ  ⊢ HasCompactSupport fun x => A n (Un 0 n x) * B n (Un 1 n x) * C n (Un 2 n x)
  · refine .of_support_subset_isCompact (isCompact_closedBall 0 (1 + 6 * (2 / et n))) fun x hx => ?_
    --> x : X;  hx : x ∈ Function.support fun x => A n (Un 0 n x) * B n (Un 1 n x) * C n (Un 2 n x)
    --> ⊢ x ∈ Metric.closedBall 0 (1 + 6 * (2 / et n))
    simp only [Function.mem_support, mul_ne_zero_iff] at hx
    --> hx : (A n (Un 0 n x) ≠ 0 ∧ B n (Un 1 n x) ≠ 0) ∧ C n (Un 2 n x) ≠ 0
    have h0 := SS_ge 0 x; have h1 := SS_ge 1 x
    --> h0 : 1 + rr 0 0 x ≤ SS x;  h1 : 1 + rr 0 1 x ≤ SS x
    simp [rr, ss0, ss1] at h0 h1
    --> h0 : 1 + ‖x.1‖ ≤ SS x;  h1 : 1 + ‖x.2‖ ≤ SS x
    rw [mem_closedBall_zero_iff, norm_prod_le_iff]
    --> ⊢ ‖x.1‖ ≤ 1 + 6 * (2 / et n) ∧ ‖x.2‖ ≤ 1 + 6 * (2 / et n)
    constructor <;> linarith [SS_le n x, ca _ _ hx.1.1, cb _ _ hx.1.2, cc _ _ hx.2]
  --> ⊢ Cv (-8) 1 (fun n => Lap fun x => A n (Un 0 n x) * B n (Un 1 n x) * C n (Un 2 n x)) fun u => 20.72 * (fun u => …) u / Jac u.1 u.2.1 u.2.2
  have L (i) := (Cv.sum3 fun p => (cv_Lap_rr p).smul (Mx i p)).congr (G := fun n => Lap (Un i n))
    (fun n x => Lap_lin (rr_sm (et_pos n)) _ x) fun _ _ => rfl
  --> L : ∀ (i : Fin 3), Cv 0 1 (fun n => Lap (Un i n)) fun x => ∑ i_1, Mx i i_1 * (20.72 * ![1 + wc, 1 + wc, 2] i_1 * (2 / ds i_1 x))
  have G (i j) := (Cv.sum3 fun p => (Cv.sum3 fun q => (cv_Gam_rr p q).smul (Mx j q)).smul (Mx i p)).congr
    (G := fun n => Gam (Un i n) (Un j n)) (fun n x => Gam_lin (rr_sm (et_pos n)) _ _ x) fun _ _ => rfl
  --> G : ∀ (i j : Fin 3), Cv 0 0 (fun n => Gam (Un i n) (Un j n)) fun x => ∑ i_1, Mx i i_1 * ∑ i, Mx j i * (10.36 * gs (ds 0 x ^ 2) (ds 1 x ^ 2) (ds 2 x ^ 2) i_1 i / (ds i_1 x * ds i x))
  have t1 := (((cv_prod a1 b0 c0).mul (L 0)).add' ((cv_prod a0 b1 c0).mul (L 1))).add' ((cv_prod a0 b0 c1).mul (L 2))
  have t2 := (((cv_prod a2 b0 c0).mul (G 0 0)).add' ((cv_prod a0 b2 c0).mul (G 1 1))).add' ((cv_prod a0 b0 c2).mul (G 2 2))
  have t3 := (((cv_prod a1 b1 c0).mul (G 1 0)).add' ((cv_prod a1 b0 c1).mul (G 2 0))).add' ((cv_prod a0 b1 c1).mul (G 2 1))
  refine ((t1.add (t2.add' (t3.smul 2))).mono (l := -8) (q := 1)).congr (fun n x => ?_) ?_
  --> n : ℕ;  x : X  ⊢ (long)
  · rw [Lap_mul ((sa 0 n).mul (sb 1 n)) (sc 2 n), Lap_mul (sa 0 n) (sb 1 n), Gam_mul (sa 0 n) (sb 1 n),
      Lap_comp (Un_sm 0 n) (da 0 n) (da' 0 n), Lap_comp (Un_sm 1 n) (db 1 n) (db' 1 n), Lap_comp (Un_sm 2 n) (dc 2 n) (dc' 2 n)]
    simp only [Gam_comp (Un_sm 0 n) (da 0 n), Gam_comp (Un_sm 1 n) (db 1 n)]
    rw [Gam_comm (Un 0 n) fun x => B n _, Gam_comm (Un 0 n) fun x => C n _, Gam_comm (Un 1 n) fun x => C n _]
    simp only [Gam_comp (Un_sm 2 n) (dc 2 n), Gam_comp (Un_sm 1 n) (db 1 n)]; ring
  · clear t1 t2 t3 L G
    rintro ⟨x, y, z⟩ ⟨(hx : 0 < x), (hy : 0 < y), (hz : 0 < z)⟩
    --> x y z : ℝ;  hx : 0 < x;  hy : 0 < y;  hz : 0 < z  ⊢ (long)
    simp only [Kop, ops, Jac, Fin.sum_univ_three, Mx, gs, ds, Matrix.cons_val]
    field_simp; ring

lemma Adm.congr {F K F' K'} (h : Adm F K) (e : ∀ u, Pos u → F' u = F u ∧ K' u = K u) : Adm F' K' := by
  obtain ⟨Φ, t, a, b⟩ := h
  --> Φ : ℕ → X → ℝ;  t : ∀ (n : ℕ), Tst (Φ n);  a : Cv (-8) 0 Φ F
  --> b : Cv (-8) 1 (fun n => Lap (Φ n)) fun u => 20.72 * K u / Jac u.1 u.2.1 u.2.2
  exact ⟨Φ, t, a.congr (fun _ _ => rfl) fun u hu => (e u hu).1, b.congr (fun _ _ => rfl) fun u hu => by rw [(e u hu).2]⟩
lemma AdmBy.cmb {Φ Ψ F K F' K'} (h : AdmBy Φ F K) (k : AdmBy Ψ F' K') (a b : ℝ) :
    AdmBy (fun n => cmb a (Φ n) b (Ψ n)) (fun u => a * F u + b * F' u) fun u => a * K u + b * K' u := by
  refine ⟨fun n => (h.1 n).cmb (k.1 n) a b, (h.2.1.smul a).add' (k.2.1.smul b),
    ((h.2.2.smul a).add' (k.2.2.smul b)).congr (fun n x => ?_) fun _ _ => by ring⟩
  --> n : ℕ;  x : X  ⊢ Lap ((fun n => Halo.cmb a (Φ n) b (Ψ n)) n) x = a * Lap (Φ n) x + b * Lap (Ψ n) x
  unfold Halo.cmb
  --> ⊢ Lap ((fun n x => a * Φ n x + b * Ψ n x) n) x = a * Lap (Φ n) x + b * Lap (Ψ n) x
  rw [Lap_add (contDiff_const.mul (h.1 n).1) (contDiff_const.mul (k.1 n).1), Lap_smul _ (h.1 n).1, Lap_smul _ (k.1 n).1]
lemma Adm.zero : Adm (fun _ => 0) fun _ => 0 :=
  ⟨fun _ _ => 0, fun _ => ⟨contDiff_const, .zero⟩, .zero, Cv.zero.congr (by simp [Lap, pd_const]) (by simp)⟩

def sw3 (u : R3) : R3 := (u.2.1, u.1, u.2.2)
lemma Cv.sw {k p F f} (h : Cv k p F f) : Cv k p (fun n => sw (F n)) fun u => f (sw3 u) := by
  have e (x : X) : UU x.swap = sw3 (UU x) := by simp [UU, per, sw3, norm_sub_rev x.2]; /-> ⊢ ‖x.2‖ - ‖x.1‖ = -‖x.1‖ + ‖x.2‖ ∧ -‖x.2‖ + ‖x.1‖ = ‖x.1‖ - ‖x.2‖ ∧ ‖x.2‖ + ‖x.1‖ = ‖x.1‖ + ‖x.2‖ -/ grind
  have P (x : X) (h : Pos (UU x)) : Pos (UU x.swap) := e x ▸ ⟨h.2.1, h.1, h.2.2⟩
  obtain ⟨⟨C, h⟩, t⟩ := h
  --> t : ∀ (x : X), Pos (UU x) → Tendsto (fun n => F n x) atTop (𝓝 (f (UU x)));  C : ℝ
  --> h : ∀ (n : ℕ) (x : X), Pos (UU x) → |F n x| ≤ C * (SS x ^ k * sing x ^ p)
  refine ⟨⟨C, fun n x hx => (h n _ (P x hx)).trans_eq ?_⟩, fun x hx => by beta_reduce; rw [← e]; /-> x : X;  hx : Pos (UU x)  ⊢ Tendsto (fun n => Halo.sw (F n) x) atTop (𝓝 (f (UU (Prod.swap x)))) -/ exact t _ (P x hx)⟩
  --> n : ℕ;  x : X;  hx : Pos (UU x)
  --> ⊢ C * (SS (Prod.swap x) ^ k * sing (Prod.swap x) ^ p) = C * (SS x ^ k * sing x ^ p)
  simp only [SS, sing, Fin.sum_univ_three, rr_swap0, rr_swap1, rr_swap2, add_comm]
lemma Lap_sw {f} (hf : Sm f) (x) : Lap (sw f) x = sw (Lap f) x := by
  have h {f} (hf : Sm f) (i k) : pd (i, k) (sw f) = sw (pd (![0, 2, 1] i, k) f) := by
    ext x
    --> ⊢ pd (i, k) (sw f) x = sw (pd (![0, 2, 1] i, k) f) x
    have : HasFDerivAt (sw f) _ x := (hasD hf x.swap).comp x (ContinuousLinearEquiv.prodComm ℝ Space Space).hasFDerivAt
    --> this : HasFDerivAt (sw f) (fderiv ℝ f (Prod.swap x) ∘SL ↑(ContinuousLinearEquiv.prodComm ℝ Space Space)) x
    rw [pd, this.fderiv]; /-> ⊢ (fderiv ℝ f (Prod.swap x) ∘SL ↑(ContinuousLinearEquiv.prodComm ℝ Space Space)) (dir (i, k)) = sw (pd (![0, 2, 1] i, k) f) x -/ fin_cases i <;> rfl
  simp only [Lap, Fintype.sum_prod_type_right, h hf, h (pd_sm hf), sw]
  --> ⊢ ∑ x_1, ∑ x_2, wt (x_2, x_1) * pd (![0, 2, 1] x_2, x_1) (pd (![0, 2, 1] x_2, x_1) f) (Prod.swap x) = ∑ y, ∑ x_1, wt (x_1, y) * pd (x_1, y) (pd (x_1, y) f) (Prod.swap x)
  refine Finset.sum_congr rfl fun k _ => ?_
  --> k : Fin 3;  x✝ : k ∈ Finset.univ
  --> ⊢ ∑ x_1, wt (x_1, k) * pd (![0, 2, 1] x_1, k) (pd (![0, 2, 1] x_1, k) f) (Prod.swap x) = ∑ x_1, wt (x_1, k) * pd (x_1, k) (pd (x_1, k) f) (Prod.swap x)
  simp [Fin.sum_univ_three, wt]; /-> ⊢ 20.72 * wc * pd (0, k) (pd (0, k) f) (Prod.swap x) + 20.72 * pd (2, k) (pd (2, k) f) (Prod.swap x) + 20.72 * pd (1, k) (pd (1, k) f) (Prod.swap x) = 20.72 * wc * pd (0, k) (pd (0, k) f) (Prod.swap x) + 20.72 * pd (1, k) (pd (1, k) f) (Prod.swap x) + 20.72 * pd (2, k) (pd (2, k) f) (Prod.swap x) -/ ring
lemma Adm.symm {F K} (h : Adm F K) (hF : ∀ u, F (sw3 u) = F u) (hK : ∀ u, K (sw3 u) = K u) :
    ∃ Φ, AdmBy Φ F K ∧ ∀ n, sw (Φ n) = Φ n := by
  obtain ⟨Φ, h⟩ := h
  --> Φ : ℕ → X → ℝ;  h : AdmBy Φ F K
  have k : AdmBy (fun n => sw (Φ n)) F K := ⟨fun n => (h.1 n).sw, h.2.1.sw.congr (fun _ _ => rfl) fun u _ => (hF u).symm,
    h.2.2.sw.congr (fun n => Lap_sw (h.1 n).1) fun u _ => by rw [hK]; simp only [sw3, Jac]; congr 1; /-> u : R3;  x✝ : Pos u  ⊢ (u.1 + u.2.2) * (u.2.1 + u.2.2) * (u.1 + u.2.1) = (u.2.1 + u.2.2) * (u.1 + u.2.2) * (u.2.1 + u.1) -/ ring⟩
  have e (t : ℝ) : 1 / 2 * t + 1 / 2 * t = t := by ring
  refine ⟨_, by simpa only [e] using h.cmb k (1 / 2) (1 / 2), fun n => ?_⟩
  --> n : ℕ  ⊢ sw (cmb (1 / 2) (Φ n) (1 / 2) (sw (Φ n))) = cmb (1 / 2) (Φ n) (1 / 2) (sw (Φ n))
  ext x; /-> x : X  ⊢ sw (cmb (1 / 2) (Φ n) (1 / 2) (sw (Φ n))) x = cmb (1 / 2) (Φ n) (1 / 2) (sw (Φ n)) x -/ simp [sw, cmb, add_comm]

/-! ## Seven integrals over the octant give both bounds -/

def Hop (E : ℝ) (f : X → ℝ) (x : X) : ℝ := (V x - E) * f x - Lap f x
lemma Hop_cont (E) {f} (hf : Tst f) : Continuous (Hop E f) :=
  ((V_cont.sub continuous_const).mul hf.1.continuous).sub (Lap_sm hf.1).continuous
lemma BB_Hop (E) {f g} (hf : Tst f) (hg : Tst g) : BB E f g = ∫ x, Hop E f x * g x := by
  have := ip_cmb V_cont (continuous_const (y := 1)) hf hg 1 (-E)
  --> this : ip (fun x => 1 * V x + -E * 1) f g = 1 * ip V f g + -E * ip (fun x => 1) f g
  trans ip (fun x => 1 * V x + -E * 1) f g - ∫ x, Lap f x * g x
  --> ⊢ BB E f g = ip (fun x => 1 * V x + -E * 1) f g - ∫ (x : X), Lap f x * g x
  · rw [this, BB, TT, ibp hf.1 hg.1 hg.2, nn]; /-> ⊢ (-∫ (x : X), Lap f x * g x) + ip V f g - E * ip (fun x => 1) f g = 1 * ip V f g + -E * ip (fun x => 1) f g - ∫ (x : X), Lap f x * g x -/ ring
  --> ⊢ ip (fun x => 1 * V x + -E * 1) f g - ∫ (x : X), Lap f x * g x = ∫ (x : X), Hop E f x * g x
  rw [ip, ← integral_sub (ip_int (by fun_prop) hf hg) (int_cs (Lap_sm hf.1).continuous hg.1.continuous hg.2)]
  --> ⊢ ∫ (a : X), (1 * V a + -E * 1) * (f a * g a) - Lap f a * g a = ∫ (x : X), Hop E f x * g x
  congr 1; ext x; rw [Hop]; /-> x : X  ⊢ (1 * V x + -E * 1) * (f x * g x) - Lap f x * g x = ((V x - E) * f x - Lap f x) * g x -/ ring
lemma dual_bound {m R f : X → ℝ} (cm : Continuous m) (m0 : ∀ x, 0 < m x) (cR : Continuous R) (sR : HasCompactSupport R) (hf : Tst f) :
    (∫ x, R x * f x) ^ 2 ≤ (∫ x, (m x)⁻¹ * (R x * R x)) * ip m f f := by
  have i1 : Integrable fun x => (m x)⁻¹ * (R x * R x) := int_cs (cm.inv₀ fun x => (m0 x).ne') (by fun_prop) sR.mul_left
  have i2 := int_cs cR hf.1.continuous hf.2
  --> i2 : Integrable (fun x => R x * f x) volume
  have i3 := ip_int cm hf hf
  --> i3 : Integrable (fun x => m x * (f x * f x)) volume
  have := discrim_le_zero (a := ∫ x, (m x)⁻¹ * (R x * R x)) (b := 2 * ∫ x, R x * f x) (c := ip m f f) fun t => by
    --> t : ℝ  ⊢ 0 ≤ (∫ (x : X), (m x)⁻¹ * (R x * R x)) * (t * t) + (2 * ∫ (x : X), R x * f x) * t + ip m f f
    rw [← integral_const_mul, ← integral_mul_const, ← integral_mul_const, ip,
      ← integral_add (i1.mul_const _) ((i2.const_mul _).mul_const _), ← integral_add ((i1.mul_const _).fun_add ((i2.const_mul _).mul_const _)) i3]
    --> ⊢ 0 ≤ ∫ (a : X), (m a)⁻¹ * (R a * R a) * (t * t) + 2 * (R a * f a) * t + m a * (f a * f a)
    refine integral_nonneg fun x => (mul_nonneg (m0 x).le (sq_nonneg (R x * t / m x + f x))).trans_eq ?_
    --> x : X
    --> ⊢ m x * (R x * t / m x + f x) ^ 2 = (m x)⁻¹ * (R x * R x) * (t * t) + 2 * (R x * f x) * t + m x * (f x * f x)
    have := m0 x; field_simp; /-> this : 0 < m x  ⊢ (R x * t + m x * f x) ^ 2 = R x * t * (R x * t + m x * f x * 2) + m x ^ 2 * f x ^ 2 -/ ring
  --> this : discrim (∫ (x : X), (m x)⁻¹ * (R x * R x)) (2 * ∫ (x : X), R x * f x) (ip m f f) ≤ 0
  unfold discrim at this; /-> this : (2 * ∫ (x : X), R x * f x) ^ 2 - (4 * ∫ (x : X), (m x)⁻¹ * (R x * R x)) * ip m f f ≤ 0 -/ linarith

def Vu (u : R3) : ℝ := Vr (u.1 + u.2.2) (u.2.1 + u.2.2) (u.1 + u.2.1)
def Au (u : R3) : ℝ := ((u.1 + u.2.2) ^ 2 + (u.2.1 + u.2.2) ^ 2) / 2
def Ju (u : R3) : ℝ := Jac u.1 u.2.1 u.2.2
def hw (c : ℝ) (u : R3) : ℝ := (1 / (u.1 + u.2.2) ^ 2 + c)⁻¹
@[fun_prop] lemma hw_meas (c) : Measurable (hw c) := by unfold hw; /-> ⊢ Measurable fun u => (1 / (u.1 + u.2.2) ^ 2 + c)⁻¹ -/ fun_prop
@[fun_prop] lemma Vu_meas : Measurable Vu := by unfold Vu Vr; /-> ⊢ Measurable fun u => -neutronDepth * rexp (-((u.1 + u.2.1) / 1.8) ^ 2) - coreDepth * (rexp (-((u.1 + u.2.2) / 3) ^ 2) + rexp (-((u.2.1 + u.2.2) / 3) ^ 2)) -/ fun_prop
@[fun_prop] lemma Au_meas : Measurable Au := by unfold Au; /-> ⊢ Measurable fun u => ((u.1 + u.2.2) ^ 2 + (u.2.1 + u.2.2) ^ 2) / 2 -/ fun_prop
@[fun_prop] lemma Ju_meas : Measurable Ju := by unfold Ju Jac; /-> ⊢ Measurable fun u => (u.1 + u.2.2) * (u.2.1 + u.2.2) * (u.1 + u.2.1) -/ fun_prop

set_option maxHeartbeats 1000000 in
lemma trial_of {p : Par} (ok : p.OK) (gap : Gap (p.E + 1.01 * p.γ)) {F K G L R S : R3 → ℝ} (aF : Adm F K) (aG : Adm G L)
    (sF : ∀ u, F (sw3 u) = F u) (sK : ∀ u, K (sw3 u) = K u)
    (mF : Measurable F) (mG : Measurable G) (mR : Measurable R) (mS : Measurable S)
    (hR : ∀ u, R u = Ju u * (Vu u - p.E) * F u - 20.72 * K u)
    (hS : ∀ u, S u = Ju u * (Vu u - p.E) * G u - 20.72 * L u - Ju u * (Au u - p.W₀) * F u)
    {N : ℝ} (N0 : 0 < N) (i0 : ∫ u, Ju u * F u * F u ∂oct = N)
    (i1 : |(∫ u, R u * F u ∂oct) / N| < p.β)
    (i2 : p.W₀ + (∫ u, Ju u * (Au u - p.W₀) * F u * F u ∂oct) / N < p.Mr)
    (i3 : |p.W₀ + (∫ u, Ju u * (Au u - p.W₀) * F u * F u ∂oct) / N - 2 * ((∫ u, R u * G u ∂oct) / N) - p.W| < p.tm)
    (i4 : (∫ u, Ju u * G u * G u ∂oct) / N < p.Mχ ^ 2)
    (i7 : (∫ u, hw 0 u / Ju u * R u ^ 2 ∂oct) / N < p.γ * p.d₃)
    (i5 : (∫ u, hw 8 u / Ju u * R u ^ 2 ∂oct) / N < p.σ ^ 2)
    (i6 : (∫ u, hw 8 u / Ju u * S u ^ 2 ∂oct) / N < p.σ₂ ^ 2) : ∃ η φ χ, Trial p η φ χ := by
  obtain ⟨Φ, aΦ, sym⟩ := aF.symm sF sK
  --> Φ : ℕ → X → ℝ;  aΦ : AdmBy Φ F K;  sym : ∀ (n : ℕ), sw (Φ n) = Φ n
  obtain ⟨Ψ, aΨ⟩ := aG
  --> Ψ : ℕ → X → ℝ;  aΨ : AdmBy Ψ G L
  have cV : Cv 0 0 (fun _ => V) Vu := by
    refine ⟨⟨Vmax, fun _ x _ => by simp [abs_of_nonpos (V_nonpos x)]; linarith [V_ge x]⟩, fun x _ => ?_⟩
    --> x : X;  x✝ : Pos (UU x)  ⊢ Tendsto (fun n => (fun x => V) n x) atTop (𝓝 (Vu (UU x)))
    rw [tendsto_const_nhds_iff]; simp only [V, Vu, UU, per]; /-> ⊢ Vr ‖x.1‖ ‖x.2‖ ‖x.1 - x.2‖ = Vr ((‖x.1‖ - ‖x.2‖ + ‖x.1 - x.2‖) / 2 + (‖x.1‖ + ‖x.2‖ - ‖x.1 - x.2‖) / 2) ((-‖x.1‖ + ‖x.2‖ + ‖x.1 - x.2‖) / 2 + (‖x.1‖ + ‖x.2‖ - ‖x.1 - x.2‖) / 2) ((‖x.1‖ - ‖x.2‖ + ‖x.1 - x.2‖) / 2 + (-‖x.1‖ + ‖x.2‖ + ‖x.1 - x.2‖) / 2) -/ congr 1 <;> ring
  --> cV : Cv 0 0 (fun x => V) Vu
  have cH {Φ F K} (a : AdmBy Φ F K) : Cv (-8) 1 (fun n => Hop p.E (Φ n)) fun u => (Vu u - p.E) * F u - 20.72 * K u / Ju u :=
    (((cV.sub (.const p.E)).mul a.2.1).sub a.2.2).mono
  have cA : Cv 2 0 (fun n x => As (et n) x - p.W₀) fun u => Au u - p.W₀ :=
    (((((cv_rr 0).mul (cv_rr 0)).add' ((cv_rr 1).mul (cv_rr 1))).smul (1 / 2)).sub (.const p.W₀)).congr
      (fun _ _ => by rw [As]; ring) fun _ _ => by simp [Au, ds]; /-> x✝¹ : R3;  x✝ : Pos x✝¹  ⊢ ((x✝¹.1 + x✝¹.2.2) ^ 2 + (x✝¹.2.1 + x✝¹.2.2) ^ 2) / 2 = 2⁻¹ * ((x✝¹.1 + x✝¹.2.2) * (x✝¹.1 + x✝¹.2.2) + (x✝¹.2.1 + x✝¹.2.2) * (x✝¹.2.1 + x✝¹.2.2)) -/ ring
  have cR : Cv (-8) 1 (fun n => Hop p.E (Φ n)) fun u => R u / Ju u :=
    (cH aΦ).congr (fun _ _ => rfl) fun u hu => by have : 0 < Ju u := hu.jac; rw [hR]; /-> u : R3;  hu : Pos u  ⊢ (Ju u * (Vu u - p.E) * F u - 20.72 * K u) / Ju u = (Vu u - p.E) * F u - 20.72 * K u / Ju u -/ field_simp
  have cS : Cv (-6) 1 (fun n x => Hop p.E (Ψ n) x - (As (et n) x - p.W₀) * Φ n x) fun u => S u / Ju u :=
    ((cH aΨ).sub (cA.mul aΦ.2.1)).congr (fun _ _ => rfl) fun u hu => by have : 0 < Ju u := hu.jac; rw [hS]; /-> u : R3;  hu : Pos u  ⊢ (Ju u * (Vu u - p.E) * G u - 20.72 * L u - Ju u * (Au u - p.W₀) * F u) / Ju u = (Vu u - p.E) * G u - 20.72 * L u / Ju u - (Au u - p.W₀) * F u -/ field_simp
  have k1 (n) := (aΦ.1 n).1.continuous; have k2 (n) := (aΨ.1 n).1.continuous
  --> k1 : ∀ (n : ℕ), Continuous (Φ n);  k2 : ∀ (n : ℕ), Continuous (Ψ n)
  have k3 (n) := Hop_cont p.E (aΦ.1 n); have k4 (n) := Hop_cont p.E (aΨ.1 n)
  --> k3 : ∀ (n : ℕ), Continuous (Hop p.E (Φ n));  k4 : ∀ (n : ℕ), Continuous (Hop p.E (Ψ n))
  have r0 (n x) : 0 < 1 / rr (et n) 0 x ^ 2 := by have := rr_pos (et_pos n) 0 x; /-> this : 0 < rr (et n) 0 x -/ positivity
  have r8 (n x) : 0 < 1 / rr (et n) 0 x ^ 2 + 8 := by positivity
  have k5 (n) : Continuous fun x => 1 / rr (et n) 0 x ^ 2 := continuous_const.div (by fun_prop) fun x => (pow_pos (rr_pos (et_pos n) 0 x) 2).ne'
  have k6 (n) : Continuous fun x => 1 / rr (et n) 0 x ^ 2 + 8 := (k5 n).add continuous_const
  have c0 : Cv 2 0 (fun n x => (1 / rr (et n) 0 x ^ 2)⁻¹) (hw 0) := ((cv_rr 0).mul (cv_rr 0)).congr (by simp [sq]) (by simp [hw, ds, sq])
  have c8 : Cv 0 0 (fun n x => (1 / rr (et n) 0 x ^ 2 + 8)⁻¹) (hw 8) :=
    ⟨⟨1, fun n x _ => by rw [abs_of_pos (inv_pos.2 (r8 n x))]; /-> n : ℕ;  x : X;  x✝ : Pos (UU x)  ⊢ (1 / rr (et n) 0 x ^ 2 + 8)⁻¹ ≤ 1 * (SS x ^ 0 * sing x ^ 0) -/ exact (inv_le_one_of_one_le₀ (by linarith only [r0 n x])).trans (by simp)⟩,
      fun x hx => ((tendsto_const_nhds.div ((rr_lim 0 x).pow 2) (pow_pos (hx.ds 0) 2).ne').add_const 8).inv₀ (by positivity)⟩
  have t0 := ((aΦ.2.1.mul aΦ.2.1).smul 1).int (g := fun u => Ju u * F u * F u) (by fun_prop) (by fun_prop) (fun u _ => by rw [Ju]; /-> u : R3;  x✝ : Pos u  ⊢ Jac u.1 u.2.1 u.2.2 * (1 * (F u * F u)) = Jac u.1 u.2.1 u.2.2 * F u * F u -/ ring)
  --> t0 : Tendsto (fun n => ∫ (x : X), 1 * (Φ n x * Φ n x)) atTop (𝓝 (16 * π ^ 2 * ∫ (u : R3), Ju u * F u * F u ∂oct))
  rw [i0] at t0
  --> t0 : Tendsto (fun n => ∫ (x : X), 1 * (Φ n x * Φ n x)) atTop (𝓝 (16 * π ^ 2 * N))
  have ratio {a : ℕ → ℝ} {I : ℝ} (t : Tendsto a atTop (𝓝 (16 * π ^ 2 * I))) : Tendsto (fun n => a n / nn (Φ n) (Φ n)) atTop (𝓝 (I / N)) := by
    rw [← mul_div_mul_left I N (show 16 * π ^ 2 ≠ 0 by positivity)]; /-> ⊢ Tendsto (fun n => a n / nn (Φ n) (Φ n)) atTop (𝓝 (16 * π ^ 2 * I / (16 * π ^ 2 * N))) -/ exact t.div t0 (by positivity)
  have t1 := ratio <| (cR.mul aΦ.2.1).int (g := fun u => R u * F u) (by fun_prop) (by fun_prop)
    (fun u hu => by have := hu.jac; rw [Ju]; /-> u : R3;  hu : Pos u;  this : 0 < Jac u.1 u.2.1 u.2.2  ⊢ Jac u.1 u.2.1 u.2.2 * (R u / Jac u.1 u.2.1 u.2.2 * F u) = R u * F u -/ field_simp)
  --> t1 : Tendsto (fun n => (∫ (x : X), Hop p.E (Φ n) x * Φ n x) / nn (Φ n) (Φ n)) atTop (𝓝 ((∫ (u : R3), R u * F u ∂oct) / N))
  have t2 := ratio <| (cA.mul (aΦ.2.1.mul aΦ.2.1)).int (g := fun u => Ju u * (Au u - p.W₀) * F u * F u) (by fun_prop) (by fun_prop)
    (fun u hu => by rw [Ju]; /-> u : R3;  hu : Pos u  ⊢ Jac u.1 u.2.1 u.2.2 * ((Au u - p.W₀) * (F u * F u)) = Jac u.1 u.2.1 u.2.2 * (Au u - p.W₀) * F u * F u -/ ring)
  --> t2 : Tendsto (fun n => (∫ (x : X), (As (et n) x - p.W₀) * (Φ n x * Φ n x)) / nn (Φ n) (Φ n)) atTop (𝓝 ((∫ (u : R3), Ju u * (Au u - p.W₀) * F u * F u ∂oct) / N))
  have t3 := ratio <| (cR.mul aΨ.2.1).int (g := fun u => R u * G u) (by fun_prop) (by fun_prop)
    (fun u hu => by have := hu.jac; rw [Ju]; /-> u : R3;  hu : Pos u;  this : 0 < Jac u.1 u.2.1 u.2.2  ⊢ Jac u.1 u.2.1 u.2.2 * (R u / Jac u.1 u.2.1 u.2.2 * G u) = R u * G u -/ field_simp)
  --> t3 : Tendsto (fun n => (∫ (x : X), Hop p.E (Φ n) x * Ψ n x) / nn (Φ n) (Φ n)) atTop (𝓝 ((∫ (u : R3), R u * G u ∂oct) / N))
  have t4 := ratio <| ((aΨ.2.1.mul aΨ.2.1).smul 1).int (g := fun u => Ju u * G u * G u) (by fun_prop) (by fun_prop) (fun u _ => by rw [Ju]; /-> u : R3;  x✝ : Pos u  ⊢ Jac u.1 u.2.1 u.2.2 * (1 * (G u * G u)) = Jac u.1 u.2.1 u.2.2 * G u * G u -/ ring)
  --> t4 : Tendsto (fun n => (∫ (x : X), 1 * (Ψ n x * Ψ n x)) / nn (Φ n) (Φ n)) atTop (𝓝 ((∫ (u : R3), Ju u * G u * G u ∂oct) / N))
  have t5 := ratio <| (c8.mul (cR.mul cR)).int (g := fun u => hw 8 u / Ju u * R u ^ 2) (fun n => ((k6 n).inv₀ fun x => (r8 n x).ne').mul (by fun_prop)) (by fun_prop)
    (fun u hu => by have := hu.jac; rw [Ju]; /-> u : R3;  hu : Pos u;  this : 0 < Jac u.1 u.2.1 u.2.2  ⊢ Jac u.1 u.2.1 u.2.2 * (hw 8 u * (R u / Jac u.1 u.2.1 u.2.2 * (R u / Jac u.1 u.2.1 u.2.2))) = hw 8 u / Jac u.1 u.2.1 u.2.2 * R u ^ 2 -/ field_simp)
  --> t5 : Tendsto (fun n => (∫ (x : X), (1 / rr (et n) 0 x ^ 2 + 8)⁻¹ * (Hop p.E (Φ n) x * Hop p.E (Φ n) x)) / nn (Φ n) (Φ n)) atTop (𝓝 ((∫ (u : R3), hw 8 u / Ju u * R u ^ 2 ∂oct) / N))
  have t6 := ratio <| (c8.mul (cS.mul cS)).int (g := fun u => hw 8 u / Ju u * S u ^ 2) (fun n => ((k6 n).inv₀ fun x => (r8 n x).ne').mul (by fun_prop)) (by fun_prop)
    (fun u hu => by have := hu.jac; rw [Ju]; /-> u : R3;  hu : Pos u;  this : 0 < Jac u.1 u.2.1 u.2.2  ⊢ Jac u.1 u.2.1 u.2.2 * (hw 8 u * (S u / Jac u.1 u.2.1 u.2.2 * (S u / Jac u.1 u.2.1 u.2.2))) = hw 8 u / Jac u.1 u.2.1 u.2.2 * S u ^ 2 -/ field_simp)
  --> t6 : Tendsto (fun n => (∫ (x : X), (1 / rr (et n) 0 x ^ 2 + 8)⁻¹ * ((Hop p.E (Ψ n) x - (As (et n) x - p.W₀) * Φ n x) * (Hop p.E (Ψ n) x - (As (et n) x - p.W₀) * Φ n x))) / nn (Φ n) (Φ n)) atTop (𝓝 ((∫ (u : R3), hw 8 u / Ju u * S u ^ 2 ∂oct) / N))
  have t7 := ratio <| (c0.mul (cR.mul cR)).int (g := fun u => hw 0 u / Ju u * R u ^ 2) (fun n => ((k5 n).inv₀ fun x => (r0 n x).ne').mul (by fun_prop)) (by fun_prop)
    (fun u hu => by have := hu.jac; rw [Ju]; /-> u : R3;  hu : Pos u;  this : 0 < Jac u.1 u.2.1 u.2.2  ⊢ Jac u.1 u.2.1 u.2.2 * (hw 0 u * (R u / Jac u.1 u.2.1 u.2.2 * (R u / Jac u.1 u.2.1 u.2.2))) = hw 0 u / Jac u.1 u.2.1 u.2.2 * R u ^ 2 -/ field_simp)
  --> t7 : Tendsto (fun n => (∫ (x : X), (1 / rr (et n) 0 x ^ 2)⁻¹ * (Hop p.E (Φ n) x * Hop p.E (Φ n) x)) / nn (Φ n) (Φ n)) atTop (𝓝 ((∫ (u : R3), hw 0 u / Ju u * R u ^ 2 ∂oct) / N))
  obtain ⟨n, h7, hη, (h0 : 0 < nn (Φ n) (Φ n)), h1, h2, h3, h4, h5, h6⟩ := ((t7.eventually_le_const i7).and <| (et_lim.eventually_le_const ok.d0).and <|
    (t0.eventually_const_lt (u := 0) (by positivity)).and <|
    (t1.abs.eventually_le_const i1).and <| ((t2.const_add _).eventually_le_const i2).and <|
    ((((t2.const_add _).sub (t3.const_mul 2)).sub_const _).abs.eventually_le_const i3).and <|
    (t4.eventually_le_const i4).and <| (t5.eventually_le_const i5).and (t6.eventually_le_const i6)).exists
  --> n : ℕ
  --> h7 : (∫ (x : X), (1 / rr (et n) 0 x ^ 2)⁻¹ * (Hop p.E (Φ n) x * Hop p.E (Φ n) x)) / nn (Φ n) (Φ n) ≤ p.γ * p.d₃
  --> hη : et n ≤ p.d;  h0 : 0 < nn (Φ n) (Φ n)
  --> h1 : |(∫ (x : X), Hop p.E (Φ n) x * Φ n x) / nn (Φ n) (Φ n)| ≤ p.β
  --> h2 : p.W₀ + (∫ (x : X), (As (et n) x - p.W₀) * (Φ n x * Φ n x)) / nn (Φ n) (Φ n) ≤ p.Mr
  --> h3 : |p.W₀ + (∫ (x : X), (As (et n) x - p.W₀) * (Φ n x * Φ n x)) / nn (Φ n) (Φ n) - 2 * ((∫ (x : X), Hop p.E (Φ n) x * Ψ n x) / nn (Φ n) (Φ n)) - p.W| ≤ p.tm
  --> h4 : (∫ (x : X), 1 * (Ψ n x * Ψ n x)) / nn (Φ n) (Φ n) ≤ p.Mχ ^ 2
  --> h5 : (∫ (x : X), (1 / rr (et n) 0 x ^ 2 + 8)⁻¹ * (Hop p.E (Φ n) x * Hop p.E (Φ n) x)) / nn (Φ n) (Φ n) ≤ p.σ ^ 2
  --> h6 : (∫ (x : X), (1 / rr (et n) 0 x ^ 2 + 8)⁻¹ * ((Hop p.E (Ψ n) x - (As (et n) x - p.W₀) * Φ n x) * (Hop p.E (Ψ n) x - (As (et n) x - p.W₀) * Φ n x))) / nn (Φ n) (Φ n) ≤ p.σ₂ ^ 2
  clear t0 t1 t2 t3 t4 t5 t6 i1 i2 i3 i4 i5 i6 cS cR cA cH
  have tφ := aΦ.1 n; have tχ := aΨ.1 n
  --> tφ : Tst (Φ n);  tχ : Tst (Ψ n)
  obtain ⟨c, hc⟩ : ∃ c : ℝ, c ^ 2 = (nn (Φ n) (Φ n))⁻¹ := ⟨_, sq_sqrt (by positivity)⟩
  have s1 {B} (H : SymB B) {f g} (tf : Tst f) (tg : Tst g) : B (cmb c f 0 f) g = c * B f g := by simp [H.left tf tf tg]
  have s2 {B} (H : SymB B) {f g} (tf : Tst f) (tg : Tst g) : B (cmb c f 0 f) (cmb c g 0 g) = B f g / nn (Φ n) (Φ n) := by
    rw [s1 H tf (tg.cmb tg _ _), H.right tf tg tg, div_eq_mul_inv, ← hc]; /-> ⊢ c * (c * B f g + 0 * B f g) = B f g * c ^ 2 -/ ring
  have AB : SymB (ip fun x => As (et n) x - p.W₀) := ipB (by fun_prop)
  have cs {f} (t : Tst f) : HasCompactSupport (Hop p.E f) := t.2.mono' fun x hx => by_contra fun h => hx (by
    --> f : X → ℝ;  t : Tst f;  x : X;  hx : x ∈ Function.support (Hop p.E f);  h : x ∉ tsupport f
    --> ⊢ Hop p.E f x = 0
    have this (d) : pd d (pd d f) x = 0 := image_eq_zero_of_notMem_tsupport fun k =>
      h (tsupport_fderiv_apply_subset ℝ _ (tsupport_fderiv_apply_subset ℝ _ k))
    simp [Hop, Lap, this, image_eq_zero_of_notMem_tsupport h])
  refine ⟨et n, cmb c (Φ n) 0 (Φ n), cmb c (Ψ n) 0 (Ψ n), ok, gap, et_pos n, hη, tφ.cmb tφ _ _, tχ.cmb tχ _ _,
    congrArg (fun f => cmb c f 0 f) (sym n), ?_, ?_, ?_, ?_, ?_, fun f tf => ?_, fun f tf => ?_, fun f tf => ?_⟩
  --> ⊢ nn (cmb c (Φ n) 0 (Φ n)) (cmb c (Φ n) 0 (Φ n)) = 1
  · rw [s2 nnB tφ tφ, div_self h0.ne']
  --> ⊢ |BB p.E (cmb c (Φ n) 0 (Φ n)) (cmb c (Φ n) 0 (Φ n))| ≤ p.β
  · rw [s2 (BBB _) tφ tφ, BB_Hop _ tφ tφ]; /-> ⊢ |(∫ (x : X), Hop p.E (Φ n) x * Φ n x) / nn (Φ n) (Φ n)| ≤ p.β -/ exact h1
  --> ⊢ |p.W₀ + ip (fun x => As (et n) x - p.W₀) (cmb c (Φ n) 0 (Φ n)) (cmb c (Φ n) 0 (Φ n)) - 2 * BB p.E (cmb c (Φ n) 0 (Φ n)) (cmb c (Ψ n) 0 (Ψ n)) - p.W| ≤ p.tm
  · rw [s2 (BBB _) tφ tχ, s2 AB tφ tφ, BB_Hop _ tφ tχ]; /-> ⊢ |p.W₀ + ip (fun x => As (et n) x - p.W₀) (Φ n) (Φ n) / nn (Φ n) (Φ n) - 2 * ((∫ (x : X), Hop p.E (Φ n) x * Ψ n x) / nn (Φ n) (Φ n)) - p.W| ≤ p.tm -/ exact h3
  --> ⊢ nn (cmb c (Ψ n) 0 (Ψ n)) (cmb c (Ψ n) 0 (Ψ n)) ≤ p.Mχ ^ 2
  · rw [s2 nnB tχ tχ]; /-> ⊢ nn (Ψ n) (Ψ n) / nn (Φ n) (Φ n) ≤ p.Mχ ^ 2 -/ exact h4
  --> ⊢ p.W₀ + ip (fun x => As (et n) x - p.W₀) (cmb c (Φ n) 0 (Φ n)) (cmb c (Φ n) 0 (Φ n)) ≤ p.Mr
  · rw [s2 AB tφ tφ]; /-> ⊢ p.W₀ + ip (fun x => As (et n) x - p.W₀) (Φ n) (Φ n) / nn (Φ n) (Φ n) ≤ p.Mr -/ exact h2
  --> f : X → ℝ;  tf : Tst f  ⊢ BB p.E (cmb c (Φ n) 0 (Φ n)) f ^ 2 ≤ p.σ ^ 2 * Hd (et n) f
  · have : 0 ≤ Hd (et n) f := ip_nonneg (fun x => by positivity) f
    grw [s1 (BBB _) tφ tf, BB_Hop _ tφ tf, mul_pow, dual_bound (k6 n) (r8 n) (k3 n) (cs tφ) tf, ← h5, hc]
    --> ⊢ (nn (Φ n) (Φ n))⁻¹ * ((∫ (x : X), (1 / rr (et n) 0 x ^ 2 + 8)⁻¹ * (Hop p.E (Φ n) x * Hop p.E (Φ n) x)) * ip (fun x => 1 / rr (et n) 0 x ^ 2 + 8) f f) ≤ (∫ (x : X), (1 / rr (et n) 0 x ^ 2 + 8)⁻¹ * (Hop p.E (Φ n) x * Hop p.E (Φ n) x)) / nn (Φ n) (Φ n) * Hd (et n) f
    apply le_of_eq; /-> ⊢ (nn (Φ n) (Φ n))⁻¹ * ((∫ (x : X), (1 / rr (et n) 0 x ^ 2 + 8)⁻¹ * (Hop p.E (Φ n) x * Hop p.E (Φ n) x)) * ip (fun x => 1 / rr (et n) 0 x ^ 2 + 8) f f) = (∫ (x : X), (1 / rr (et n) 0 x ^ 2 + 8)⁻¹ * (Hop p.E (Φ n) x * Hop p.E (Φ n) x)) / nn (Φ n) (Φ n) * Hd (et n) f -/ rw [div_eq_inv_mul, mul_assoc, Hd]
  --> f : X → ℝ;  tf : Tst f  ⊢ BB p.E (cmb c (Φ n) 0 (Φ n)) f ^ 2 ≤ p.γ * p.d₃ * Hr (et n) f
  · have : 0 ≤ Hr (et n) f := ip_nonneg (fun x => by positivity) f
    grw [s1 (BBB _) tφ tf, BB_Hop _ tφ tf, mul_pow, dual_bound (k5 n) (r0 n) (k3 n) (cs tφ) tf, ← h7, hc]
    --> ⊢ (nn (Φ n) (Φ n))⁻¹ * ((∫ (x : X), (1 / rr (et n) 0 x ^ 2)⁻¹ * (Hop p.E (Φ n) x * Hop p.E (Φ n) x)) * ip (fun x => 1 / rr (et n) 0 x ^ 2) f f) ≤ (∫ (x : X), (1 / rr (et n) 0 x ^ 2)⁻¹ * (Hop p.E (Φ n) x * Hop p.E (Φ n) x)) / nn (Φ n) (Φ n) * Hr (et n) f
    apply le_of_eq; /-> ⊢ (nn (Φ n) (Φ n))⁻¹ * ((∫ (x : X), (1 / rr (et n) 0 x ^ 2)⁻¹ * (Hop p.E (Φ n) x * Hop p.E (Φ n) x)) * ip (fun x => 1 / rr (et n) 0 x ^ 2) f f) = (∫ (x : X), (1 / rr (et n) 0 x ^ 2)⁻¹ * (Hop p.E (Φ n) x * Hop p.E (Φ n) x)) / nn (Φ n) (Φ n) * Hr (et n) f -/ rw [div_eq_inv_mul, mul_assoc, Hr]
  --> f : X → ℝ;  tf : Tst f
  --> ⊢ (BB p.E (cmb c (Ψ n) 0 (Ψ n)) f - ip (fun x => As (et n) x - p.W₀) (cmb c (Φ n) 0 (Φ n)) f) ^ 2 ≤ p.σ₂ ^ 2 * Hd (et n) f
  · have : 0 ≤ Hd (et n) f := ip_nonneg (fun x => by positivity) f
    rw [s1 (BBB _) tχ tf, s1 AB tφ tf, ← mul_sub, BB_Hop _ tχ tf, ip,
      ← integral_sub (int_cs (k4 n) tf.1.continuous tf.2) (ip_int (by fun_prop) tφ tf)]
    --> ⊢ (c * ∫ (a : X), Hop p.E (Ψ n) a * f a - (As (et n) a - p.W₀) * (Φ n a * f a)) ^ 2 ≤ p.σ₂ ^ 2 * Hd (et n) f
    simp only [← mul_assoc, ← sub_mul]
    --> ⊢ (c * ∫ (a : X), (Hop p.E (Ψ n) a - (As (et n) a - p.W₀) * Φ n a) * f a) ^ 2 ≤ p.σ₂ ^ 2 * Hd (et n) f
    grw [mul_pow, dual_bound (R := fun x => Hop p.E (Ψ n) x - (As (et n) x - p.W₀) * Φ n x) (k6 n) (r8 n) (by fun_prop)
      ((cs tχ).sub tφ.2.mul_left) tf, ← h6, hc]
    --> ⊢ (nn (Φ n) (Φ n))⁻¹ * ((∫ (x : X), (1 / rr (et n) 0 x ^ 2 + 8)⁻¹ * ((Hop p.E (Ψ n) x - (As (et n) x - p.W₀) * Φ n x) * (Hop p.E (Ψ n) x - (As (et n) x - p.W₀) * Φ n x))) * ip (fun x => 1 / rr (et n) 0 x ^ 2 + 8) f f) ≤ (∫ (x : X), (1 / rr (et n) 0 x ^ 2 + 8)⁻¹ * ((Hop p.E (Ψ n) x - (As (et n) x - p.W₀) * Φ n x) * (Hop p.E (Ψ n) x - (As (et n) x - p.W₀) * Φ n x))) / nn (Φ n) (Φ n) * Hd (et n) f
    apply le_of_eq; /-> ⊢ (nn (Φ n) (Φ n))⁻¹ * ((∫ (x : X), (1 / rr (et n) 0 x ^ 2 + 8)⁻¹ * ((Hop p.E (Ψ n) x - (As (et n) x - p.W₀) * Φ n x) * (Hop p.E (Ψ n) x - (As (et n) x - p.W₀) * Φ n x))) * ip (fun x => 1 / rr (et n) 0 x ^ 2 + 8) f f) = (∫ (x : X), (1 / rr (et n) 0 x ^ 2 + 8)⁻¹ * ((Hop p.E (Ψ n) x - (As (et n) x - p.W₀) * Φ n x) * (Hop p.E (Ψ n) x - (As (et n) x - p.W₀) * Φ n x))) / nn (Φ n) (Φ n) * Hd (et n) f -/ rw [div_eq_inv_mul, mul_assoc, Hd]

/-! ## Quadrature on the half line, with errors bounded by a weighted Wiener norm -/
section

def tt (a u : ℝ) : ℝ := a / (a + u)
def Ch (j : ℕ) : Polynomial ℝ := (Polynomial.Chebyshev.T ℝ j).comp (2 * Polynomial.X - 1)
def ch (a : ℝ) (j : ℕ) (u : ℝ) : ℝ := (Ch j).eval (tt a u)
def ang (a u : ℝ) : ℝ := 2 * arctan √(u / a)
@[fun_prop] lemma tt_meas (a) : Measurable (tt a) := by unfold tt; /-> ⊢ Measurable fun u => a / (a + u) -/ fun_prop
@[fun_prop] lemma ch_meas (a j) : Measurable (ch a j) := (Ch j).continuous.measurable.comp (tt_meas a)

section
variable {a u : ℝ} (ha : 0 < a)
include ha
lemma tt_pos (hu : 0 ≤ u) : 0 < tt a u := by unfold tt; /-> ⊢ 0 < a / (a + u) -/ positivity
lemma tt_le (hu : 0 ≤ u) : tt a u ≤ 1 := div_le_one_of_le₀ (by linarith) (by positivity)
lemma ch_cos (hu : 0 ≤ u) (j : ℕ) : ch a j u = cos (j * ang a u) := by
  have : 2 * tt a u - 1 = cos (ang a u) := by
    rw [ang, cos_two_mul, cos_sq_arctan, sq_sqrt (by positivity), tt]; /-> ⊢ 2 * (a / (a + u)) - 1 = 2 * (1 / (1 + u / a)) - 1 -/ field_simp
  simp [ch, Ch, this]
lemma ch_le (hu : 0 ≤ u) (j) : |ch a j u| ≤ 1 := ch_cos ha hu j ▸ abs_cos_le_one _

lemma int_ang (g : ℝ → ℝ) : ∫ u, tt a u / √u * g (ang a u) ∂half = √a * ∫ θ in (0)..π, g θ := by
  have im : ang a '' Ioi 0 = Ioo 0 π := by
    refine subset_antisymm (image_subset_iff.2 fun u (hu : 0 < u) => ⟨by unfold ang; positivity, ?_⟩) fun θ h => ?_
    --> u : ℝ;  hu : 0 < u  ⊢ ang a u < π
    · unfold ang; /-> ⊢ 2 * arctan √(u / a) < π -/ linarith [arctan_lt_pi_div_two √(u / a)]
    --> θ : ℝ;  h : θ ∈ Ioo 0 π  ⊢ θ ∈ ang a '' Ioi 0
    · have := tan_pos_of_pos_of_lt_pi_div_two (x := θ / 2) (by linarith [h.1]) (by linarith [h.2])
      --> this : 0 < tan (θ / 2)
      refine ⟨tan (θ / 2) ^ 2 * a, mem_Ioi.2 (by positivity), ?_⟩
      --> ⊢ ang a (tan (θ / 2) ^ 2 * a) = θ
      rw [ang, mul_div_cancel_right₀ _ ha.ne', sqrt_sq this.le, arctan_tan] <;> linarith [h.1, h.2]
  rw [intervalIntegral.integral_of_le pi_pos.le, integral_Ioc_eq_integral_Ioo, ← im,
    integral_image_eq_integral_abs_deriv_smul (f' := fun u => tt a u / √u / √a) measurableSet_Ioi, ← integral_const_mul]
  --> ⊢ ∫ (u : ℝ), tt a u / √u * g (ang a u) ∂half = ∫ (a_1 : ℝ) in Ioi 0, √a * |tt a a_1 / √a_1 / √a| • g (ang a a_1)
  · refine setIntegral_congr_fun measurableSet_Ioi fun u (hu : 0 < u) => ?_
    --> u : ℝ;  hu : 0 < u  ⊢ tt a u / √u * g (ang a u) = √a * |tt a u / √u / √a| • g (ang a u)
    have := tt_pos ha hu.le
    --> this : 0 < tt a u
    beta_reduce; rw [abs_of_pos (by positivity), smul_eq_mul]; /-> ⊢ tt a u / √u * g (ang a u) = √a * (tt a u / √u / √a * g (ang a u)) -/ field_simp
  --> ⊢ ∀ x ∈ Ioi 0, HasDerivWithinAt (ang a) (tt a x / √x / √a) (Ioi 0) x
  · intro u (hu : 0 < u)
    --> u : ℝ;  hu : 0 < u  ⊢ HasDerivWithinAt (ang a) (tt a u / √u / √a) (Ioi 0) u
    refine (((((hasDerivAt_id' u).div_const a).sqrt (by positivity)).arctan.const_mul 2).congr_deriv ?_).hasDerivWithinAt
    --> ⊢ 2 * (1 / (1 + √(u / a) ^ 2) * (1 / a / (2 * √(u / a)))) = tt a u / √u / √a
    rw [sq_sqrt (by positivity), sqrt_div hu.le, tt]; field_simp; /-> ⊢ √a ^ 2 = a -/ exact sq_sqrt ha.le
  --> ⊢ InjOn (ang a) (Ioi 0)
  · exact StrictMonoOn.injOn fun u (hu : 0 < u) v _ h => by unfold ang; /-> u : ℝ;  hu : 0 < u;  v : ℝ;  x✝ : v ∈ Ioi 0;  h : u < v  ⊢ 2 * arctan √(u / a) < 2 * arctan √(v / a) -/ gcongr
end

def dm (w : ℝ → ℝ) : Measure ℝ := half.withDensity fun u => .ofReal (w u)
lemma dm_pos (w) : ∀ᵐ u ∂dm w, 0 < u := (withDensity_absolutelyContinuous _ _).ae_le (ae_restrict_mem measurableSet_Ioi)
lemma dm_int {w : ℝ → ℝ} (mw : Measurable w) (h : ∀ u, 0 < u → 0 ≤ w u) (f : ℝ → ℝ) : ∫ u, f u ∂dm w = ∫ u, w u * f u ∂half := by
  rw [dm, integral_withDensity_eq_integral_toReal_smul (by fun_prop) (by simp)]
  --> ⊢ ∫ (x : ℝ), (ENNReal.ofReal (w x)).toReal • f x ∂half = ∫ (u : ℝ), w u * f u ∂half
  exact setIntegral_congr_fun measurableSet_Ioi fun u hu => by simp [h u hu]
def mu0 (a : ℝ) := dm fun u => tt a u ^ 2
def mu1 (a : ℝ) := dm fun u => tt a u / √u
lemma mu1_int {a} (ha : 0 < a) {f : ℝ → ℝ} (g : ℝ → ℝ) (e : ∀ u, 0 ≤ u → f u = g (ang a u)) :
    ∫ u, f u ∂mu1 a = √a * ∫ θ in (0)..π, g θ := by
  rw [mu1, dm_int (by fun_prop) (fun u hu => by have := tt_pos ha hu.le; positivity), ← int_ang ha]
  --> ⊢ ∫ (u : ℝ), tt a u / √u * f u ∂half = ∫ (u : ℝ), tt a u / √u * g (ang a u) ∂half
  exact setIntegral_congr_fun measurableSet_Ioi fun u (hu : 0 < u) => by simp [e u hu.le]
def mom (a : ℝ) (j : ℕ) : ℝ := if j % 2 = 0 then a / (1 - (j : ℝ) ^ 2) else 0
lemma mu0_ch {a} (ha : 0 < a) (j) : ∫ u, ch a j u ∂mu0 a = mom a j := by
  have h : ∫ u, ch a j u ∂mu0 a = √a * ∫ θ in (0)..π, √a / 2 * (sin θ * cos (j * θ)) := by
    rw [mu0, dm_int (by fun_prop) fun _ _ => sq_nonneg _, ← int_ang ha]
    --> ⊢ ∫ (u : ℝ), tt a u ^ 2 * ch a j u ∂half = ∫ (u : ℝ), tt a u / √u * (√a / 2 * (sin (ang a u) * cos (↑j * ang a u))) ∂half
    refine setIntegral_congr_fun measurableSet_Ioi fun u (hu : 0 < u) => ?_
    --> u : ℝ;  hu : 0 < u
    --> ⊢ tt a u ^ 2 * ch a j u = tt a u / √u * (√a / 2 * (sin (ang a u) * cos (↑j * ang a u)))
    have : sin (ang a u) = 2 * √(u / a) / √(1 + √(u / a) ^ 2) ^ 2 := by rw [ang, sin_two_mul, sin_arctan, cos_arctan]; /-> ⊢ 2 * (√(u / a) / √(1 + √(u / a) ^ 2)) * (1 / √(1 + √(u / a) ^ 2)) = 2 * √(u / a) / √(1 + √(u / a) ^ 2) ^ 2 -/ ring
    beta_reduce; rw [this, sq_sqrt (by positivity), sq_sqrt (by positivity), ch_cos ha hu.le, sqrt_div hu.le, tt]; /-> ⊢ (a / (a + u)) ^ 2 * cos (↑j * ang a u) = a / (a + u) / √u * (√a / 2 * (2 * (√u / √a) / (1 + u / a) * cos (↑j * ang a u))) -/ field_simp
  rw [h, intervalIntegral.integral_const_mul, ← mul_assoc, ← mul_div_assoc, mul_self_sqrt ha.le]
  --> ⊢ a / 2 * ∫ (x : ℝ) in 0..π, sin x * cos (↑j * x) = mom a j
  by_cases j1 : j = 1
  --> j1 : j = 1
  · simp [j1, mom]
  --> j1 : ¬j = 1
  have ne : 1 - (j : ℝ) ^ 2 ≠ 0 := by rw [sub_ne_zero, ne_comm]; norm_cast; /-> ⊢ ¬j ^ 2 = 1 -/ simpa
  rw [intervalIntegral.integral_eq_sub_of_hasDerivAt (f := fun θ => -(cos θ * cos (j * θ) + j * (sin θ * sin (j * θ))) / (1 - (j : ℝ) ^ 2))
    _ (Continuous.intervalIntegrable (by fun_prop) _ _)]
  --> ⊢ a / 2 * (-(cos π * cos (↑j * π) + ↑j * (sin π * sin (↑j * π))) / (1 - ↑j ^ 2) - -(cos 0 * cos (↑j * 0) + ↑j * (sin 0 * sin (↑j * 0))) / (1 - ↑j ^ 2)) = mom a j
  · rcases Nat.mod_two_eq_zero_or_one j with k | k <;> simp [mom, k, cos_nat_mul_pi, neg_one_pow_eq_pow_mod_two (R := ℝ) j]; /-> k : j % 2 = 0  ⊢ a / 2 * ((1 - ↑j ^ 2)⁻¹ - -1 / (1 - ↑j ^ 2)) = a / (1 - ↑j ^ 2) -/ ring
  --> ⊢ ∀ x ∈ uIcc 0 π, HasDerivAt (fun θ => -(cos θ * cos (↑j * θ) + ↑j * (sin θ * sin (↑j * θ))) / (1 - ↑j ^ 2)) (sin x * cos (↑j * x)) x
  · intro θ _; have d := (hasDerivAt_id' θ).const_mul (j : ℝ)
    --> θ : ℝ;  a✝ : θ ∈ uIcc 0 π;  d : HasDerivAt (fun y => ↑j * y) (↑j * 1) θ
    --> ⊢ HasDerivAt … (sin θ * cos (↑j * θ)) θ
    exact ((((hasDerivAt_cos θ).fun_mul d.cos).fun_add (((hasDerivAt_sin θ).fun_mul d.sin).const_mul _)).fun_neg.div_const _).congr_deriv
      (by rw [div_eq_iff ne]; /-> ⊢ -(-sin θ * cos (↑j * θ) + cos θ * (-sin (↑j * θ) * (↑j * 1)) + ↑j * (cos θ * sin (↑j * θ) + sin θ * (cos (↑j * θ) * (↑j * 1)))) = sin θ * cos (↑j * θ) * (1 - ↑j ^ 2) -/ ring)
def gram (j k : ℕ) : ℝ := if j = k then (if j = 0 then 1 else 0.5) else 0
lemma mu1_ch {a} (ha : 0 < a) (j k) : ∫ u, ch a j u * ch a k u ∂mu1 a = √a * π * gram j k := by
  have I (n : ℤ) : ∫ θ in (0)..π, cos (n * θ) = if n = 0 then π else 0 := by
    split_ifs with h
    --> h : n = 0  ⊢ ∫ (θ : ℝ) in 0..π, cos (↑n * θ) = π
    · simp [h]
    --> h : ¬n = 0  ⊢ ∫ (θ : ℝ) in 0..π, cos (↑n * θ) = 0
    · rw [intervalIntegral.integral_comp_mul_left cos (by exact_mod_cast h)]; /-> ⊢ (↑n)⁻¹ • ∫ (x : ℝ) in ↑n * 0..↑n * π, cos x = 0 -/ simp
  rw [mu1_int ha (fun θ => (cos ((j + k : ℤ) * θ) + cos ((j - k : ℤ) * θ)) / 2) fun u hu => by
      --> u : ℝ;  hu : 0 ≤ u
      --> ⊢ ch a j u * ch a k u = (cos (↑(↑j + ↑k) * ang a u) + cos (↑(↑j - ↑k) * ang a u)) / 2
      simp [ch_cos ha hu, add_mul, sub_mul, cos_add, cos_sub],
    intervalIntegral.integral_div, intervalIntegral.integral_add (Continuous.intervalIntegrable (by fun_prop) _ _)
      (Continuous.intervalIntegrable (by fun_prop) _ _), I, I, gram]
  --> ⊢ √a * (((if ↑j + ↑k = 0 then π else 0) + if ↑j - ↑k = 0 then π else 0) / 2) = √a * π * if j = k then if j = 0 then 1 else 0.5 else 0
  split_ifs <;> first | omega | (norm_num <;> ring)

lemma mass_of {μ : Measure ℝ} {m : ℝ} (hm : 0 < m) (h : ∫ _, (1 : ℝ) ∂μ = m) : IsFiniteMeasure μ ∧ μ.real univ = m :=
  ⟨(integrable_const_iff_isFiniteMeasure (one_ne_zero (α := ℝ))).1 (.of_integral_ne_zero (h ▸ hm.ne')), by simpa using h⟩
lemma ch_zero (a u) : ch a 0 u = 1 := by simp [ch, Ch]
lemma mu0_mass {a} (ha : 0 < a) : IsFiniteMeasure (mu0 a) ∧ (mu0 a).real univ = a :=
  mass_of ha (by simpa [ch_zero, mom] using mu0_ch ha 0)
lemma mu1_mass {a} (ha : 0 < a) : IsFiniteMeasure (mu1 a) ∧ (mu1 a).real univ = √a * π :=
  mass_of (by positivity) (by simpa [ch_zero, gram] using mu1_ch ha 0 0)

/-- The rule is nearly exact below degree `2 * G`. Of its `m` nodes `u`, only the first `n` are used. -/
structure Rule where
  (a ρ τ v : ℝ)
  (G m n : ℕ)
  (u w : ℕ → ℝ)
  ha : 0 < a
  hρ : 1 ≤ ρ
  hτ : 1 ≤ τ * ρ ^ G
  τ1 : τ ≤ 1
  hn : n ≤ m
  hu : ∀ i, i < m → 0 < u i ∧ 0 ≤ w i
  hv : 0 ≤ v
  hw : ∑ i ∈ Finset.range m, w i ≤ 2 * a
  ex : ∀ j, j < 2 * G → |(∑ i ∈ Finset.range m, w i * ch a j (u i)) - mom a j| ≤ a * τ ^ 2
  psd : ∀ x : ℕ → ℝ, 0 ≤ ∑ j ∈ Finset.range G, ∑ k ∈ Finset.range G,
    x j * (v * (∑ i ∈ Finset.range m, ch a j (u i) * ch a k (u i)) - √a * π * gram j k) * x k

/-- The weighted Wiener norm of `f` is at most `M`. -/
inductive Wn (R : Rule) : (ℝ → ℝ) → ℝ → Prop
  | ch (j) : Wn R (ch R.a j) (R.ρ ^ j)
  | small {f : ℝ → ℝ} {M} : (∀ u, 0 ≤ u → |f u| ≤ M * R.τ ^ 2) → Wn R f M
  | add {f g M N} : Wn R f M → Wn R g N → Wn R (fun u => f u + g u) (M + N)
  | smul {f M} (c : ℝ) : Wn R f M → Wn R (fun u => c * f u) (|c| * M)
  | mono {f g : ℝ → ℝ} {M N} : Wn R f M → M ≤ N → (∀ u, 0 ≤ u → g u = f u) → Wn R g N

variable {R : Rule} {f g : ℝ → ℝ} {M N : ℝ}
lemma Rule.τ_pos (R : Rule) : 0 < R.τ := by
  have := R.hρ; /-> this : 1 ≤ R.ρ -/ exact pos_of_mul_pos_left (one_pos.trans_le R.hτ) (by positivity)
lemma Wn.le' (h : Wn R f M) {u} (hu : 0 ≤ u) : |f u| ≤ M * max 1 (R.τ ^ 2) := by
  induction h with
  --> j : ℕ  ⊢ |Halo.ch R.a j u| ≤ R.ρ ^ j * max 1 (R.τ ^ 2)
  | ch j => exact (ch_le R.ha hu j).trans (one_le_mul_of_one_le_of_one_le (one_le_pow₀ R.hρ) (le_max_left _ _))
  | small h =>
    --> h : ∀ (u : ℝ), 0 ≤ u → |f✝ u| ≤ M✝ * R.τ ^ 2  ⊢ |f✝ u| ≤ M✝ * max 1 (R.τ ^ 2)
    exact (h u hu).trans (mul_le_mul_of_nonneg_left (le_max_right _ _)
      (nonneg_of_mul_nonneg_left ((abs_nonneg _).trans (h u hu)) (pow_pos R.τ_pos 2)))
  --> a✝¹ : Wn R f✝ M✝;  a✝ : Wn R g✝ N✝;  a : |f✝ u| ≤ M✝ * max 1 (R.τ ^ 2)
  --> b : |g✝ u| ≤ N✝ * max 1 (R.τ ^ 2)  ⊢ |(fun u => f✝ u + g✝ u) u| ≤ (M✝ + N✝) * max 1 (R.τ ^ 2)
  | add _ _ a b => grw [abs_add_le, a, b, add_mul]
  --> c : ℝ;  a✝ : Wn R f✝ M✝;  a : |f✝ u| ≤ M✝ * max 1 (R.τ ^ 2)
  --> ⊢ |(fun u => c * f✝ u) u| ≤ |c| * M✝ * max 1 (R.τ ^ 2)
  | smul c _ a => rw [mul_assoc]; /-> ⊢ |(fun u => c * f✝ u) u| ≤ |c| * (M✝ * max 1 (R.τ ^ 2)) -/ exact abs_mul_le le_rfl a
  --> a✝ : Wn R f✝ M✝;  l : M✝ ≤ N✝;  e : ∀ (u : ℝ), 0 ≤ u → g✝ u = f✝ u;  a : |f✝ u| ≤ M✝ * max 1 (R.τ ^ 2)
  --> ⊢ |g✝ u| ≤ N✝ * max 1 (R.τ ^ 2)
  | mono _ l e a => grw [e u hu, a, l]
lemma Wn.le (h : Wn R f M) {u} (hu : 0 ≤ u) : |f u| ≤ M := by
  simpa only [max_eq_left (pow_le_one₀ R.τ_pos.le R.τ1), mul_one] using h.le' hu
lemma Wn.nonneg (h : Wn R f M) : 0 ≤ M := (abs_nonneg _).trans (h.le le_rfl)
lemma Wn.zero : Wn R (fun _ => 0) 0 := .small (by simp)
lemma Wn.const (c : ℝ) : Wn R (fun _ => c) |c| := ((Wn.ch 0).smul c).mono (by simp) (by simp [ch_zero])
lemma Wn.sum {n : ℕ} {F : ℕ → ℝ → ℝ} {M : ℕ → ℝ} (h : ∀ i, i < n → Wn R (F i) (M i)) :
    Wn R (fun u => ∑ i ∈ Finset.range n, F i u) (∑ i ∈ Finset.range n, M i) := by
  induction n with
  --> h : ∀ i < 0, Wn R (F i) (M i)
  --> ⊢ Wn R (fun u => ∑ i ∈ Finset.range 0, F i u) (∑ i ∈ Finset.range 0, M i)
  | zero => exact .zero
  --> ih : (∀ i < n, Wn R (F i) (M i)) → Wn R (fun u => ∑ i ∈ Finset.range n, F i u) (∑ i ∈ Finset.range n, M i)
  --> h : ∀ i < n + 1, Wn R (F i) (M i)
  --> ⊢ Wn R (fun u => ∑ i ∈ Finset.range (n + 1), F i u) (∑ i ∈ Finset.range (n + 1), M i)
  | succ n ih => simpa only [Finset.sum_range_succ] using (ih fun i k => h i (by omega)).add (h n (by omega))
lemma Wn.mul_of (h : Wn R f M) (hg : Wn R g N) (k : ∀ j, Wn R (fun u => Halo.ch R.a j u * g u) (R.ρ ^ j * N)) :
    Wn R (fun u => f u * g u) (M * N) := by
  induction h with
  --> j : ℕ  ⊢ Wn R (fun u => Halo.ch R.a j u * g u) (R.ρ ^ j * N)
  | ch j => exact k j
  --> h : ∀ (u : ℝ), 0 ≤ u → |f✝ u| ≤ M✝ * R.τ ^ 2  ⊢ Wn R (fun u => f✝ u * g u) (M✝ * N)
  | small h => exact .small fun u hu => (abs_mul_le (h u hu) (hg.le hu)).trans_eq (by ring)
  --> a✝¹ : Wn R f✝ M✝;  a✝ : Wn R g✝ N✝;  a : Wn R (fun u => f✝ u * g u) (M✝ * N)
  --> b : Wn R (fun u => g✝ u * g u) (N✝ * N)
  --> ⊢ Wn R (fun u => (fun u => f✝ u + g✝ u) u * g u) ((M✝ + N✝) * N)
  | add _ _ a b => simpa only [add_mul] using a.add b
  --> c : ℝ;  a✝ : Wn R f✝ M✝;  a : Wn R (fun u => f✝ u * g u) (M✝ * N)
  --> ⊢ Wn R (fun u => (fun u => c * f✝ u) u * g u) (|c| * M✝ * N)
  | smul c _ a => simpa only [mul_assoc] using a.smul c
  --> a✝ : Wn R f✝ M✝;  l : M✝ ≤ N✝;  e : ∀ (u : ℝ), 0 ≤ u → g✝ u = f✝ u
  --> a : Wn R (fun u => f✝ u * g u) (M✝ * N)  ⊢ Wn R (fun u => g✝ u * g u) (N✝ * N)
  | mono _ l e a => exact a.mono (mul_le_mul_of_nonneg_right l hg.nonneg) fun u hu => by rw [e u hu]
lemma Wn.mul (h : Wn R f M) (hg : Wn R g N) : Wn R (fun u => f u * g u) (M * N) := by
  have key (j k) : Wn R (fun u => Halo.ch R.a j u * Halo.ch R.a k u) (R.ρ ^ j * R.ρ ^ k) := by
    wlog l : k ≤ j generalizing j k
    --> this : ∀ (j k : ℕ), k ≤ j → Wn R (fun u => Halo.ch R.a j u * Halo.ch R.a k u) (R.ρ ^ j * R.ρ ^ k)
    --> l : ¬k ≤ j
    · simpa only [mul_comm] using this k j (by omega)
    --> l : k ≤ j
    refine (((Wn.ch (j + k)).add (Wn.ch (j - k))).smul (1 / 2)).mono ?_ fun u hu => ?_
    --> ⊢ |1 / 2| * (R.ρ ^ (j + k) + R.ρ ^ (j - k)) ≤ R.ρ ^ j * R.ρ ^ k
    · rw [abs_of_pos one_half_pos, ← pow_add]; /-> ⊢ 1 / 2 * (R.ρ ^ (j + k) + R.ρ ^ (j - k)) ≤ R.ρ ^ (j + k) -/ linarith [pow_le_pow_right₀ R.hρ (show j - k ≤ j + k by omega)]
    --> u : ℝ;  hu : 0 ≤ u
    --> ⊢ Halo.ch R.a j u * Halo.ch R.a k u = 1 / 2 * (Halo.ch R.a (j + k) u + Halo.ch R.a (j - k) u)
    · simp only [ch_cos R.ha hu, Nat.cast_sub l, Nat.cast_add, add_mul, sub_mul, cos_add, cos_sub]; /-> ⊢ cos (↑j * ang R.a u) * cos (↑k * ang R.a u) = 1 / 2 * (cos (↑j * ang R.a u) * cos (↑k * ang R.a u) - sin (↑j * ang R.a u) * sin (↑k * ang R.a u) + (cos (↑j * ang R.a u) * cos (↑k * ang R.a u) + sin (↑j * ang R.a u) * sin (↑k * ang R.a u))) -/ ring
  exact h.mul_of hg fun j => by simpa only [mul_comm] using hg.mul_of (.ch j) fun k => key k j

lemma Wn.split (h : Wn R f M) (K : ℕ) {s : ℝ} (h1 : 1 ≤ s * R.ρ ^ K) (h2 : R.τ ^ 2 ≤ s) :
    ∃ c : ℕ → ℝ, ∑ j ∈ Finset.range K, |c j| ≤ M ∧ ∀ u, 0 ≤ u → |f u - ∑ j ∈ Finset.range K, c j * Halo.ch R.a j u| ≤ M * s := by
  have s0 := (sq_nonneg _).trans h2; have ρ := R.hρ
  --> s0 : 0 ≤ s;  ρ : 1 ≤ R.ρ
  induction h with
  | ch j =>
    --> j : ℕ
    --> ⊢ ∃ c, ∑ j ∈ Finset.range K, |c j| ≤ R.ρ ^ j ∧ ∀ (u : ℝ), 0 ≤ u → |Halo.ch R.a j u - …| ≤ R.ρ ^ j * s
    by_cases l : j < K
    --> l : j < K
    · refine ⟨fun k => if k = j then 1 else 0, by simpa [apply_ite abs, l] using one_le_pow₀ ρ, fun u _ => ?_⟩
      --> u : ℝ;  x✝ : 0 ≤ u
      --> ⊢ |Halo.ch R.a j u - ∑ j_1 ∈ Finset.range K, (fun k => if k = j then 1 else 0) j_1 * Halo.ch R.a j_1 u| ≤ R.ρ ^ j * s
      simp [l]; /-> ⊢ 0 ≤ R.ρ ^ j * s -/ positivity
    --> l : ¬j < K
    · refine ⟨0, by simp; positivity, fun u hu => ?_⟩
      --> u : ℝ;  hu : 0 ≤ u  ⊢ |Halo.ch R.a j u - ∑ j ∈ Finset.range K, 0 j * Halo.ch R.a j u| ≤ R.ρ ^ j * s
      simp; grw [ch_le R.ha hu, ← pow_le_pow_right₀ ρ (not_lt.1 l)]; /-> ⊢ 1 ≤ R.ρ ^ K * s -/ linarith
  | small h =>
    --> h : ∀ (u : ℝ), 0 ≤ u → |f✝ u| ≤ M✝ * R.τ ^ 2
    --> ⊢ ∃ c, ∑ j ∈ Finset.range K, |c j| ≤ M✝ ∧ ∀ (u : ℝ), 0 ≤ u → |f✝ u - …| ≤ M✝ * s
    have := (Wn.small h).nonneg
    --> this : 0 ≤ M✝
    exact ⟨0, by simpa, fun u hu => by simp; /-> u : ℝ;  hu : 0 ≤ u  ⊢ |f✝ u| ≤ M✝ * s -/ grw [h u hu, h2]⟩
  | add _ _ a b =>
    --> a✝¹ : Wn R f✝ M✝;  a✝ : Wn R g✝ N✝
    --> a : ∃ c, ∑ j ∈ Finset.range K, |c j| ≤ M✝ ∧ ∀ (u : ℝ), 0 ≤ u → |f✝ u - ∑ j ∈ Finset.range K, c j * Halo.ch R.a j u| ≤ M✝ * s
    --> b : ∃ c, ∑ j ∈ Finset.range K, |c j| ≤ N✝ ∧ ∀ (u : ℝ), 0 ≤ u → |g✝ u - ∑ j ∈ Finset.range K, c j * Halo.ch R.a j u| ≤ N✝ * s
    --> ⊢ ∃ c, ∑ j ∈ Finset.range K, |c j| ≤ M✝ + N✝ ∧ ∀ (u : ℝ), 0 ≤ u → |(fun u => f✝ u + g✝ u) u - …| ≤ (M✝ + N✝) * s
    obtain ⟨c, a1, a2⟩ := a; obtain ⟨d, b1, b2⟩ := b
    --> c : ℕ → ℝ;  a1 : ∑ j ∈ Finset.range K, |c j| ≤ M✝
    --> a2 : ∀ (u : ℝ), 0 ≤ u → |f✝ u - ∑ j ∈ Finset.range K, c j * Halo.ch R.a j u| ≤ M✝ * s;  d : ℕ → ℝ
    --> b1 : ∑ j ∈ Finset.range K, |d j| ≤ N✝
    --> b2 : ∀ (u : ℝ), 0 ≤ u → |g✝ u - ∑ j ∈ Finset.range K, d j * Halo.ch R.a j u| ≤ N✝ * s
    refine ⟨fun j => c j + d j, by grw [← a1, ← b1, ← Finset.sum_add_distrib]; gcongr; exact abs_add_le _ _, fun u hu => ?_⟩
    --> u : ℝ;  hu : 0 ≤ u
    --> ⊢ |(fun u => f✝ u + g✝ u) u - ∑ j ∈ Finset.range K, (fun j => c j + d j) j * Halo.ch R.a j u| ≤ (M✝ + N✝) * s
    simp only [add_mul, Finset.sum_add_distrib]; /-> ⊢ |f✝ u + g✝ u - (∑ x ∈ Finset.range K, c x * Halo.ch R.a x u + ∑ x ∈ Finset.range K, d x * Halo.ch R.a x u)| ≤ M✝ * s + N✝ * s -/ grw [add_sub_add_comm, abs_add_le, a2 u hu, b2 u hu]
  | smul t _ a =>
    --> t : ℝ;  a✝ : Wn R f✝ M✝
    --> a : ∃ c, ∑ j ∈ Finset.range K, |c j| ≤ M✝ ∧ ∀ (u : ℝ), 0 ≤ u → |f✝ u - ∑ j ∈ Finset.range K, c j * Halo.ch R.a j u| ≤ M✝ * s
    --> ⊢ ∃ c, ∑ j ∈ Finset.range K, |c j| ≤ |t| * M✝ ∧ ∀ (u : ℝ), 0 ≤ u → |(fun u => t * f✝ u) u - …| ≤ |t| * M✝ * s
    obtain ⟨c, a1, a2⟩ := a
    --> c : ℕ → ℝ;  a1 : ∑ j ∈ Finset.range K, |c j| ≤ M✝
    --> a2 : ∀ (u : ℝ), 0 ≤ u → |f✝ u - ∑ j ∈ Finset.range K, c j * Halo.ch R.a j u| ≤ M✝ * s
    refine ⟨fun j => t * c j, by simp only [abs_mul, ← Finset.mul_sum]; gcongr, fun u hu => ?_⟩
    --> u : ℝ;  hu : 0 ≤ u
    --> ⊢ |(fun u => t * f✝ u) u - ∑ j ∈ Finset.range K, (fun j => t * c j) j * Halo.ch R.a j u| ≤ |t| * M✝ * s
    simp only [mul_assoc, ← Finset.mul_sum, ← mul_sub]; /-> ⊢ |t * (f✝ u - ∑ i ∈ Finset.range K, c i * Halo.ch R.a i u)| ≤ |t| * (M✝ * s) -/ exact abs_mul_le le_rfl (a2 u hu)
  | mono _ l e a =>
    --> a✝ : Wn R f✝ M✝;  l : M✝ ≤ N✝;  e : ∀ (u : ℝ), 0 ≤ u → g✝ u = f✝ u
    --> a : ∃ c, ∑ j ∈ Finset.range K, |c j| ≤ M✝ ∧ ∀ (u : ℝ), 0 ≤ u → |f✝ u - ∑ j ∈ Finset.range K, c j * Halo.ch R.a j u| ≤ M✝ * s
    --> ⊢ ∃ c, ∑ j ∈ Finset.range K, |c j| ≤ N✝ ∧ ∀ (u : ℝ), 0 ≤ u → |g✝ u - …| ≤ N✝ * s
    obtain ⟨c, a1, a2⟩ := a
    --> c : ℕ → ℝ;  a1 : ∑ j ∈ Finset.range K, |c j| ≤ M✝
    --> a2 : ∀ (u : ℝ), 0 ≤ u → |f✝ u - ∑ j ∈ Finset.range K, c j * Halo.ch R.a j u| ≤ M✝ * s
    exact ⟨c, a1.trans l, fun u hu => by grw [e u hu, a2 u hu, l]⟩

/-- As `Wn`, and `f` is also small to order `p` at the unused nodes. -/
def Wf (R : Rule) (p : ℕ) (f : ℝ → ℝ) (M : ℝ) : Prop := Wn R f M ∧ ∀ i, R.n ≤ i → i < R.m → |f (R.u i)| ≤ M * R.τ ^ p

lemma dm_bdd {w} [IsFiniteMeasure (dm w)] (mf : Measurable f) (h : ∀ u, 0 ≤ u → |f u| ≤ M) : Integrable f (dm w) :=
  .of_bound mf.aestronglyMeasurable M ((dm_pos w).mono fun u hu => h u hu.le)

lemma quad0 (h : Wf R 2 f M) (mf : Measurable f) :
    ∫ u, f u ∂mu0 R.a ≤ ∑ i ∈ Finset.range R.n, R.w i * f (R.u i) + 6 * R.a * R.τ ^ 2 * M := by
  obtain ⟨fin, mass⟩ := mu0_mass R.ha; have fin' := fin; unfold mu0 at fin'
  --> fin : IsFiniteMeasure (mu0 R.a);  mass : (mu0 R.a).real univ = R.a
  --> fin' : IsFiniteMeasure (dm fun u => tt R.a u ^ 2)
  obtain ⟨c, c1, c2⟩ := h.1.split (2 * R.G) (s := R.τ ^ 2) (by rw [pow_mul', ← mul_pow]; exact one_le_pow₀ R.hτ) le_rfl
  --> c : ℕ → ℝ;  c1 : ∑ j ∈ Finset.range (2 * R.G), |c j| ≤ M
  --> c2 : ∀ (u : ℝ), 0 ≤ u → |f u - ∑ j ∈ Finset.range (2 * R.G), c j * ch R.a j u| ≤ M * R.τ ^ 2
  have M0 := h.1.nonneg; have a0 := R.ha
  --> M0 : 0 ≤ M;  a0 : 0 < R.a
  have ic (j) : Integrable (fun u => c j * ch R.a j u) (mu0 R.a) := (dm_bdd (ch_meas _ j) fun u hu => ch_le R.ha hu j).const_mul _
  have il := integrable_finset_sum (Finset.range (2 * R.G)) fun j _ => ic j
  --> il : Integrable (fun a => ∑ i ∈ Finset.range (2 * R.G), c i * ch R.a i a) (mu0 R.a)
  have h1 : ∫ u, f u ∂mu0 R.a ≤ ∫ u, (∑ j ∈ Finset.range (2 * R.G), c j * ch R.a j u) + M * R.τ ^ 2 ∂mu0 R.a :=
    integral_mono_ae (dm_bdd mf fun u => h.1.le) (il.add (integrable_const _))
      ((dm_pos _).mono fun u hu => by beta_reduce; /-> u : ℝ;  hu : 0 < u  ⊢ f u ≤ ∑ j ∈ Finset.range (2 * R.G), c j * ch R.a j u + M * R.τ ^ 2 -/ linarith [abs_le.1 (c2 u hu.le)])
  rw [integral_add il (integrable_const _), integral_finset_sum _ fun j _ => ic j] at h1
  --> h1 : ∫ (u : ℝ), f u ∂mu0 R.a ≤ ∑ i ∈ Finset.range (2 * R.G), ∫ (a : ℝ), c i * ch R.a i a ∂mu0 R.a + ∫ (a : ℝ), M * R.τ ^ 2 ∂mu0 R.a
  simp only [integral_const_mul, mu0_ch R.ha, integral_const, mass, smul_eq_mul] at h1
  --> h1 : ∫ (u : ℝ), f u ∂mu0 R.a ≤ ∑ x ∈ Finset.range (2 * R.G), c x * mom R.a x + M * (R.a * R.τ ^ 2)
  have h2 : |∑ j ∈ Finset.range (2 * R.G), c j * ((∑ i ∈ Finset.range R.m, R.w i * ch R.a j (R.u i)) - mom R.a j)| ≤ M * (R.a * R.τ ^ 2) := by
    grw [Finset.abs_sum_le_sum_abs, ← c1, Finset.sum_mul]
    --> ⊢ ∑ i ∈ Finset.range (2 * R.G), |c i * (∑ i_1 ∈ Finset.range R.m, R.w i_1 * ch R.a i (R.u i_1) - mom R.a i)| ≤ ∑ i ∈ Finset.range (2 * R.G), |c i| * (R.a * R.τ ^ 2)
    exact Finset.sum_le_sum fun j hj => abs_mul_le le_rfl (R.ex j (by simpa using hj))
  have h3 : ∑ i ∈ Finset.range R.m, R.w i * ∑ j ∈ Finset.range (2 * R.G), c j * ch R.a j (R.u i) ≤
      ∑ i ∈ Finset.range R.m, R.w i * ((if i ∈ Finset.range R.n then f (R.u i) else 0) + 2 * M * R.τ ^ 2) := by
    refine Finset.sum_le_sum fun i hi => ?_
    --> i : ℕ;  hi : i ∈ Finset.range R.m
    --> ⊢ R.w i * ∑ j ∈ Finset.range (2 * R.G), c j * ch R.a j (R.u i) ≤ R.w i * ((if i ∈ Finset.range R.n then f (R.u i) else 0) + 2 * M * R.τ ^ 2)
    rw [Finset.mem_range] at hi
    --> hi : i < R.m
    refine mul_le_mul_of_nonneg_left ?_ (R.hu i hi).2
    --> ⊢ … ≤ … + 2 * M * R.τ ^ 2
    have := abs_le.1 (c2 _ (R.hu i hi).1.le)
    --> this : -(M * R.τ ^ 2) ≤ f (R.u i) - ∑ j ∈ Finset.range (2 * R.G), c j * ch R.a j (R.u i) ∧ f (R.u i) - ∑ j ∈ Finset.range (2 * R.G), c j * ch R.a j (R.u i) ≤ M * R.τ ^ 2
    split_ifs with k
    --> k : i ∈ Finset.range R.n
    --> ⊢ ∑ j ∈ Finset.range (2 * R.G), c j * ch R.a j (R.u i) ≤ f (R.u i) + 2 * M * R.τ ^ 2
    · linarith
    --> k : i ∉ Finset.range R.n
    --> ⊢ ∑ j ∈ Finset.range (2 * R.G), c j * ch R.a j (R.u i) ≤ 0 + 2 * M * R.τ ^ 2
    · linarith [abs_le.1 (h.2 i (by simpa using k) hi)]
  simp only [mul_add, Finset.sum_add_distrib, mul_ite, mul_zero, Finset.sum_ite_mem, Finset.range_inter_range, min_eq_right R.hn,
    ← Finset.sum_mul] at h3
  --> h3 : … ≤ ∑ x ∈ Finset.range R.n, R.w x * f (R.u x) + (∑ i ∈ Finset.range R.m, R.w i) * (2 * M * R.τ ^ 2)
  simp only [Finset.mul_sum] at h3; rw [Finset.sum_comm] at h3
  --> h3 : ∑ y ∈ Finset.range (2 * R.G), ∑ x ∈ Finset.range R.m, R.w x * (c y * ch R.a y (R.u x)) ≤ …
  simp only [mul_sub, Finset.sum_sub_distrib, Finset.mul_sum, mul_left_comm (c _)] at h2
  --> h2 : |∑ x ∈ Finset.range (2 * R.G), ∑ x_1 ∈ Finset.range R.m, R.w x_1 * (c x * ch R.a x (R.u x_1)) - ∑ x ∈ Finset.range (2 * R.G), c x * mom R.a x| ≤ M * (R.a * R.τ ^ 2)
  linarith [abs_le.1 h2, mul_le_mul_of_nonneg_right R.hw (show 0 ≤ 2 * M * R.τ ^ 2 by positivity)]

/-- `f` is within `M` of a polynomial of degree below `G`. -/
def Hi (R : Rule) (f : ℝ → ℝ) (M : ℝ) : Prop := ∃ c : ℕ → ℝ, ∀ u, 0 ≤ u → |f u - ∑ j ∈ Finset.range R.G, c j * ch R.a j u| ≤ M
def Lo (R : Rule) (f : ℝ → ℝ) (M : ℝ) : Prop := Hi R f M ∧ ∑ i ∈ Finset.range (R.m - R.n), |f (R.u (R.n + i))| ≤ 32 * M

/-- `P f M` says that a seminorm of `f` is at most `M`. -/
structure Cls (P : (ℝ → ℝ) → ℝ → Prop) : Prop where
  zero : P (fun _ => 0) 0
  add : ∀ {f g M N}, P f M → P g N → P (fun u => f u + g u) (M + N)
  smul : ∀ {f g : ℝ → ℝ} {M N c C : ℝ}, P f M → |c| ≤ C → N = C * M → (∀ u, 0 ≤ u → g u = c * f u) → P g N
lemma Cls.sum {P} (C : Cls P) {n : ℕ} {F : ℕ → ℝ → ℝ} {M : ℕ → ℝ} (h : ∀ i, P (F i) (M i)) :
    P (fun u => ∑ i ∈ Finset.range n, F i u) (∑ i ∈ Finset.range n, M i) := by
  induction n with
  --> ⊢ P (fun u => ∑ i ∈ Finset.range 0, F i u) (∑ i ∈ Finset.range 0, M i)
  | zero => exact C.zero
  --> ih : P (fun u => ∑ i ∈ Finset.range n, F i u) (∑ i ∈ Finset.range n, M i)
  --> ⊢ P (fun u => ∑ i ∈ Finset.range (n + 1), F i u) (∑ i ∈ Finset.range (n + 1), M i)
  | succ n ih => simpa only [Finset.sum_range_succ] using C.add ih (h n)
lemma clsW (R p) : Cls (Wf R p) where
  zero := ⟨.zero, by simp⟩
  add h k := ⟨h.1.add k.1, fun i a b => (abs_add_le _ _).trans ((add_le_add (h.2 i a b) (k.2 i a b)).trans_eq (by ring))⟩
  smul h l e k := ⟨(h.1.smul _).mono (e ▸ mul_le_mul_of_nonneg_right l h.1.nonneg) k, fun i a b => by
    --> ⊢ |g✝ (R.u i)| ≤ N✝ * R.τ ^ p
    rw [k _ (R.hu i b).1.le, e, mul_assoc]; /-> ⊢ |c✝ * f✝ (R.u i)| ≤ C✝ * (M✝ * R.τ ^ p) -/ exact abs_mul_le l (h.2 i a b)⟩
lemma clsH (R) : Cls (Hi R) where
  zero := ⟨0, by simp⟩
  add := fun ⟨c, h⟩ ⟨d, k⟩ => ⟨fun j => c j + d j, fun u hu => by
    --> ⊢ |(fun u => f✝ u + g✝ u) u - ∑ j ∈ Finset.range R.G, (fun j => c j + d j) j * ch R.a j u| ≤ M✝ + N✝
    simp only [add_mul, Finset.sum_add_distrib]; /-> ⊢ |f✝ u + g✝ u - (∑ x ∈ Finset.range R.G, c x * ch R.a x u + ∑ x ∈ Finset.range R.G, d x * ch R.a x u)| ≤ M✝ + N✝ -/ grw [add_sub_add_comm, abs_add_le, h u hu, k u hu]⟩
  smul := fun {_ _ _ _ t _} ⟨c, h⟩ l e k => ⟨fun j => t * c j, fun u hu => by
    --> ⊢ |x✝⁴ u - ∑ j ∈ Finset.range R.G, (fun j => t * c j) j * ch R.a j u| ≤ x✝²
    simp only [k u hu, e, mul_assoc, ← Finset.mul_sum, ← mul_sub]; /-> ⊢ |t * (x✝⁵ u - ∑ i ∈ Finset.range R.G, c i * ch R.a i u)| ≤ x✝¹ * x✝³ -/ exact abs_mul_le l (h u hu)⟩
lemma Rule.far (R : Rule) {i} (h : i ∈ Finset.range (R.m - R.n)) : 0 ≤ R.u (R.n + i) := (R.hu _ (by rw [Finset.mem_range] at h; omega)).1.le
lemma clsL (R) : Cls (Lo R) where
  zero := ⟨(clsH R).zero, by simp⟩
  add h k := ⟨(clsH R).add h.1 k.1, by grw [mul_add, ← h.2, ← k.2, ← Finset.sum_add_distrib]; /-> ⊢ ∑ i ∈ Finset.range (R.m - R.n), |(fun u => f✝ u + g✝ u) (R.u (R.n + i))| ≤ ∑ x ∈ Finset.range (R.m - R.n), (|f✝ (R.u (R.n + x))| + |g✝ (R.u (R.n + x))|) -/ exact Finset.sum_le_sum fun _ _ => abs_add_le _ _⟩
  smul h l e k := ⟨(clsH R).smul h.1 l e k, by
    --> ⊢ ∑ i ∈ Finset.range (R.m - R.n), |g✝ (R.u (R.n + i))| ≤ 32 * N✝
    have := (abs_nonneg _).trans l
    --> this : 0 ≤ C✝
    grw [e, mul_left_comm, ← h.2, Finset.mul_sum]; /-> ⊢ … ≤ ∑ i ∈ Finset.range (R.m - R.n), C✝ * |f✝ (R.u (R.n + i))| -/ exact Finset.sum_le_sum fun i hi => by rw [k _ (R.far hi)]; /-> i : ℕ;  hi : i ∈ Finset.range (R.m - R.n)  ⊢ |c✝ * f✝ (R.u (R.n + i))| ≤ C✝ * |f✝ (R.u (R.n + i))| -/ exact abs_mul_le l le_rfl⟩
lemma Hi.lo (h : Hi R f M) (k : ∑ i ∈ Finset.range (R.m - R.n), |f (R.u (R.n + i))| ≤ N) : Lo R f (max M (N / 32)) :=
  ⟨h.imp fun c h u hu => le_max_of_le_left (h u hu), by linarith [le_max_right M (N / 32)]⟩
lemma Lo.small (h : ∀ u, 0 ≤ u → |f u| ≤ M) : Lo R f (max M ((R.m - R.n : ℕ) * M / 32)) :=
  Hi.lo ⟨0, by simpa⟩ ((Finset.sum_le_sum fun i hi => h _ (R.far hi)).trans (by simp))
def high (G j : ℕ) : ℝ := if j < G then 0 else 1
lemma Hi.ch (R : Rule) (j) : Hi R (ch R.a j) (high R.G j) := by
  by_cases l : j < R.G
  --> l : j < R.G
  · exact ⟨fun k => if k = j then 1 else 0, by simp [high, l]⟩
  --> l : ¬j < R.G
  · exact ⟨0, fun u hu => by simpa [high, l] using ch_le R.ha hu j⟩
lemma Hi.ch2 (R : Rule) (j k) : Hi R (fun u => Halo.ch R.a j u * Halo.ch R.a k u) ((high R.G (j + k) + high R.G (j - k + (k - j))) / 2) := by
  refine (clsH R).smul (c := 1 / 2) (C := 1 / 2) ((clsH R).add (Hi.ch R (j + k)) (Hi.ch R (j - k + (k - j)))) (by norm_num) (by ring) fun u hu => ?_
  --> u : ℝ;  hu : 0 ≤ u
  --> ⊢ Halo.ch R.a j u * Halo.ch R.a k u = 1 / 2 * (Halo.ch R.a (j + k) u + Halo.ch R.a (j - k + (k - j)) u)
  rcases le_total j k with l | l <;> simp only [Nat.sub_eq_zero_of_le l, add_zero, zero_add, ch_cos R.ha hu, Nat.cast_sub l, Nat.cast_add,
    add_mul, sub_mul, cos_add, cos_sub] <;> ring

def Rule.c1 (R : Rule) : ℝ := 11 * (√R.a * π) + (12.1 * R.m + 1240) * R.v
lemma quad1 (h : Lo R f M) (mf : Measurable f) : ∫ u, f u ^ 2 ∂mu1 R.a ≤
    ∑ i ∈ Finset.range R.n, 1.21 * R.v * f (R.u i) ^ 2 + R.c1 * M ^ 2 := by
  obtain ⟨fin, mass⟩ := mu1_mass R.ha; have fin' := fin; unfold mu1 at fin'
  --> fin : IsFiniteMeasure (mu1 R.a);  mass : (mu1 R.a).real univ = √R.a * π
  --> fin' : IsFiniteMeasure (dm fun u => tt R.a u / √u)
  obtain ⟨c, c2⟩ := h.1
  --> c : ℕ → ℝ;  c2 : ∀ (u : ℝ), 0 ≤ u → |f u - ∑ j ∈ Finset.range R.G, c j * ch R.a j u| ≤ M
  set l := fun u => ∑ j ∈ Finset.range R.G, c j * ch R.a j u
  have e (u) : l u ^ 2 = ∑ j ∈ Finset.range R.G, ∑ k ∈ Finset.range R.G, c j * c k * (ch R.a j u * ch R.a k u) := by
    rw [sq, Finset.sum_mul_sum]; congr! 2; /-> x✝¹ : ℕ;  a✝¹ : x✝¹ ∈ Finset.range R.G;  x✝ : ℕ;  a✝ : x✝ ∈ Finset.range R.G  ⊢ c x✝¹ * ch R.a x✝¹ u * (c x✝ * ch R.a x✝ u) = c x✝¹ * c x✝ * (ch R.a x✝¹ u * ch R.a x✝ u) -/ ring
  have ic (j k) : Integrable (fun u => c j * c k * (ch R.a j u * ch R.a k u)) (mu1 R.a) :=
    (dm_bdd (by fun_prop) fun u hu => abs_mul_le (ch_le R.ha hu j) (ch_le R.ha hu k)).const_mul _
  have id (j) := integrable_finset_sum (Finset.range R.G) fun k _ => ic j k
  --> id : ∀ (j : ℕ), Integrable (fun a => ∑ i ∈ Finset.range R.G, c j * c i * (ch R.a j a * ch R.a i a)) (mu1 R.a)
  have il : Integrable (fun u => l u ^ 2) (mu1 R.a) := by simp only [e]; /-> ⊢ Integrable (fun u => ∑ j ∈ Finset.range R.G, ∑ k ∈ Finset.range R.G, c j * c k * (ch R.a j u * ch R.a k u)) (mu1 R.a) -/ exact integrable_finset_sum _ fun j _ => id j
  have d (u) (hu : 0 ≤ u) : (f u - l u) ^ 2 ≤ M ^ 2 := sq_le_sq' (abs_le.1 (c2 u hu)).1 (abs_le.1 (c2 u hu)).2
  have h1 : ∫ u, f u ^ 2 ∂mu1 R.a ≤ ∫ u, 1.1 * l u ^ 2 + 11 * M ^ 2 ∂mu1 R.a :=
    integral_mono_of_nonneg (.of_forall fun _ => sq_nonneg _) ((il.const_mul _).add (integrable_const _))
      ((dm_pos _).mono fun u hu => by beta_reduce; /-> u : ℝ;  hu : 0 < u  ⊢ f u ^ 2 ≤ 1.1 * l u ^ 2 + 11 * M ^ 2 -/ linarith [d u hu.le, sq_nonneg (l u - 10 * (f u - l u))])
  rw [integral_add (il.const_mul _) (integrable_const _), integral_const_mul, integral_const, mass, smul_eq_mul] at h1
  --> h1 : ∫ (u : ℝ), f u ^ 2 ∂mu1 R.a ≤ 1.1 * ∫ (a : ℝ), l a ^ 2 ∂mu1 R.a + √R.a * π * (11 * M ^ 2)
  have h2 : ∫ u, l u ^ 2 ∂mu1 R.a ≤ R.v * ∑ i ∈ Finset.range R.m, l (R.u i) ^ 2 := by
    rw [← sub_nonneg]; refine (R.psd c).trans_eq ?_
    --> ⊢ ∑ j ∈ Finset.range R.G, ∑ k ∈ Finset.range R.G, c j * (R.v * ∑ i ∈ Finset.range R.m, ch R.a j (R.u i) * ch R.a k (R.u i) - √R.a * π * gram j k) * c k = … - ∫ (u : ℝ), l u ^ 2 ∂mu1 R.a
    simp only [e]; rw [integral_finset_sum _ fun j _ => id j, eq_comm, Finset.sum_comm, Finset.mul_sum, ← Finset.sum_sub_distrib]
    --> ⊢ ∑ x ∈ Finset.range R.G, (R.v * ∑ x_1 ∈ Finset.range R.m, ∑ k ∈ Finset.range R.G, c x * c k * (ch R.a x (R.u x_1) * ch R.a k (R.u x_1)) - ∫ (a : ℝ), ∑ i ∈ Finset.range R.G, c x * c i * (ch R.a x a * ch R.a i a) ∂mu1 R.a) = …
    refine Finset.sum_congr rfl fun j _ => ?_
    --> j : ℕ;  x✝ : j ∈ Finset.range R.G
    --> ⊢ R.v * ∑ x ∈ Finset.range R.m, ∑ k ∈ Finset.range R.G, c j * c k * (ch R.a j (R.u x) * ch R.a k (R.u x)) - ∫ (a : ℝ), ∑ i ∈ Finset.range R.G, c j * c i * (ch R.a j a * ch R.a i a) ∂mu1 R.a = …
    rw [integral_finset_sum _ fun k _ => ic j k, Finset.sum_comm, Finset.mul_sum, ← Finset.sum_sub_distrib]
    --> ⊢ ∑ x ∈ Finset.range R.G, (R.v * ∑ x_1 ∈ Finset.range R.m, c j * c x * (ch R.a j (R.u x_1) * ch R.a x (R.u x_1)) - ∫ (a : ℝ), c j * c x * (ch R.a j a * ch R.a x a) ∂mu1 R.a) = …
    refine Finset.sum_congr rfl fun k _ => ?_
    --> k : ℕ;  x✝ : k ∈ Finset.range R.G
    --> ⊢ R.v * ∑ x ∈ Finset.range R.m, c j * c k * (ch R.a j (R.u x) * ch R.a k (R.u x)) - ∫ (a : ℝ), c j * c k * (ch R.a j a * ch R.a k a) ∂mu1 R.a = …
    rw [integral_const_mul, mu1_ch R.ha, ← Finset.mul_sum]; /-> ⊢ R.v * (c j * c k * …) - c j * c k * (√R.a * π * gram j k) = c j * (R.v * ∑ i ∈ Finset.range R.m, ch R.a j (R.u i) * ch R.a k (R.u i) - √R.a * π * gram j k) * c k -/ ring
  have h3 : ∑ i ∈ Finset.range R.m, l (R.u i) ^ 2 ≤ ∑ i ∈ Finset.range R.m, (1.1 * f (R.u i) ^ 2 + 11 * M ^ 2) :=
    Finset.sum_le_sum fun i hi => by
      --> i : ℕ;  hi : i ∈ Finset.range R.m  ⊢ l (R.u i) ^ 2 ≤ 1.1 * f (R.u i) ^ 2 + 11 * M ^ 2
      linarith [d _ (R.hu i (Finset.mem_range.1 hi)).1.le, sq_nonneg (f (R.u i) + 10 * (f (R.u i) - l (R.u i)))]
  have h4 := Finset.sum_range_add (fun i => f (R.u i) ^ 2) R.n (R.m - R.n)
  --> h4 : ∑ x ∈ Finset.range (R.n + (R.m - R.n)), f (R.u x) ^ 2 = ∑ x ∈ Finset.range R.n, f (R.u x) ^ 2 + ∑ x ∈ Finset.range (R.m - R.n), f (R.u (R.n + x)) ^ 2
  rw [Nat.add_sub_cancel' R.hn] at h4
  --> h4 : ∑ x ∈ Finset.range R.m, f (R.u x) ^ 2 = …
  have h5 := (Finset.sum_sq_le_sq_sum_of_nonneg fun _ _ => abs_nonneg _).trans (pow_le_pow_left₀ (by positivity) h.2 2)
  --> h5 : ∑ i ∈ Finset.range (R.m - R.n), |f (R.u (R.n + i))| ^ 2 ≤ (32 * M) ^ 2
  simp only [Finset.sum_add_distrib, Finset.sum_const, Finset.card_range, nsmul_eq_mul, sq_abs] at h3 h5
  --> h3 : ∑ i ∈ Finset.range R.m, l (R.u i) ^ 2 ≤ ∑ x ∈ Finset.range R.m, 1.1 * f (R.u x) ^ 2 + ↑R.m * (11 * M ^ 2)
  --> h5 : ∑ x ∈ Finset.range (R.m - R.n), f (R.u (R.n + x)) ^ 2 ≤ (32 * M) ^ 2
  rw [← Finset.mul_sum] at h3 ⊢; rw [h4] at h3; rw [Rule.c1]
  --> h3 : … ≤ 1.1 * (∑ x ∈ Finset.range R.n, f (R.u x) ^ 2 + ∑ x ∈ Finset.range (R.m - R.n), f (R.u (R.n + x)) ^ 2) + ↑R.m * (11 * M ^ 2)
  --> ⊢ ∫ (u : ℝ), f u ^ 2 ∂mu1 R.a ≤ 1.21 * R.v * ∑ i ∈ Finset.range R.n, f (R.u i) ^ 2 + (11 * (√R.a * π) + (12.1 * ↑R.m + 1240) * R.v) * M ^ 2
  linarith [mul_le_mul_of_nonneg_left h3 R.hv, mul_le_mul_of_nonneg_left h5 R.hv, mul_nonneg R.hv (sq_nonneg M)]

/-- A measure on the half line and a rule for it, both of mass at most `m`. -/
structure Cub (μ : Measure ℝ) (n : ℕ) (u w : ℕ → ℝ) (m : ℝ) : Prop where
  fin : IsFiniteMeasure μ
  pos : ∀ᵐ x ∂μ, 0 < x
  mass : μ.real univ ≤ m
  node : ∀ i, i < n → 0 < u i ∧ 0 ≤ w i
  tot : ∑ i ∈ Finset.range n, w i ≤ m

lemma Cub.peel {μ n u w m} (C : Cub μ n u w m) {α} [MeasurableSpace α] {ν : Measure α} [IsFiniteMeasure ν] {P : α → Prop}
    (hP : ∀ᵐ y ∂ν, P y) {F : ℝ × α → ℝ} (mF : Measurable F) {B e e' m' : ℝ} (hB : ∀ x y, 0 < x → P y → |F (x, y)| ≤ B)
    (h : ∀ y, P y → ∫ x, F (x, y) ∂μ ≤ ∑ i ∈ Finset.range n, w i * F (u i, y) + e) {S : ℝ → ℝ}
    (k : ∀ x, 0 < x → ∫ y, F (x, y) ∂ν ≤ S x + e') (hm : ν.real univ ≤ m') (e0 : 0 ≤ e) (e1 : 0 ≤ e') :
    ∫ p, F p ∂μ.prod ν ≤ ∑ i ∈ Finset.range n, w i * S (u i) + (m' * e + m * e') := by
  have := C.fin
  --> this : IsFiniteMeasure μ
  have i1 : Integrable F (μ.prod ν) := .of_bound mF.aestronglyMeasurable B (by
    --> ⊢ ∀ᵐ (x : ℝ × α) ∂μ.prod ν, ‖F x‖ ≤ B
    filter_upwards [Measure.quasiMeasurePreserving_fst.ae C.pos, Measure.quasiMeasurePreserving_snd.ae hP] with p using hB p.1 p.2)
  have i2 (i) (hi : i ∈ Finset.range n) : Integrable (fun y => w i * F (u i, y)) ν :=
    (Integrable.of_bound (mF.comp measurable_prodMk_left).aestronglyMeasurable B (hP.mono fun y => hB _ y (C.node i (by simpa using hi)).1)).const_mul _
  rw [integral_prod_symm _ i1]
  --> ⊢ ∫ (y : α), ∫ (x : ℝ), F (x, y) ∂μ ∂ν ≤ ∑ i ∈ Finset.range n, w i * S (u i) + (m' * e + m * e')
  refine (integral_mono_ae i1.integral_prod_right ((integrable_finset_sum _ i2).fun_add (integrable_const e)) (hP.mono h)).trans ?_
  --> ⊢ ∫ (x : α), ∑ i ∈ Finset.range n, w i * F (u i, x) + e ∂ν ≤ …
  rw [integral_add (integrable_finset_sum _ i2) (integrable_const e), integral_finset_sum _ i2]
  --> ⊢ ∑ i ∈ Finset.range n, ∫ (a : α), w i * F (u i, a) ∂ν + ∫ (a : α), e ∂ν ≤ …
  have := Finset.sum_le_sum (s := Finset.range n) fun i hi =>
    mul_le_mul_of_nonneg_left (k _ (C.node i (by simpa using hi)).1) (C.node i (by simpa using hi)).2
  --> this : ∑ i ∈ Finset.range n, w i * ∫ (y : α), F (u i, y) ∂ν ≤ ∑ i ∈ Finset.range n, w i * (S (u i) + e')
  simp only [mul_add, Finset.sum_add_distrib, ← Finset.sum_mul] at this
  --> this : … ≤ ∑ x ∈ Finset.range n, w x * S (u x) + (∑ i ∈ Finset.range n, w i) * e'
  simp only [integral_const_mul, integral_const, smul_eq_mul]
  --> ⊢ ∑ x ∈ Finset.range n, w x * ∫ (a : α), F (u x, a) ∂ν + ν.real univ * e ≤ …
  linarith [mul_le_mul_of_nonneg_right hm e0, mul_le_mul_of_nonneg_right C.tot e1]

def S3 (n n' : ℕ) (u w u' w' : ℕ → ℝ) (F : R3 → ℝ) : ℝ :=
  ∑ a ∈ Finset.range n, w a * ∑ b ∈ Finset.range n, w b * ∑ c ∈ Finset.range n', w' c * F (u a, u b, u' c)
lemma Cub.three {μ n u w m μ' n' u' w'} (C : Cub μ n u w m) (C' : Cub μ' n' u' w' m) {F : R3 → ℝ} (mF : Measurable F) {B e e' : ℝ}
    (hB : ∀ x y z, 0 < x → 0 < y → 0 < z → |F (x, y, z)| ≤ B) (e0 : 0 ≤ e) (e1 : 0 ≤ e')
    (hx : ∀ y z, 0 < y → 0 < z → ∫ x, F (x, y, z) ∂μ ≤ ∑ i ∈ Finset.range n, w i * F (u i, y, z) + e)
    (hy : ∀ x z, 0 < x → 0 < z → ∫ y, F (x, y, z) ∂μ ≤ ∑ i ∈ Finset.range n, w i * F (x, u i, z) + e)
    (hz : ∀ x y, 0 < x → 0 < y → ∫ z, F (x, y, z) ∂μ' ≤ ∑ i ∈ Finset.range n', w' i * F (x, y, u' i) + e') :
    ∫ p, F p ∂μ.prod (μ.prod μ') ≤ S3 n n' u w u' w' F + m ^ 2 * (2 * e + e') := by
  have := C.fin; have := C'.fin; have m0 := measureReal_nonneg.trans C.mass
  --> this✝ : IsFiniteMeasure μ;  this : IsFiniteMeasure μ';  m0 : 0 ≤ m
  refine (C.peel (ν := μ.prod μ') (m' := m * m) ((Measure.quasiMeasurePreserving_fst.ae C.pos).and (Measure.quasiMeasurePreserving_snd.ae C'.pos))
    mF (fun x y a b => hB x y.1 y.2 a b.1 b.2) (fun y b => hx y.1 y.2 b.1 b.2)
    (fun x a => C.peel C'.pos (F := fun p => F (x, p)) (by fun_prop) (fun y z => hB x y z a) (fun z => hy x z a) (fun y => hz x y a) C'.mass e0 e1)
    ?_ e0 (by positivity)).trans_eq (by rw [S3]; /-> ⊢ ∑ i ∈ Finset.range n, w i * ∑ i_1 ∈ Finset.range n, w i_1 * ∑ i_2 ∈ Finset.range n', w' i_2 * F (u i, u i_1, u' i_2) + (m * m * e + m * (m * e + m * e')) = ∑ a ∈ Finset.range n, w a * ∑ b ∈ Finset.range n, w b * ∑ c ∈ Finset.range n', w' c * F (u a, u b, u' c) + m ^ 2 * (2 * e + e') -/ ring)
  --> ⊢ (μ.prod μ').real univ ≤ m * m
  rw [← univ_prod_univ, measureReal_prod_prod]; /-> ⊢ μ.real univ * μ'.real univ ≤ m * m -/ exact mul_le_mul C.mass C'.mass measureReal_nonneg m0

lemma dm3 {v w : ℝ → ℝ} (mv : Measurable v) (mw : Measurable w) (hv : ∀ u, 0 < u → 0 ≤ v u) (hw : ∀ u, 0 < u → 0 ≤ w u) (F : R3 → ℝ) :
    ∫ p, F p ∂(dm v).prod ((dm v).prod (dm w)) = ∫ p, v p.1 * (v p.2.1 * w p.2.2) * F p ∂oct ∧
    (Integrable F ((dm v).prod ((dm v).prod (dm w))) → Integrable (fun p => v p.1 * (v p.2.1 * w p.2.2) * F p) oct) := by
  unfold dm
  --> ⊢ ∫ (p : ℝ × ℝ × ℝ), F p ∂(half.withDensity fun u => ENNReal.ofReal (v u)).prod ((half.withDensity fun u => ENNReal.ofReal (v u)).prod (half.withDensity fun u => ENNReal.ofReal (w u))) = … ∧ (Integrable F ((half.withDensity fun u => ENNReal.ofReal (v u)).prod ((half.withDensity fun u => ENNReal.ofReal (v u)).prod (half.withDensity fun u => ENNReal.ofReal (w u)))) → …)
  rw [prod_withDensity (by fun_prop) (by fun_prop), prod_withDensity (by fun_prop) (by fun_prop),
    integral_withDensity_eq_integral_toReal_smul (by fun_prop) (.of_forall fun _ => by finiteness),
    integrable_withDensity_iff_integrable_smul' (by fun_prop) (.of_forall fun _ => by finiteness)]
  --> ⊢ ∫ (x : ℝ × ℝ × ℝ), (ENNReal.ofReal (v x.1) * (ENNReal.ofReal (v x.2.1) * ENNReal.ofReal (w x.2.2))).toReal • F x ∂half.prod (half.prod half) = … ∧ (Integrable (fun x => (ENNReal.ofReal (v x.1) * (ENNReal.ofReal (v x.2.1) * ENNReal.ofReal (w x.2.2))).toReal • F x) (half.prod (half.prod half)) → …)
  exact ⟨integral_congr_ae (oct_pos.mono fun p h => by simp [hv _ h.1, hv _ h.2.1, hw _ h.2.2]),
    fun i => i.congr (oct_pos.mono fun p h => by simp [hv _ h.1, hv _ h.2.1, hw _ h.2.2])⟩
end

/-! ## Chebyshev series in `t` -/

def ser (n : ℕ) (c : ℕ → ℝ) (t : ℝ) : ℝ := ∑ j ∈ Finset.range n, c j * (Ch j).eval t
def Rep (n : ℕ) (c : ℕ → ℝ) (P : Polynomial ℝ) : Prop := (∀ j, n ≤ j → c j = 0) ∧ ∀ t, ser n c t = P.eval t
def mulT (N : ℕ) (c : ℕ → ℝ) (j : ℕ) : ℝ :=
  c j / 2 + ((if j = 0 then 0 else c (j - 1)) + (if j + 1 < N then c (j + 1) else 0) + (if j = 1 then c 0 else 0)) / 4
def der (N : ℕ) (c : ℕ → ℝ) (j : ℕ) : ℝ :=
  (if j = 0 then 2 else 4) * ∑ q ∈ Finset.range ((N - j) / 2), (j + 1 + 2 * q : ℕ) * c (j + 1 + 2 * q)

namespace Rep
variable {n m N : ℕ} {c d : ℕ → ℝ} {P Q : Polynomial ℝ}
lemma ex (h : ∀ j, n ≤ j → c j = 0) : Rep n c (∑ j ∈ Finset.range n, Polynomial.C (c j) * Ch j) :=
  ⟨h, by simp [ser, Polynomial.eval_finset_sum]⟩
lemma mono (h : Rep n c P) (m) (l : n ≤ m := by omega) : Rep m c P :=
  ⟨fun j k => h.1 j (l.trans k), fun t => (Finset.eventually_constant_sum (fun j k => by simp [h.1 j k]) l).trans (h.2 t)⟩
lemma smul (h : Rep n c P) (a : ℝ) : Rep n (fun j => a * c j) (.C a * P) :=
  ⟨fun j k => by simp [h.1 j k], fun t => by simp [← h.2, ser, Finset.mul_sum, mul_assoc]⟩
lemma add (h : Rep n c P) (k : Rep m d Q) : Rep (max n m) (fun j => c j + d j) (P + Q) := by
  replace h := h.mono (max n m); replace k := k.mono (max n m)
  --> h : Rep (max n m) c P;  k : Rep (max n m) d Q
  exact ⟨fun j l => by simp [h.1 j l, k.1 j l], fun t => by simp [← h.2, ← k.2, ser, add_mul, Finset.sum_add_distrib]⟩
lemma sub (h : Rep n c P) (k : Rep m d Q) : Rep (max n m) (fun j => c j - d j) (P - Q) := by
  simpa [sub_eq_add_neg] using h.add (k.smul (-1))
lemma mulT (h : Rep n c P) (N) (l : n ≤ N := by omega) : Rep (n + 1) (mulT N c) (.X * P) := by
  have e (j) : (if j + 1 < N then c (j + 1) else 0) = c (j + 1) := by split_ifs; rfl; /-> h✝ : ¬j + 1 < N  ⊢ 0 = c (j + 1) -/ exact (h.1 _ (by omega)).symm
  have z (j) (hj : n + 1 ≤ j) : Halo.mulT N c j = 0 := by
    simp [Halo.mulT, h.1 j (by omega), h.1 (j - 1) (by omega), h.1 (j + 1) (by omega)]; /-> ⊢ j = 1 → c 0 = 0 -/ exact fun _ => h.1 0 (by omega)
  refine ⟨z, fun t => ?_⟩
  --> t : ℝ  ⊢ ser (n + 1) (Halo.mulT N c) t = Polynomial.eval t (Polynomial.X * P)
  have key (k) : ser (k + 1 + 1) (Halo.mulT N c) t = t * ser (k + 1) c t + c (k + 1) * ((Ch k).eval t / 4 + (Ch (k + 1)).eval t / 2) +
      c (k + 1 + 1) * (Ch (k + 1)).eval t / 4 := by
    induction k with
    --> ⊢ ser (0 + 1 + 1) (Halo.mulT N c) t = t * ser (0 + 1) c t + c (0 + 1) * (Polynomial.eval t (Ch 0) / 4 + Polynomial.eval t (Ch (0 + 1)) / 2) + c (0 + 1 + 1) * Polynomial.eval t (Ch (0 + 1)) / 4
    | zero => simp only [ser, Finset.sum_range_succ, Halo.mulT, e]; simp [Ch]; /-> ⊢ c 0 / 2 + c 1 / 4 + (c 1 / 2 + (c 0 + c 2 + c 0) / 4) * (2 * t - 1) = t * c 0 + c 1 * (4⁻¹ + (2 * t - 1) / 2) + c 2 * (2 * t - 1) / 4 -/ ring
    | succ k ih =>
      --> ih : ser (k + 1 + 1) (Halo.mulT N c) t = t * ser (k + 1) c t + c (k + 1) * (Polynomial.eval t (Ch k) / 4 + Polynomial.eval t (Ch (k + 1)) / 2) + c (k + 1 + 1) * Polynomial.eval t (Ch (k + 1)) / 4
      --> ⊢ ser (k + 1 + 1 + 1) (Halo.mulT N c) t = t * ser (k + 1 + 1) c t + c (k + 1 + 1) * (Polynomial.eval t (Ch (k + 1)) / 4 + Polynomial.eval t (Ch (k + 1 + 1)) / 2) + c (k + 1 + 1 + 1) * Polynomial.eval t (Ch (k + 1 + 1)) / 4
      have : (Ch (k + 1 + 1)).eval t = 2 * (2 * t - 1) * (Ch (k + 1)).eval t - (Ch k).eval t := by simp [Ch, add_assoc]
      unfold ser at *; rw [Finset.sum_range_succ, ih, Finset.sum_range_succ _ (k + 1), this, Halo.mulT, e]; simp; /-> ih : ∑ j ∈ Finset.range (k + 1 + 1), Halo.mulT N c j * Polynomial.eval t (Ch j) = t * ∑ j ∈ Finset.range (k + 1), c j * Polynomial.eval t (Ch j) + … + …  ⊢ (long) -/ ring
  have := key n
  --> this : ser (n + 1 + 1) (Halo.mulT N c) t = t * ser (n + 1) c t + c (n + 1) * (Polynomial.eval t (Ch n) / 4 + Polynomial.eval t (Ch (n + 1)) / 2) + c (n + 1 + 1) * Polynomial.eval t (Ch (n + 1)) / 4
  rw [ser, Finset.sum_range_succ, z _ le_rfl, ser, Finset.sum_range_succ (fun j => c j * _), h.1 n le_rfl, h.1 (n + 1) (by omega), h.1 (n + 1 + 1) (by omega)] at this
  --> this : ∑ x ∈ Finset.range (n + 1), Halo.mulT N c x * Polynomial.eval t (Ch x) + 0 * Polynomial.eval t (Ch (n + 1)) = t * (∑ x ∈ Finset.range n, c x * Polynomial.eval t (Ch x) + 0 * Polynomial.eval t (Ch n)) + 0 * … + 0 * Polynomial.eval t (Ch (n + 1)) / 4
  simpa [← h.2, ser] using this
open Polynomial.Chebyshev in
lemma der (h : Rep n c P) (N) (l : n ≤ N := by omega) : Rep n (der N c) (Polynomial.derivative P) := by
  set D := fun j => ∑ q ∈ Finset.range ((N - j) / 2), (j + 1 + 2 * q : ℕ) * c (j + 1 + 2 * q)
  have e (j) : Halo.der N c j = (if j = 0 then 2 else 4) * D j := rfl
  have z (j) (hj : n ≤ j + 1) : D j = 0 := Finset.sum_eq_zero fun q _ => by rw [h.1 _ (by omega), mul_zero]
  have r (j : ℕ) : D j = (j + 1) * c (j + 1) + D (j + 1 + 1) := by
    by_cases k : n ≤ j + 1
    --> k : n ≤ j + 1
    · simp [z j k, z (j + 1 + 1) (by omega), h.1 _ k]
    --> k : ¬n ≤ j + 1
    simp only [D]; rw [show (N - j) / 2 = (N - (j + 1 + 1)) / 2 + 1 by omega, Finset.sum_range_succ', add_comm]
    --> ⊢ ↑(j + 1 + 2 * 0) * c (j + 1 + 2 * 0) + ∑ k ∈ Finset.range ((N - (j + 1 + 1)) / 2), ↑(j + 1 + 2 * (k + 1)) * c (j + 1 + 2 * (k + 1)) = (↑j + 1) * c (j + 1) + ∑ q ∈ Finset.range ((N - (j + 1 + 1)) / 2), ↑(j + 1 + 1 + 1 + 2 * q) * c (j + 1 + 1 + 1 + 2 * q)
    congr 1; simp; /-> ⊢ ∑ k ∈ Finset.range ((N - (j + 1 + 1)) / 2), ↑(j + 1 + 2 * (k + 1)) * c (j + 1 + 2 * (k + 1)) = ∑ q ∈ Finset.range ((N - (j + 1 + 1)) / 2), ↑(j + 1 + 1 + 1 + 2 * q) * c (j + 1 + 1 + 1 + 2 * q) -/ exact Finset.sum_congr rfl fun q _ => by ring_nf
  clear_value D
  refine ⟨fun j k => by rw [e, z j (by omega), mul_zero], fun t => ?_⟩
  --> t : ℝ  ⊢ ser n (Halo.der N c) t = Polynomial.eval t (Polynomial.derivative P)
  have key (k : ℕ) : ser (k + 1) (Halo.der N c) t = (∑ j ∈ Finset.range (k + 1 + 1), c j * (Polynomial.derivative (Ch j)).eval t) +
      2 * D (k + 1) * (U ℝ (k - 1)).eval (2 * t - 1) + 2 * D (k + 1 + 1) * (U ℝ k).eval (2 * t - 1) := by
    induction k with
    --> ⊢ ser (0 + 1) (Halo.der N c) t = ∑ j ∈ Finset.range (0 + 1 + 1), … + 2 * D (0 + 1) * Polynomial.eval (2 * t - 1) (U ℝ (↑0 - 1)) + 2 * D (0 + 1 + 1) * Polynomial.eval (2 * t - 1) (U ℝ ↑0)
    | zero => simp [ser, Finset.sum_range_succ, e, Ch, r 0]; /-> ⊢ 2 * (c 1 + D 2) = c 1 * 2 + 2 * D 2 -/ ring
    | succ k ih =>
      --> ih : ser (k + 1) (Halo.der N c) t = ∑ j ∈ Finset.range (k + 1 + 1), c j * Polynomial.eval t (Polynomial.derivative (Ch j)) + 2 * D (k + 1) * Polynomial.eval (2 * t - 1) (U ℝ (↑k - 1)) + 2 * D (k + 1 + 1) * Polynomial.eval (2 * t - 1) (U ℝ ↑k)
      --> ⊢ ser (k + 1 + 1) (Halo.der N c) t = ∑ j ∈ Finset.range (k + 1 + 1 + 1), … + 2 * D (k + 1 + 1) * Polynomial.eval (2 * t - 1) (U ℝ (↑(k + 1) - 1)) + 2 * D (k + 1 + 1 + 1) * Polynomial.eval (2 * t - 1) (U ℝ ↑(k + 1))
      unfold ser at *; rw [Finset.sum_range_succ, ih, Finset.sum_range_succ _ (k + 1 + 1), e, r (k + 1)]
      --> ih : ∑ j ∈ Finset.range (k + 1), Halo.der N c j * Polynomial.eval t (Ch j) = …  ⊢ (long)
      generalize ∑ j ∈ Finset.range (k + 1 + 1), c j * (Polynomial.derivative (Ch j)).eval t = S
      --> S : ℝ
      --> ⊢ S + 2 * ((↑(k + 1) + 1) * c (k + 1 + 1) + D (k + 1 + 1 + 1)) * Polynomial.eval (2 * t - 1) (U ℝ (↑k - 1)) + 2 * D (k + 1 + 1) * Polynomial.eval (2 * t - 1) (U ℝ ↑k) + (if k + 1 = 0 then 2 else 4) * ((↑(k + 1) + 1) * c (k + 1 + 1) + D (k + 1 + 1 + 1)) * Polynomial.eval t (Ch (k + 1)) = S + c (k + 1 + 1) * Polynomial.eval t (Polynomial.derivative (Ch (k + 1 + 1))) + … + …
      simp only [Ch, Polynomial.derivative_comp, T_derivative_eq_U]
      --> ⊢ … + … * Polynomial.eval t ((T ℝ ↑(k + 1)).comp (2 * Polynomial.X - 1)) = S + c (k + 1 + 1) * Polynomial.eval t (Polynomial.derivative (2 * Polynomial.X - 1) * (↑↑(k + 1 + 1) * U ℝ (↑(k + 1 + 1) - 1)).comp (2 * Polynomial.X - 1)) + … + …
      push_cast; rw [T_eq_U_sub_X_mul_U]; simp only [add_sub_cancel_right]; rw [U_add_one]; simp; ring
  have h' := h.mono (n + 1 + 1)
  --> h' : Rep (n + 1 + 1) c P
  have hP := Polynomial.funext fun t => (h'.2 t).symm.trans ((ex h'.1).2 t)
  --> hP : P = ∑ j ∈ Finset.range (n + 1 + 1), Polynomial.C (c j) * Ch j
  have := key n
  --> this : ser (n + 1) (Halo.der N c) t = ∑ j ∈ Finset.range (n + 1 + 1), c j * Polynomial.eval t (Polynomial.derivative (Ch j)) + 2 * D (n + 1) * Polynomial.eval (2 * t - 1) (U ℝ (↑n - 1)) + 2 * D (n + 1 + 1) * Polynomial.eval (2 * t - 1) (U ℝ ↑n)
  rw [ser, Finset.sum_range_succ, e, z n (by omega), z (n + 1) (by omega), z (n + 1 + 1) (by omega)] at this
  --> this : ∑ x ∈ Finset.range n, Halo.der N c x * Polynomial.eval t (Ch x) + (if n = 0 then 2 else 4) * 0 * Polynomial.eval t (Ch n) = … + 2 * 0 * … + 2 * 0 * …
  rw [hP]; /-> ⊢ ser n (Halo.der N c) t = Polynomial.eval t (Polynomial.derivative (∑ j ∈ Finset.range (n + 1 + 1), Polynomial.C (c j) * Ch j)) -/ simpa [ser, Polynomial.eval_finset_sum] using this
end Rep

section
variable {a u : ℝ} (ha : 0 < a)
include ha
lemma ser_le (hu : 0 ≤ u) (n c) : |ser n c (tt a u)| ≤ ∑ j ∈ Finset.range n, |c j| :=
  (Finset.abs_sum_le_sum_abs _ _).trans (Finset.sum_le_sum fun j _ => (abs_mul_le le_rfl (ch_le ha hu j)).trans_eq (mul_one _))
lemma tt_d (hu : 0 ≤ u) (P : Polynomial ℝ) :
    HasDerivAt (fun u => P.eval (tt a u)) (-1 / a * tt a u ^ 2 * (Polynomial.derivative P).eval (tt a u)) u :=
  ((P.hasDerivAt (tt a u)).comp u ((hasDerivAt_const u a).fun_div ((hasDerivAt_id' u).const_add a) (by positivity))).congr_deriv
    (by simp only [tt]; field_simp; /-> ⊢ Polynomial.eval (a / (a + u)) (Polynomial.derivative P) * ((a + u) * 0 - a) = -(a * Polynomial.eval (a / (a + u)) (Polynomial.derivative P)) -/ ring)
lemma tt_mul (hu : 0 ≤ u) : u * tt a u = a * (1 - tt a u) := by rw [tt]; field_simp; /-> ⊢ u = a + u - a -/ ring
end
lemma Wn.ser (R : Rule) (n c) : Wn R (fun u => ser n c (tt R.a u)) (∑ j ∈ Finset.range n, |c j| * R.ρ ^ j) :=
  .sum fun j _ => (Wn.ch j).smul _

def twp (a : ℝ) (P : Polynomial ℝ) : ℕ → Polynomial ℝ
  | 0 => P
  | m + 1 => .C (-1 / a) * .X ^ 2 * Polynomial.derivative (twp a P m)
def tw (a : ℝ) (P : Polynomial ℝ) (m : ℕ) (u : ℝ) : ℝ := (twp a P m).eval (tt a u)
lemma tw_tower {a : ℝ} (ha : 0 < a) {P : Polynomial ℝ} (hP : .X ^ 8 ∣ P) : Tower (tw a P) where
  sm u hu := (P.contDiff_aeval (𝕜 := ℝ) _).comp_contDiffAt u (f := tt a) (contDiffAt_const.div (by fun_prop) (by positivity))
  d m u hu := (tt_d ha hu.le _).congr_deriv (by simp [tw, twp])
  b m := by
    --> ⊢ ∃ C, ∀ (u : ℝ), 0 < u → |tw a P m u| ≤ C / (1 + u) ^ 8
    obtain ⟨Q, hQ⟩ : .X ^ 8 ∣ twp a P m := by
      induction m with
      --> ⊢ Polynomial.X ^ 8 ∣ twp a P 0
      | zero => exact hP
      | succ m ih =>
        --> ih : Polynomial.X ^ 8 ∣ twp a P m  ⊢ Polynomial.X ^ 8 ∣ twp a P (m + 1)
        obtain ⟨Q, h⟩ := ih
        --> Q : Polynomial ℝ;  h : twp a P m = Polynomial.X ^ 8 * Q
        exact ⟨.C (-1 / a) * .X * (.C (8 : ℕ) * Q + .X * Polynomial.derivative Q), by
          --> ⊢ twp a P (m + 1) = Polynomial.X ^ 8 * (Polynomial.C (-1 / a) * Polynomial.X * (Polynomial.C ↑8 * Q + Polynomial.X * Polynomial.derivative Q))
          rw [twp, h, Polynomial.derivative_mul, Polynomial.derivative_X_pow]; /-> ⊢ Polynomial.C (-1 / a) * Polynomial.X ^ 2 * (Polynomial.C ↑8 * Polynomial.X ^ (8 - 1) * Q + Polynomial.X ^ 8 * Polynomial.derivative Q) = … -/ ring⟩
    obtain ⟨C, hC⟩ := (isCompact_Icc (a := (0 : ℝ)) (b := 1)).exists_bound_of_continuousOn Q.continuousOn
    --> C : ℝ;  hC : ∀ x ∈ Icc 0 1, ‖Polynomial.eval x Q‖ ≤ C
    refine ⟨(a + 1) ^ 8 * C, fun u hu => ?_⟩
    --> u : ℝ;  hu : 0 < u  ⊢ |tw a P m u| ≤ (a + 1) ^ 8 * C / (1 + u) ^ 8
    have t0 := tt_pos ha hu.le
    --> t0 : 0 < tt a u
    have : |tt a u ^ 8| ≤ ((a + 1) / (1 + u)) ^ 8 := by
      rw [abs_of_pos (by positivity)]; refine pow_le_pow_left₀ t0.le ?_ 8
      --> ⊢ tt a u ≤ (a + 1) / (1 + u)
      rw [tt, div_le_div_iff₀ (by positivity) (by positivity)]; /-> ⊢ a * (1 + u) ≤ (a + 1) * (a + u) -/ nlinarith
    simp only [tw, hQ, Polynomial.eval_mul, Polynomial.eval_pow, Polynomial.eval_X]
    --> ⊢ |tt a u ^ 8 * Polynomial.eval (tt a u) Q| ≤ (a + 1) ^ 8 * C / (1 + u) ^ 8
    exact (abs_mul_le this (hC _ ⟨t0.le, tt_le ha hu.le⟩)).trans_eq (by field_simp)

/-- A near solution of the Gaussian's differential equation is near the Gaussian. -/
lemma ode {b v δ δ₀ : ℝ} (hb : 0 < b) (hv : 0 ≤ v) {f r : ℝ → ℝ}
    (hd : ∀ u, 0 ≤ u → HasDerivAt f (r u - 2 * (u + v) / b ^ 2 * f u) u) (hr : ∀ u, 0 ≤ u → |r u| ≤ δ)
    (h0 : |f 0 - exp (-(v / b) ^ 2)| ≤ δ₀) {u : ℝ} (hu : 0 ≤ u) : |f u - exp (-((u + v) / b) ^ 2)| ≤ δ₀ + (1 + b ^ 2) * δ := by
  have d0 := (abs_nonneg _).trans h0; have d1 := (abs_nonneg _).trans (hr 0 le_rfl)
  --> d0 : 0 ≤ δ₀;  d1 : 0 ≤ δ
  have key (s : ℝ) (hs : |s| ≤ 1) : s * (f u - exp (-((u + v) / b) ^ 2)) ≤ δ₀ + (1 + b ^ 2) * δ := by
    set g := fun u => exp (((u + v) / b) ^ 2) * (δ₀ + (1 + b ^ 2) * δ - δ * (1 + u)⁻¹ - s * (f u - exp (-((u + v) / b) ^ 2)))
    have D (u) (hu : 0 ≤ u) : HasDerivAt g (exp (((u + v) / b) ^ 2) * (δ - s * r u +
        (δ * (2 * v + u ^ 2 * (3 + 2 * u) / (1 + u) ^ 2) + 2 * (u + v) / b ^ 2 * (δ₀ + δ * u / (1 + u))))) u := by
      have q := (((hasDerivAt_id' u).add_const v).div_const b).fun_pow 2
      --> q : HasDerivAt (fun i => ((i + v) / b) ^ 2) (↑2 * ((u + v) / b) ^ (2 - 1) * (1 / b)) u
      refine (q.exp.fun_mul ((((((hasDerivAt_id' u).const_add 1).fun_inv (by positivity)).const_mul δ).const_sub _).fun_sub
        (((hd u hu).fun_sub q.fun_neg.exp).const_mul s))).congr_deriv ?_
      --> ⊢ rexp (((u + v) / b) ^ 2) * (↑2 * ((u + v) / b) ^ (2 - 1) * (1 / b)) * (δ₀ + (1 + b ^ 2) * δ - δ * (1 + u)⁻¹ - s * (f u - rexp (-((u + v) / b) ^ 2))) + rexp (((u + v) / b) ^ 2) * (-(δ * (-1 / (1 + u) ^ 2)) - s * (r u - 2 * (u + v) / b ^ 2 * f u - rexp (-((u + v) / b) ^ 2) * -(↑2 * ((u + v) / b) ^ (2 - 1) * (1 / b)))) = rexp (((u + v) / b) ^ 2) * …
      generalize exp (((u + v) / b) ^ 2) = A, exp (-((u + v) / b) ^ 2) = B; norm_num; field_simp; /-> A B : ℝ  ⊢ A * (2 * (u + v) * (1 + u) * ((δ₀ + (1 + b ^ 2) * δ) * (1 + u) - δ - (1 + u) * s * (f u - B)) + (b ^ 2 * δ - (1 + u) ^ 2 * s * (b ^ 2 * r u - 2 * (u + v) * f u + 2 * (u + v) * B))) = A * (b ^ 2 * (1 + u) ^ 2 * (δ - s * r u) + (b ^ 2 * δ * (2 * v * (1 + u) ^ 2 + u ^ 2 * (3 + 2 * u)) + 2 * (u + v) * (1 + u) * (δ₀ * (1 + u) + u * δ))) -/ ring
    have m := monotoneOn_of_hasDerivWithinAt_nonneg (convex_Ici 0) (fun u hu => (D u hu).continuousAt.continuousWithinAt)
      (fun u hu => (D u (interior_subset (s := Ici 0) hu)).hasDerivWithinAt) fun u hu => by
        --> hu✝ : 0 ≤ u✝;  hu : u ∈ interior (Ici 0)
        --> ⊢ 0 ≤ rexp (((u + v) / b) ^ 2) * (δ - s * r u + (δ * (2 * v + u ^ 2 * (3 + 2 * u) / (1 + u) ^ 2) + 2 * (u + v) / b ^ 2 * (δ₀ + δ * u / (1 + u))))
        replace hu : 0 ≤ u := interior_subset (s := Ici 0) hu
        exact mul_nonneg (exp_pos _).le (add_nonneg (by linarith [abs_le.1 (abs_mul_le hs (hr u hu))]) (by positivity))
    --> m : MonotoneOn g (Ici 0)
    have g0 : 0 ≤ g 0 := mul_nonneg (exp_pos _).le (by
      --> ⊢ 0 ≤ δ₀ + (1 + b ^ 2) * δ - δ * (1 + 0)⁻¹ - s * (f 0 - rexp (-((0 + v) / b) ^ 2))
      simp only [zero_add, add_zero, inv_one]; /-> ⊢ 0 ≤ δ₀ + (1 + b ^ 2) * δ - δ * 1 - s * (f 0 - rexp (-(v / b) ^ 2)) -/ linarith [abs_le.1 (abs_mul_le hs h0), mul_nonneg (sq_nonneg b) d1])
    have := nonneg_of_mul_nonneg_right (g0.trans (m (le_refl (0 : ℝ)) hu hu)) (exp_pos _)
    --> this : 0 ≤ δ₀ + (1 + b ^ 2) * δ - δ * (1 + u)⁻¹ - s * (f u - rexp (-((u + v) / b) ^ 2))
    linarith [show 0 ≤ δ * (1 + u)⁻¹ by positivity]
  rw [abs_le]; /-> ⊢ -(δ₀ + (1 + b ^ 2) * δ) ≤ f u - rexp (-((u + v) / b) ^ 2) ∧ f u - rexp (-((u + v) / b) ^ 2) ≤ δ₀ + (1 + b ^ 2) * δ -/ constructor <;> linarith [key 1 (by simp), key (-1) (by simp)]

lemma ser_sum (n m : ℕ) (a : ℕ → ℝ) (c : ℕ → ℕ → ℝ) (t) :
    ser n (fun k => ∑ l ∈ Finset.range m, a l * c l k) t = ∑ l ∈ Finset.range m, a l * ser n (c l) t := by
  simp only [ser, Finset.sum_mul, Finset.mul_sum, mul_assoc]; /-> ⊢ ∑ x ∈ Finset.range n, ∑ x_1 ∈ Finset.range m, a x_1 * (c x_1 x * Polynomial.eval t (Ch x)) = ∑ l ∈ Finset.range m, ∑ i ∈ Finset.range n, a l * (c l i * Polynomial.eval t (Ch i)) -/ exact Finset.sum_comm
def odeL (n : ℕ) (a c : ℝ) (A : ℕ → ℝ) (j : ℕ) : ℝ := -1 / a * mulT n (mulT n (der n (mulT n A))) j + c * (A j - mulT n A j)
lemma odeL_d {m : ℕ} {a u : ℝ} (b : ℝ) (ha : 0 < a) (hu : 0 ≤ u) {A : ℕ → ℝ} (z : ∀ j, m ≤ j → A j = 0) :
    HasDerivAt (fun u => ser (m + 3) (mulT (m + 3) A) (tt a u))
      (ser (m + 3) (odeL (m + 3) a (2 * a / b ^ 2) A) (tt a u) - 2 * u / b ^ 2 * ser (m + 3) (mulT (m + 3) A) (tt a u)) u := by
  obtain ⟨P, r⟩ : ∃ P, Rep m A P := ⟨_, .ex z⟩
  have B := r.mulT (m + 3)
  --> B : Rep (m + 1) (mulT (m + 3) A) (Polynomial.X * P)
  have L : Rep _ (odeL (m + 3) a (2 * a / b ^ 2) A) _ :=
    (((((B.der (m + 3)).mulT (m + 3)).mulT (m + 3)).smul (-1 / a)).add ((r.sub B).smul (2 * a / b ^ 2))).mono (m + 3)
  --> L : Rep (m + 3) (odeL (m + 3) a (2 * a / b ^ 2) A) (Polynomial.C (-1 / a) * (Polynomial.X * (Polynomial.X * Polynomial.derivative (Polynomial.X * P))) + Polynomial.C (2 * a / b ^ 2) * (P - Polynomial.X * P))
  simp only [(B.mono (m + 3)).2, L.2]
  --> ⊢ HasDerivAt (fun u => Polynomial.eval (tt a u) (Polynomial.X * P)) (Polynomial.eval (tt a u) (Polynomial.C (-1 / a) * (Polynomial.X * (Polynomial.X * Polynomial.derivative (Polynomial.X * P))) + Polynomial.C (2 * a / b ^ 2) * (P - Polynomial.X * P)) - 2 * u / b ^ 2 * Polynomial.eval (tt a u) (Polynomial.X * P)) u
  refine (tt_d ha hu _).congr_deriv ?_
  --> ⊢ -1 / a * tt a u ^ 2 * Polynomial.eval (tt a u) (Polynomial.derivative (Polynomial.X * P)) = … - …
  simp; /-> ⊢ -1 / a * tt a u ^ 2 * (Polynomial.eval (tt a u) P + tt a u * Polynomial.eval (tt a u) (Polynomial.derivative P)) = -1 / a * (tt a u * (tt a u * (Polynomial.eval (tt a u) P + tt a u * Polynomial.eval (tt a u) (Polynomial.derivative P)))) + 2 * a / b ^ 2 * (Polynomial.eval (tt a u) P - tt a u * Polynomial.eval (tt a u) P) - 2 * u / b ^ 2 * (tt a u * Polynomial.eval (tt a u) P) -/ linear_combination (2 / b ^ 2 * P.eval (tt a u)) * tt_mul ha hu
lemma ser_mulT {m : ℕ} {A : ℕ → ℝ} (z : ∀ j, m ≤ j → A j = 0) (t) : ser (m + 3) (mulT (m + 3) A) t = t * ser (m + 3) A t := by
  rw [(((Rep.ex z).mulT (m + 3)).mono (m + 3)).2, ((Rep.ex z).mono (m + 3)).2, Polynomial.eval_mul, Polynomial.eval_X]

def vrest (m : ℕ) (a b τ : ℝ) (A : ℕ → ℕ → ℝ) : ℝ :=
  let n := m + 3; let c := 2 * a / b ^ 2
  (|(∑ j ∈ Finset.range n, A n j) - 1| + (1 + b ^ 2) * (∑ j ∈ Finset.range n, |odeL n a c (A n) j|) +
    (1 + b ^ 2) * ∑ k ∈ Finset.range n, ∑ j ∈ Finset.range n,
      |mulT n (fun k => if k < m then odeL n a c (A k) j - c * mulT n (A k) j else 0) k + c * mulT n (A k) j|) / τ ^ 2

lemma Wn.gauss (R : Rule) {m : ℕ} {b v : ℝ} (hb : 0 < b) (hv : 0 ≤ v) {A : ℕ → ℕ → ℝ} (z1 : ∀ k j, m ≤ j → A k j = 0)
    (z2 : ∀ k, m ≤ k → k < m + 3 → ∀ j, A k j = 0) (e : ∀ k, k < m + 3 → A (m + 3) k = ∑ j ∈ Finset.range (m + 3), A k j)
    {A' : ℕ → ℕ → ℝ} (e' : ∀ k t, Halo.ser (m + 3) (A k) t = t ^ 4 * Halo.ser m (A' k) t ∨ m + 3 ≤ k) :
    ∃ w : ℕ → ℝ, (∀ j, |w j| ≤ ∑ k ∈ Finset.range (m + 3), |A' k j|) ∧
      ∀ u, 0 ≤ u → |exp (-((u + v) / b) ^ 2) - tt R.a u ^ 5 * Halo.ser m w (tt R.a u)| ≤ vrest m R.a b R.τ A * R.τ ^ 2 := by
  have ha := R.ha
  --> ha : 0 < R.a
  have at0 (k) : Halo.ser (m + 3) (mulT (m + 3) (A k)) (tt R.a 0) = ∑ j ∈ Finset.range (m + 3), A k j := by
    rw [ser_mulT (z1 k)]; /-> ⊢ tt R.a 0 * Halo.ser (m + 3) (A k) (tt R.a 0) = ∑ j ∈ Finset.range (m + 3), A k j -/ norm_num [tt, ha.ne', Halo.ser, Ch]
  have h1 := ode hb le_rfl (fun u hu => by rw [add_zero]; exact odeL_d b ha hu (z1 (m + 3))) (fun u hu => ser_le ha hu _ _) le_rfl hv
  --> h1 : |Halo.ser (m + 3) (mulT (m + 3) (A (m + 3))) (tt R.a v) - rexp (-((v + 0) / b) ^ 2)| ≤ |Halo.ser (m + 3) (mulT (m + 3) (A (m + 3))) (tt R.a 0) - rexp (-(0 / b) ^ 2)| + (1 + b ^ 2) * ∑ j ∈ Finset.range (m + 3), |odeL (m + 3) R.a (2 * R.a / b ^ 2) (A (m + 3)) j|
  simp only [at0, add_zero, zero_div, ne_eq, OfNat.ofNat_ne_zero, not_false_eq_true, zero_pow, neg_zero, exp_zero] at h1
  --> h1 : |… - rexp (-(v / b) ^ 2)| ≤ |∑ j ∈ Finset.range (m + 3), A (m + 3) j - 1| + …
  set c := 2 * R.a / b ^ 2 with hc
  set f := fun u => ∑ k ∈ Finset.range (m + 3), tt R.a v * Halo.ch R.a k v * Halo.ser (m + 3) (mulT (m + 3) (A k)) (tt R.a u)
  set M := fun j k => if k < m then odeL (m + 3) R.a c (A k) j - c * mulT (m + 3) (A k) j else 0
  have f0 : Halo.ser (m + 3) (mulT (m + 3) (A (m + 3))) (tt R.a v) = f 0 := by
    simp only [f, at0]; rw [ser_mulT (z1 _), Halo.ser, Finset.mul_sum]
    --> ⊢ ∑ i ∈ Finset.range (m + 3), tt R.a v * (A (m + 3) i * Polynomial.eval (tt R.a v) (Ch i)) = ∑ x ∈ Finset.range (m + 3), tt R.a v * Halo.ch R.a x v * ∑ j ∈ Finset.range (m + 3), A x j
    exact Finset.sum_congr rfl fun k hk => by rw [e k (by simpa using hk), Halo.ch]; /-> k : ℕ;  hk : k ∈ Finset.range (m + 3)  ⊢ tt R.a v * ((∑ j ∈ Finset.range (m + 3), A k j) * Polynomial.eval (tt R.a v) (Ch k)) = tt R.a v * Polynomial.eval (tt R.a v) (Ch k) * ∑ j ∈ Finset.range (m + 3), A k j -/ ring
  rw [f0] at h1
  --> h1 : |f 0 - rexp (-(v / b) ^ 2)| ≤ …
  have h2 (u) (hu : 0 ≤ u) := ode hb hv (f := f)
    (r := fun u => ∑ k ∈ Finset.range (m + 3), Halo.ch R.a k v * Halo.ser (m + 3) (fun j => mulT (m + 3) (M j) k + c * mulT (m + 3) (A k) j) (tt R.a u))
    (fun u hu => (HasDerivAt.fun_sum fun k _ => (odeL_d b ha hu (z1 k)).const_mul _).congr_deriv (by
      --> hu✝ : 0 ≤ u✝;  u : ℝ;  hu : 0 ≤ u
      --> ⊢ ∑ i ∈ Finset.range (m + 3), tt R.a v * Halo.ch R.a i v * (Halo.ser (m + 3) (odeL (m + 3) R.a (2 * R.a / b ^ 2) (A i)) (tt R.a u) - 2 * u / b ^ 2 * Halo.ser (m + 3) (mulT (m + 3) (A i)) (tt R.a u)) = ∑ k ∈ Finset.range (m + 3), Halo.ch R.a k v * Halo.ser (m + 3) (fun j => mulT (m + 3) (M j) k + c * mulT (m + 3) (A k) j) (tt R.a u) - 2 * (u + v) / b ^ 2 * f u
      simp only [f, Halo.ser, Finset.mul_sum, ← Finset.sum_sub_distrib]
      rw [Finset.sum_comm, eq_comm, Finset.sum_comm]; refine Finset.sum_congr rfl fun j _ => ?_
      --> j : ℕ;  x✝ : j ∈ Finset.range (m + 3)  ⊢ (long)
      have := congrArg ((Ch j).eval (tt R.a u) * ·) (sub_eq_zero.2 (ser_mulT (m := m) (A := M j) (fun k hk => if_neg (by omega)) (tt R.a v)))
      --> this : Polynomial.eval (tt R.a u) (Ch j) * (Halo.ser (m + 3) (mulT (m + 3) (M j)) (tt R.a v) - tt R.a v * Halo.ser (m + 3) (M j) (tt R.a v)) = Polynomial.eval (tt R.a u) (Ch j) * 0
      --> ⊢ (long)
      simp only [mul_zero] at this
      --> this : Polynomial.eval (tt R.a u) (Ch j) * (Halo.ser (m + 3) (mulT (m + 3) (M j)) (tt R.a v) - tt R.a v * Halo.ser (m + 3) (M j) (tt R.a v)) = 0
      --> ⊢ (long)
      rw [← sub_eq_zero, ← this]; simp only [Halo.ser, Finset.mul_sum, ← Finset.sum_sub_distrib]
      refine Finset.sum_congr rfl fun k hk => ?_
      --> k : ℕ;  hk : k ∈ Finset.range (m + 3)  ⊢ (long)
      have : M j k = odeL (m + 3) R.a c (A k) j - c * mulT (m + 3) (A k) j := by
        simp only [M]; split_ifs with l; /-> l : k < m  ⊢ odeL (m + 3) R.a c (A k) j - c * mulT (m + 3) (A k) j = odeL (m + 3) R.a c (A k) j - c * mulT (m + 3) (A k) j -/ rfl
        --> l : ¬k < m  ⊢ 0 = odeL (m + 3) R.a c (A k) j - c * mulT (m + 3) (A k) j
        simp [odeL, mulT, der, z2 k (by omega) (by simpa using hk)]
      rw [this, Halo.ch, hc]
      linear_combination (-2 / b ^ 2 * (Ch k).eval (tt R.a v) * mulT (m + 3) (A k) j * (Ch j).eval (tt R.a u)) * tt_mul ha hv))
    (fun u hu => (Finset.abs_sum_le_sum_abs _ _).trans (Finset.sum_le_sum fun k _ =>
      (abs_mul_le (ch_le ha hv k) (ser_le ha hu _ _)).trans_eq (one_mul _))) h1 hu
  --> h2 : ∀ (u : ℝ), 0 ≤ u → |f u - rexp (-((u + v) / b) ^ 2)| ≤ |∑ j ∈ Finset.range (m + 3), A (m + 3) j - 1| + (1 + b ^ 2) * ∑ j ∈ Finset.range (m + 3), |odeL (m + 3) R.a c (A (m + 3)) j| + (1 + b ^ 2) * ∑ i ∈ Finset.range (m + 3), ∑ j ∈ Finset.range (m + 3), |mulT (m + 3) (M j) i + c * mulT (m + 3) (A i) j|
  refine ⟨fun j => ∑ k ∈ Finset.range (m + 3), tt R.a v * Halo.ch R.a k v * A' k j, fun j => (Finset.abs_sum_le_sum_abs _ _).trans (Finset.sum_le_sum fun k _ =>
    (abs_mul_le (abs_mul_le ((abs_of_pos (tt_pos ha hv)).trans_le (tt_le ha hv)) (ch_le ha hv k)) le_rfl).trans_eq (by ring)), fun u hu => ?_⟩
  --> u : ℝ;  hu : 0 ≤ u
  --> ⊢ |rexp (-((u + v) / b) ^ 2) - tt R.a u ^ 5 * Halo.ser m (fun j => ∑ k ∈ Finset.range (m + 3), tt R.a v * Halo.ch R.a k v * A' k j) (tt R.a u)| ≤ vrest m R.a b R.τ A * R.τ ^ 2
  refine le_of_eq_of_le ?_ ((h2 u hu).trans_eq (div_mul_cancel₀ _ (pow_pos R.τ_pos 2).ne').symm)
  --> ⊢ … = |f u - rexp (-((u + v) / b) ^ 2)|
  rw [abs_sub_comm, ser_sum, Finset.mul_sum]; congr 2; refine Finset.sum_congr rfl fun k hk => ?_
  --> k : ℕ;  hk : k ∈ Finset.range (m + 3)
  --> ⊢ tt R.a u ^ 5 * (tt R.a v * Halo.ch R.a k v * Halo.ser m (A' k) (tt R.a u)) = tt R.a v * Halo.ch R.a k v * Halo.ser (m + 3) (mulT (m + 3) (A k)) (tt R.a u)
  rw [ser_mulT (z1 k), (e' k _).resolve_right (by simpa using hk)]; /-> ⊢ … = tt R.a v * Halo.ch R.a k v * (tt R.a u * (tt R.a u ^ 4 * Halo.ser m (A' k) (tt R.a u))) -/ ring

/-- `f` times any series with coefficients below `v` is nearly of low degree. -/
def Lv (R : Rule) (m : ℕ) (v : ℕ → ℝ) (f : ℝ → ℝ) (M : ℝ) : Prop :=
  ∀ w : ℕ → ℝ, (∀ j, |w j| ≤ v j) → Lo R (fun u => ser m w (tt R.a u) * f u) M
lemma clsV (R m v) : Cls (Lv R m v) where
  zero _ _ := by simpa using (clsL R).zero
  add h k w hw := by simpa only [mul_add] using (clsL R).add (h w hw) (k w hw)
  smul h l e k w hw := (clsL R).smul (h w hw) l e fun u hu => by rw [k u hu]; /-> ⊢ ser m w (tt R.a u) * (c✝ * f✝ u) = c✝ * (ser m w (tt R.a u) * f✝ u) -/ ring
lemma Hi.ser (R : Rule) (n c) : Hi R (fun u => ser n c (tt R.a u)) (∑ j ∈ Finset.range n, |c j| * high R.G j) :=
  (clsH R).sum fun j => (clsH R).smul (Hi.ch R j) le_rfl rfl fun _ _ => rfl
lemma Lv.ser (R : Rule) (m v n c) : Lv R m v (fun u => ser n c (tt R.a u))
    (max (∑ k ∈ Finset.range n, |c k| * ∑ j ∈ Finset.range m, v j * ((high R.G (j + k) + high R.G (j - k + (k - j))) / 2))
      (((∑ j ∈ Finset.range m, v j) * ∑ i ∈ Finset.range (R.m - R.n), |ser n c (tt R.a (R.u (R.n + i)))|) / 32)) := fun w hw => by
  --> ⊢ Lo R (fun u => Halo.ser m w (tt R.a u) * (fun u => Halo.ser n c (tt R.a u)) u) (max (∑ k ∈ Finset.range n, |c k| * ∑ j ∈ Finset.range m, v j * ((high R.G (j + k) + high R.G (j - k + (k - j))) / 2)) (((∑ j ∈ Finset.range m, v j) * ∑ i ∈ Finset.range (R.m - R.n), |Halo.ser n c (tt R.a (R.u (R.n + i)))|) / 32))
  refine Hi.lo ?_ ?_
  --> ⊢ Hi R (fun u => Halo.ser m w (tt R.a u) * (fun u => Halo.ser n c (tt R.a u)) u) (∑ k ∈ Finset.range n, |c k| * ∑ j ∈ Finset.range m, v j * ((high R.G (j + k) + high R.G (j - k + (k - j))) / 2))
  · simp only [Halo.ser, Finset.mul_sum (Finset.range n)]
    --> ⊢ Hi R (fun u => ∑ i ∈ Finset.range n, (∑ j ∈ Finset.range m, w j * Polynomial.eval (tt R.a u) (Ch j)) * (c i * Polynomial.eval (tt R.a u) (Ch i))) …
    refine (clsH R).sum fun k => (clsH R).smul ((clsH R).sum (n := m) fun j => (clsH R).smul (Hi.ch2 R j k) (hw j) rfl fun _ _ => rfl) le_rfl rfl fun u _ => ?_
    --> k : ℕ;  u : ℝ;  x✝ : 0 ≤ u
    --> ⊢ … * (c k * Polynomial.eval (tt R.a u) (Ch k)) = c k * ∑ i ∈ Finset.range m, w i * (ch R.a i u * ch R.a k u)
    simp only [Halo.ch]; sums; /-> x✝ : x✝¹ ∈ Finset.range m  ⊢ w x✝¹ * Polynomial.eval (tt R.a u) (Ch x✝¹) * … = c k * (w x✝¹ * (Polynomial.eval (tt R.a u) (Ch x✝¹) * Polynomial.eval (tt R.a u) (Ch k))) -/ ring
  --> ⊢ ∑ i ∈ Finset.range (R.m - R.n), |Halo.ser m w (tt R.a (R.u (R.n + i))) * (fun u => Halo.ser n c (tt R.a u)) (R.u (R.n + i))| ≤ (∑ j ∈ Finset.range m, v j) * …
  · rw [Finset.mul_sum]
    --> ⊢ … ≤ ∑ i ∈ Finset.range (R.m - R.n), (∑ j ∈ Finset.range m, v j) * …
    exact Finset.sum_le_sum fun i hi => abs_mul_le ((ser_le R.ha (R.far hi) _ _).trans (Finset.sum_le_sum fun j _ => hw j)) le_rfl

/-! ## Sums of products of functions of the three perimetric coordinates -/

def line (e : ℕ) (p : R3) (u : ℝ) : R3 := (if e = 0 then u else p.1, if e = 1 then u else p.2.1, if e = 2 then u else p.2.2)
/-- A bound on the Wiener norm along every line in direction `e`. -/
def W3 (R : Rule) (e p : ℕ) (F : R3 → ℝ) (M : ℝ) : Prop := ∀ q, Pos q → Wf R p (fun u => F (line e q u)) M

namespace W3
variable {R : Rule} {e p q : ℕ} {F G : R3 → ℝ} {M N : ℝ}
lemma add (h : W3 R e p F M) (k : W3 R e p G N) : W3 R e p (fun u => F u + G u) (M + N) := fun u hu =>
  ⟨(h u hu).1.add (k u hu).1, fun i a b => (abs_add_le _ _).trans ((add_le_add ((h u hu).2 i a b) ((k u hu).2 i a b)).trans_eq (by ring))⟩
lemma mul (h : W3 R e p F M) (k : W3 R e q G N) : W3 R e (p + q) (fun u => F u * G u) (M * N) := fun u hu =>
  ⟨(h u hu).1.mul (k u hu).1, fun i a b => (abs_mul_le ((h u hu).2 i a b) ((k u hu).2 i a b)).trans_eq (by ring)⟩
lemma of (h : ∀ q, Pos q → Wn R (fun u => F (line e q u)) M) : W3 R e 0 F M := fun u hu =>
  ⟨h u hu, fun i _ b => by simpa using (h u hu).le (R.hu i b).1.le⟩
lemma const (c : ℝ) : W3 R e 0 (fun _ => c) |c| := of fun _ _ => .const c
lemma smul (h : W3 R e p F M) (c : ℝ) : W3 R e p (fun u => c * F u) (|c| * M) := by simpa using (const c).mul h
lemma neg (h : W3 R e p F M) : W3 R e p (fun u => -F u) M := by simpa using h.smul (-1)
lemma sub (h : W3 R e p F M) (k : W3 R e p G N) : W3 R e p (fun u => F u - G u) (M + N) := h.add k.neg
lemma congr (h : W3 R e p F M) (k : ∀ u, G u = F u) : W3 R e p G M := funext k ▸ h
lemma le (h : W3 R 0 p F M) (x y z : ℝ) (a : 0 < x) (b : 0 < y) (c : 0 < z) : |F (x, y, z)| ≤ M := (h (x, y, z) ⟨a, b, c⟩).1.le a.le
end W3

def t3 (a b : ℝ) (u : R3) : ℝ := tt a u.1 * tt a u.2.1 * tt b u.2.2
@[fun_prop] lemma t3_meas (a b) : Measurable (t3 a b) := by unfold t3; /-> ⊢ Measurable fun u => tt a u.1 * tt a u.2.1 * tt b u.2.2 -/ fun_prop

structure Rule.Mass (R : Rule) (m : ℝ) : Prop where
  a : R.a ≤ m
  b : ∑ i ∈ Finset.range R.n, R.w i ≤ m
  c : √R.a * π ≤ m
  d : ∑ _i ∈ Finset.range R.n, 1.21 * R.v ≤ m
lemma Rule.Mass.cub0 {R : Rule} {m} (h : R.Mass m) : Cub (mu0 R.a) R.n R.u R.w m :=
  ⟨(mu0_mass R.ha).1, dm_pos _, (mu0_mass R.ha).2.trans_le h.a, fun i k => R.hu i (k.trans_le R.hn), h.b⟩
lemma Rule.Mass.cub1 {R : Rule} {m} (h : R.Mass m) : Cub (mu1 R.a) R.n R.u (fun _ => 1.21 * R.v) m :=
  ⟨(mu1_mass R.ha).1, dm_pos _, (mu1_mass R.ha).2.trans_le h.c, fun i k => ⟨(R.hu i (k.trans_le R.hn)).1, by linarith [R.hv]⟩, h.d⟩

section
variable {R S : Rule} {m : ℝ} (hR : R.Mass m) (hS : S.Mass m) {F : R3 → ℝ} {A B C : ℝ}
include hR hS
lemma cube0 (mF : Measurable F) (h0 : W3 R 0 2 F A) (h1 : W3 R 1 2 F B) (h2 : W3 S 2 2 F C) :
    |(∫ u, t3 R.a S.a u ^ 2 * F u ∂oct) - S3 R.n S.n R.u R.w S.u S.w F| ≤
      m ^ 2 * (2 * max |6 * R.a * R.τ ^ 2 * A| |6 * R.a * R.τ ^ 2 * B| + |6 * S.a * S.τ ^ 2 * C|) := by
  have key {F} (mF : Measurable F) (h0 : W3 R 0 2 F A) (h1 : W3 R 1 2 F B) (h2 : W3 S 2 2 F C) :=
    hR.cub0.three hS.cub0 mF (e := max |6 * R.a * R.τ ^ 2 * A| |6 * R.a * R.τ ^ 2 * B|) (e' := |6 * S.a * S.τ ^ 2 * C|) h0.le (by positivity) (by positivity)
      (fun y z b c => (quad0 (h0 (1, y, z) ⟨one_pos, b, c⟩) (by simp [line]; fun_prop)).trans (add_le_add_right (le_max_of_le_left (le_abs_self _)) _))
      (fun x z a c => (quad0 (h1 (x, 1, z) ⟨a, one_pos, c⟩) (by simp [line]; fun_prop)).trans (add_le_add_right (le_max_of_le_right (le_abs_self _)) _))
      (fun x y a b => (quad0 (h2 (x, y, 1) ⟨a, b, one_pos⟩) (by simp [line]; fun_prop)).trans (add_le_add_right (le_abs_self _) _))
  --> key : ∀ {F : R3 → ℝ}, Measurable F → W3 R 0 2 F A → W3 R 1 2 F B → W3 S 2 2 F C → ∫ (p : ℝ × ℝ × ℝ), F p ∂(mu0 R.a).prod ((mu0 R.a).prod (mu0 S.a)) ≤ S3 R.n S.n R.u R.w S.u S.w F + m ^ 2 * (2 * max |6 * R.a * R.τ ^ 2 * A| |6 * R.a * R.τ ^ 2 * B| + |6 * S.a * S.τ ^ 2 * C|)
  have a := key mF h0 h1 h2; have b := key (F := fun u => -F u) mF.neg h0.neg h1.neg h2.neg
  --> a : ∫ (p : ℝ × ℝ × ℝ), F p ∂(mu0 R.a).prod ((mu0 R.a).prod (mu0 S.a)) ≤ S3 R.n S.n R.u R.w S.u S.w F + m ^ 2 * (2 * max |6 * R.a * R.τ ^ 2 * A| |6 * R.a * R.τ ^ 2 * B| + |6 * S.a * S.τ ^ 2 * C|)
  --> b : ∫ (p : ℝ × ℝ × ℝ), -F p ∂(mu0 R.a).prod ((mu0 R.a).prod (mu0 S.a)) ≤ (S3 R.n S.n R.u R.w S.u S.w fun u => -F u) + m ^ 2 * (2 * max |6 * R.a * R.τ ^ 2 * A| |6 * R.a * R.τ ^ 2 * B| + |6 * S.a * S.τ ^ 2 * C|)
  have : ∫ u, F u ∂(mu0 R.a).prod ((mu0 R.a).prod (mu0 S.a)) = ∫ u, t3 R.a S.a u ^ 2 * F u ∂oct :=
    (dm3 (by fun_prop) (by fun_prop) (fun _ _ => sq_nonneg _) (fun _ _ => sq_nonneg _) F).1.trans (by congr 1; ext u; rw [t3]; /-> u : R3  ⊢ tt R.a u.1 ^ 2 * (tt R.a u.2.1 ^ 2 * tt S.a u.2.2 ^ 2) * F u = (tt R.a u.1 * tt R.a u.2.1 * tt S.a u.2.2) ^ 2 * F u -/ ring)
  rw [integral_neg] at b; simp only [S3, mul_neg, Finset.sum_neg_distrib] at a b ⊢
  --> a : … ≤ ∑ a ∈ Finset.range R.n, R.w a * ∑ b ∈ Finset.range R.n, R.w b * ∑ c ∈ Finset.range S.n, S.w c * F (R.u a, R.u b, S.u c) + …
  --> b : -∫ (a : ℝ × ℝ × ℝ), F a ∂… ≤ -∑ x ∈ Finset.range R.n, R.w x * ∑ x_1 ∈ Finset.range R.n, R.w x_1 * ∑ x_2 ∈ Finset.range S.n, S.w x_2 * F (R.u x, R.u x_1, S.u x_2) + …
  --> ⊢ |… - ∑ a ∈ Finset.range R.n, R.w a * ∑ b ∈ Finset.range R.n, R.w b * ∑ c ∈ Finset.range S.n, S.w c * F (R.u a, R.u b, S.u c)| ≤ …
  rw [abs_le]; constructor <;> linarith

lemma cube1 (mF : Measurable F) {D : ℝ} (hD : W3 R 0 1 F D) (h0 : ∀ q, Pos q → Lo R (fun u => F (line 0 q u)) A)
    (h1 : ∀ q, Pos q → Lo R (fun u => F (line 1 q u)) B) (h2 : ∀ q, Pos q → Lo S (fun u => F (line 2 q u)) C) {c : ℝ} (c0 : 0 ≤ c) {ω : R3 → ℝ}
    (hω : ∀ u, Pos u → 0 ≤ ω u ∧ ω u ≤ c * (tt R.a u.1 / √u.1 * (tt R.a u.2.1 / √u.2.1 * (tt S.a u.2.2 / √u.2.2)) * F u ^ 2)) :
    ∫ u, ω u ∂oct ≤ c *
      (S3 R.n S.n R.u (fun _ => 1.21 * R.v) S.u (fun _ => 1.21 * S.v) (fun u => F u * F u) +
        m ^ 2 * (2 * max |R.c1 * (A * A)| |R.c1 * (B * B)| + |S.c1 * (C * C)|)) := by
  simp only [← sq]
  --> ⊢ ∫ (u : R3), ω u ∂oct ≤ c * ((S3 R.n S.n R.u (fun x => 1.21 * R.v) S.u (fun x => 1.21 * S.v) fun u => F u ^ 2) + m ^ 2 * (2 * max |R.c1 * A ^ 2| |R.c1 * B ^ 2| + |S.c1 * C ^ 2|))
  have bd (x y z : ℝ) (a : 0 < x) (b : 0 < y) (c : 0 < z) : |F (x, y, z) ^ 2| ≤ D ^ 2 := by simpa only [sq] using abs_mul_le (hD.le x y z a b c) (hD.le x y z a b c)
  have key := hR.cub1.three hS.cub1 (mF.pow_const 2) (e := max |R.c1 * A ^ 2| |R.c1 * B ^ 2|) (e' := |S.c1 * C ^ 2|) bd (by positivity) (by positivity)
      (fun y z b c => (quad1 (h0 (1, y, z) ⟨one_pos, b, c⟩) (by simp [line]; fun_prop)).trans (add_le_add_right (le_max_of_le_left (le_abs_self _)) _))
      (fun x z a c => (quad1 (h1 (x, 1, z) ⟨a, one_pos, c⟩) (by simp [line]; fun_prop)).trans (add_le_add_right (le_max_of_le_right (le_abs_self _)) _))
      (fun x y a b => (quad1 (h2 (x, y, 1) ⟨a, b, one_pos⟩) (by simp [line]; fun_prop)).trans (add_le_add_right (le_abs_self _) _))
  --> key : ∫ (p : ℝ × ℝ × ℝ), F p ^ 2 ∂(mu1 R.a).prod ((mu1 R.a).prod (mu1 S.a)) ≤ (S3 R.n S.n R.u (fun x => 1.21 * R.v) S.u (fun x => 1.21 * S.v) fun x => F x ^ 2) + m ^ 2 * (2 * max |R.c1 * A ^ 2| |R.c1 * B ^ 2| + |S.c1 * C ^ 2|)
  refine le_trans ?_ (mul_le_mul_of_nonneg_left key (by positivity))
  --> ⊢ ∫ (u : R3), ω u ∂oct ≤ c * ∫ (p : ℝ × ℝ × ℝ), F p ^ 2 ∂(mu1 R.a).prod ((mu1 R.a).prod (mu1 S.a))
  obtain ⟨e, i⟩ := dm3 (v := fun u => tt R.a u / √u) (w := fun u => tt S.a u / √u) (by fun_prop) (by fun_prop)
    (fun u h => by have := tt_pos R.ha h.le; positivity) (fun u h => by have := tt_pos S.ha h.le; positivity) fun u => F u ^ 2
  --> e : ∫ (p : ℝ × ℝ × ℝ), F p ^ 2 ∂(dm fun u => tt R.a u / √u).prod ((dm fun u => tt R.a u / √u).prod (dm fun u => tt S.a u / √u)) = ∫ (p : R3), tt R.a p.1 / √p.1 * (tt R.a p.2.1 / √p.2.1 * (tt S.a p.2.2 / √p.2.2)) * F p ^ 2 ∂oct
  --> i : Integrable (fun u => F u ^ 2) ((dm fun u => tt R.a u / √u).prod ((dm fun u => tt R.a u / √u).prod (dm fun u => tt S.a u / √u))) → Integrable (fun p => tt R.a p.1 / √p.1 * (tt R.a p.2.1 / √p.2.1 * (tt S.a p.2.2 / √p.2.2)) * F p ^ 2) oct
  have f1 := hR.cub1.fin; have f2 := hS.cub1.fin; unfold mu1 at f1 f2 ⊢
  --> f1 : IsFiniteMeasure (dm fun u => tt R.a u / √u);  f2 : IsFiniteMeasure (dm fun u => tt S.a u / √u)
  --> ⊢ ∫ (u : R3), ω u ∂oct ≤ c * ∫ (p : ℝ × ℝ × ℝ), F p ^ 2 ∂(dm fun u => tt R.a u / √u).prod ((dm fun u => tt R.a u / √u).prod (dm fun u => tt S.a u / √u))
  rw [e, ← integral_const_mul]
  --> ⊢ ∫ (u : R3), ω u ∂oct ≤ ∫ (a : R3), c * (tt R.a a.1 / √a.1 * (tt R.a a.2.1 / √a.2.1 * (tt S.a a.2.2 / √a.2.2)) * F a ^ 2) ∂oct
  refine integral_mono_of_nonneg (oct_pos.mono fun u h => (hω u h).1)
    ((i (.of_bound (mF.pow_const 2).aestronglyMeasurable (D ^ 2) ?_)).const_mul _) (oct_pos.mono ?_)
  --> ⊢ ∀ᵐ (x : R3) ∂(dm fun u => tt R.a u / √u).prod ((dm fun u => tt R.a u / √u).prod (dm fun u => tt S.a u / √u)), ‖F x ^ 2‖ ≤ D ^ 2
  · filter_upwards [Measure.quasiMeasurePreserving_fst.ae (dm_pos _), Measure.quasiMeasurePreserving_snd.ae (Measure.quasiMeasurePreserving_fst.ae (dm_pos _)),
      Measure.quasiMeasurePreserving_snd.ae (Measure.quasiMeasurePreserving_snd.ae (dm_pos _))] with u using bd u.1 u.2.1 u.2.2
  --> ⊢ ∀ (x : R3), Pos x → ω x ≤ (fun a => …) x
  exact fun u h => (hω u h).2
end

def Under (a b c : ℝ) (ω : R3 → ℝ) : Prop :=
  ∀ u, Pos u → 0 ≤ ω u ∧ ω u ≤ c * (tt a u.1 / √u.1 * (tt a u.2.1 / √u.2.1 * (tt b u.2.2 / √u.2.2)))
lemma under0 (R S : Rule) : Under R.a S.a ((√R.a + √S.a) / 4) fun u => hw 0 u / Ju u * t3 R.a S.a u ^ 2 := by
  rintro ⟨x, y, z⟩ ⟨(hx : 0 < x), (hy : 0 < y), (hz : 0 < z)⟩
  --> x y z : ℝ;  hx : 0 < x;  hy : 0 < y;  hz : 0 < z
  --> ⊢ 0 ≤ (fun u => hw 0 u / Ju u * t3 R.a S.a u ^ 2) (x, y, z) ∧ (fun u => hw 0 u / Ju u * t3 R.a S.a u ^ 2) (x, y, z) ≤ (√R.a + √S.a) / 4 * (tt R.a (x, y, z).1 / √(x, y, z).1 * (tt R.a (x, y, z).2.1 / √(x, y, z).2.1 * (tt S.a (x, y, z).2.2 / √(x, y, z).2.2)))
  have b {a u : ℝ} (ha : 0 < a) (hu : 0 < u) : tt a u * √u ≤ √a / 2 := by
    obtain ⟨a, h, rfl⟩ : ∃ s, 0 < s ∧ s ^ 2 = a := ⟨_, sqrt_pos.2 ha, sq_sqrt ha.le⟩
    --> ⊢ tt (a ^ 2) u * √u ≤ √(a ^ 2) / 2
    obtain ⟨u, k, rfl⟩ : ∃ s, 0 < s ∧ s ^ 2 = u := ⟨_, sqrt_pos.2 hu, sq_sqrt hu.le⟩
    --> ⊢ tt (a ^ 2) (u ^ 2) * √(u ^ 2) ≤ √(a ^ 2) / 2
    rw [tt, sqrt_sq h.le, sqrt_sq k.le]; field_simp; /-> ⊢ a * u * 2 ≤ a ^ 2 + u ^ 2 -/ linarith only [sq_nonneg (a - u)]
  have tx := tt_pos R.ha hx.le; have ty := tt_pos R.ha hy.le; have tz := tt_pos S.ha hz.le
  --> tx : 0 < tt R.a x;  ty : 0 < tt R.a y;  tz : 0 < tt S.a z
  have g {x y : ℝ} (hx : 0 < x) (hy : 0 < y) : √x * √y ≤ (x + y) / 2 := by linarith only [sq_sqrt hx.le, sq_sqrt hy.le, sq_nonneg (√x - √y)]
  have : (x * (tt R.a x * √x) * (√y * √z) * tt S.a z + z * (tt S.a z * √z) * (√x * √y) * tt R.a x) * tt R.a y ≤
      ((x + y) * (√R.a / 2) * ((y + z) / 2) * 1 + (y + z) * (√S.a / 2) * ((x + y) / 2) * 1) * 1 := by
    have := b R.ha hx; have := b S.ha hz; have := g hy hz; have := g hx hy
    --> this✝² : tt R.a x * √x ≤ √R.a / 2;  this✝¹ : tt S.a z * √z ≤ √S.a / 2;  this✝ : √y * √z ≤ (y + z) / 2
    --> this : √x * √y ≤ (x + y) / 2
    have := tt_le R.ha hx.le; have := tt_le R.ha hy.le; have := tt_le S.ha hz.le
    --> this✝¹ : tt R.a x ≤ 1;  this✝ : tt R.a y ≤ 1;  this : tt S.a z ≤ 1
    gcongr <;> linarith only [hy]
  simp only [t3, Ju, Jac, hw, add_zero]; refine ⟨by positivity, ?_⟩
  --> ⊢ (1 / (x + z) ^ 2)⁻¹ / ((x + z) * (y + z) * (x + y)) * (tt R.a x * tt R.a y * tt S.a z) ^ 2 ≤ (√R.a + √S.a) / 4 * (tt R.a x / √x * (tt R.a y / √y * (tt S.a z / √z)))
  field_simp; /-> ⊢ (x + z) * tt R.a x * tt R.a y * tt S.a z * 4 * √x * √y * √z ≤ (y + z) * (x + y) * (√R.a + √S.a) -/ linarith only [this]

lemma under8 {x y z p q r : ℝ} (hx : 0 < x) (hy : 0 < y) (hz : 0 < z) (h0 : 0 ≤ p * q * r)
    (hp : 1 ≤ p ^ 2 * (1 / 4 + x)) (hq : 1 ≤ q ^ 2 * (1 / 4 + y)) (hr : 1 ≤ r ^ 2 * (1 / 4 + z)) :
    hw 8 (x, y, z) / Ju (x, y, z) ≤ 0.0436 * (p * q * r) / (√x * √y * √z) := by
  obtain ⟨s, hs⟩ : ∃ s, s = x + y + z := ⟨_, rfl⟩
  have s0 : 0 < s := by linarith
  have h1 : (1 / 4 + x) * (1 / 4 + y) * (1 / 4 + z) ≤ (1 / 4 + s / 3) ^ 3 := by
    have k {a b c : ℝ} (ha : 0 < a) (hb : 0 < b) (hc : 0 < c) : a * b * c ≤ ((a + b + c) / 3) ^ 3 := by
      linarith only [show 0 ≤ (a + b + 7 * c) * (a - b) ^ 2 + (b + c + 7 * a) * (b - c) ^ 2 + (a + c + 7 * b) * (a - c) ^ 2 by positivity]
    exact (k (by positivity) (by positivity) (by positivity)).trans_eq (by rw [hs]; /-> ⊢ ((1 / 4 + x + (1 / 4 + y) + (1 / 4 + z)) / 3) ^ 3 = (1 / 4 + (x + y + z) / 3) ^ 3 -/ ring)
  have h2 : 64 / 27 * s ^ 3 * (x * y * z) ≤ Ju (x, y, z) ^ 2 := by
    have : 8 / 9 * s * (x * y + y * z + x * z) ≤ Ju (x, y, z) := by
      rw [hs, Ju, Jac]; /-> ⊢ 8 / 9 * (x + y + z) * (x * y + y * z + x * z) ≤ ((x, y, z).1 + (x, y, z).2.2) * ((x, y, z).2.1 + (x, y, z).2.2) * ((x, y, z).1 + (x, y, z).2.1) -/ linarith only [show 0 ≤ z * (x - y) ^ 2 + x * (y - z) ^ 2 + y * (x - z) ^ 2 by positivity]
    subst hs
    --> s0 : 0 < x + y + z;  h1 : (1 / 4 + x) * (1 / 4 + y) * (1 / 4 + z) ≤ (1 / 4 + (x + y + z) / 3) ^ 3
    --> this : 8 / 9 * (x + y + z) * (x * y + y * z + x * z) ≤ Ju (x, y, z)
    --> ⊢ 64 / 27 * (x + y + z) ^ 3 * (x * y * z) ≤ Ju (x, y, z) ^ 2
    linarith only [pow_le_pow_left₀ (by positivity) this 2,
      show 0 ≤ (x + y + z) ^ 2 * ((x * y - y * z) ^ 2 + (x * y - x * z) ^ 2 + (x * z - y * z) ^ 2) by positivity]
  have h3 : ((1 / 4 + s / 3) ^ 3)⁻¹ ≤ (p * q * r) ^ 2 := by
    rw [inv_le_iff_one_le_mul₀ (by positivity)]; grw [← h1]
    --> ⊢ 1 ≤ (p * q * r) ^ 2 * ((1 / 4 + x) * (1 / 4 + y) * (1 / 4 + z))
    exact (one_le_mul_of_one_le_of_one_le (one_le_mul_of_one_le_of_one_le hp hq) hr).trans_eq (by ring)
  have h4 : hw 8 (x, y, z) ^ 2 ≤ (1 / s ^ 2 + 8)⁻¹ ^ 2 := by simp only [hw]; gcongr; /-> ⊢ x + z ≤ s -/ linarith only [hs, hy]
  refine le_of_abs_le (abs_le_of_sq_le_sq ?_ (by positivity))
  --> ⊢ (hw 8 (x, y, z) / Ju (x, y, z)) ^ 2 ≤ (436e-4 * (p * q * r) / (√x * √y * √z)) ^ 2
  calc _ ≤ (1 / s ^ 2 + 8)⁻¹ ^ 2 / (64 / 27 * s ^ 3 * (x * y * z)) := by rw [div_pow]; /-> ⊢ hw 8 (x, y, z) ^ 2 / Ju (x, y, z) ^ 2 ≤ (1 / s ^ 2 + 8)⁻¹ ^ 2 / (64 / 27 * s ^ 3 * (x * y * z)) -/ gcongr ?_ / ?_
    _ ≤ 19 / 10000 * ((1 / 4 + s / 3) ^ 3)⁻¹ / (x * y * z) := by
      field_simp
      --> ⊢ s * 27 * 10000 * (3 + s * 4) ^ 3 ≤ (1 + s ^ 2 * 8) ^ 2 * 64 * 19 * 4 ^ 3 * 3 ^ 3
      linarith only [sq_nonneg (s - 1 / 3), sq_nonneg (s * (s - 1 / 3)), mul_nonneg s0.le (sq_nonneg (s - 1 / 3)), s0]
    _ ≤ _ := by
      grw [h3]; rw [div_pow _ (√x * _ * _), mul_pow (√x * _), mul_pow √x, sq_sqrt hx.le, sq_sqrt hy.le, sq_sqrt hz.le]
      --> ⊢ 19 / 10000 * (p * q * r) ^ 2 / (x * y * z) ≤ (436e-4 * (p * q * r)) ^ 2 / (x * y * z)
      gcongr ?_ / _; /-> ⊢ 19 / 10000 * (p * q * r) ^ 2 ≤ (436e-4 * (p * q * r)) ^ 2 -/ linarith only [sq_nonneg ((p * q * r))]

lemma tri_sum (g : ℕ → ℕ → ℝ) (w : ℕ → ℝ) (h : ∀ a b, g a b = g b a) (n : ℕ) :
    ∑ a ∈ Finset.range n, w a * ∑ b ∈ Finset.range n, w b * g a b =
      ∑ a ∈ Finset.range n, w a * ∑ b ∈ Finset.range (a + 1), (if b = a then 1 else 2) * (w b * g a b) := by
  induction n with
  --> ⊢ ∑ a ∈ Finset.range 0, w a * ∑ b ∈ Finset.range 0, w b * g a b = ∑ a ∈ Finset.range 0, …
  | zero => rfl
  | succ n ih =>
    --> ih : ∑ a ∈ Finset.range n, w a * ∑ b ∈ Finset.range n, w b * g a b = ∑ a ∈ Finset.range n, w a * ∑ b ∈ Finset.range (a + 1), (if b = a then 1 else 2) * (w b * g a b)
    --> ⊢ ∑ a ∈ Finset.range (n + 1), w a * ∑ b ∈ Finset.range (n + 1), w b * g a b = ∑ a ∈ Finset.range (n + 1), …
    rw [Finset.sum_range_succ, eq_comm, Finset.sum_range_succ, ← ih]
    --> ⊢ ∑ a ∈ Finset.range n, w a * ∑ b ∈ Finset.range n, w b * g a b + w n * ∑ b ∈ Finset.range (n + 1), (if b = n then 1 else 2) * (w b * g n b) = ∑ x ∈ Finset.range n, w x * ∑ b ∈ Finset.range (n + 1), w b * g x b + w n * ∑ b ∈ Finset.range (n + 1), w b * g n b
    simp only [Finset.sum_range_succ, if_true, one_mul, mul_add (w n), ← add_assoc]; congr 1
    --> ⊢ … + w n * ∑ b ∈ Finset.range n, … = ∑ x ∈ Finset.range n, w x * (∑ b ∈ Finset.range n, w b * g x b + w n * g x n) + w n * ∑ b ∈ Finset.range n, w b * g n b
    rw [Finset.mul_sum, Finset.mul_sum, ← Finset.sum_add_distrib, ← Finset.sum_add_distrib]
    --> ⊢ ∑ x ∈ Finset.range n, (w x * ∑ b ∈ Finset.range n, w b * g x b + w n * ((if x = n then 1 else 2) * (w x * g n x))) = ∑ x ∈ Finset.range n, (… + w n * (w x * g n x))
    exact Finset.sum_congr rfl fun a ha => by rw [if_neg (Finset.mem_range.1 ha).ne, h n a]; /-> a : ℕ;  ha : a ∈ Finset.range n  ⊢ w a * ∑ b ∈ Finset.range n, w b * g a b + w n * (2 * (w a * g a n)) = w a * (∑ b ∈ Finset.range n, w b * g a b + w n * g a n) + w n * (w a * g a n) -/ ring

def polyJ (g : ℝ → ℝ) (T : ℕ → ℕ → ℕ → ℝ) : ℝ :=
    g (1) * T 2 1 0 + g (1) * T 2 0 1 + g (1) * T 1 2 0 +
    g (2) * T 1 1 1 + g (1) * T 1 0 2 + g (1) * T 0 2 1 +
    g (1) * T 0 1 2
def polyK (g : ℝ → ℝ) (T : ℕ → ℕ → ℕ → ℝ) : ℝ :=
    g (wc + 1) * T 8 1 0 + g (2) * T 8 0 1 + g (wc + 1) * T 7 2 0 +
    g (2) * T 7 1 1 + g (2) * T 7 0 2 + g (wc + 1) * T 2 7 0 +
    g (wc + 1) * T 1 8 0 + g (2) * T 1 7 1 + g (2) * T 0 8 1 +
    g (2) * T 0 7 2 + g (-wc - 1) * T 6 0 0 + g (1 - wc) * T 5 1 0 +
    g (1 - wc) * T 1 5 0 + g (-wc - 1) * T 0 6 0 + g (-2*wc) * T 6 5 0 +
    g (-2*wc) * T 5 6 0 + g (wc + 1) * T 2 0 7 + g (2*wc) * T 1 1 7 +
    g (wc + 1) * T 1 0 8 + g (wc + 1) * T 0 2 7 + g (wc + 1) * T 0 1 8 +
    g (wc - 1) * T 1 0 5 + g (wc - 1) * T 0 1 5 + g (-2) * T 0 0 6 +
    g (-2) * T 6 0 5 + g (-2) * T 5 0 6 + g (-2) * T 0 6 5 +
    g (-2) * T 0 5 6
def polyA (g : ℝ → ℝ) (T : ℕ → ℕ → ℕ → ℝ) : ℝ :=
    g (1) * T 4 1 0 + g (1) * T 4 0 1 + g (1) * T 3 2 0 +
    g (4) * T 3 1 1 + g (3) * T 3 0 2 + g (1) * T 2 3 0 +
    g (6) * T 2 2 1 + g (9) * T 2 1 2 + g (4) * T 2 0 3 +
    g (1) * T 1 4 0 + g (4) * T 1 3 1 + g (9) * T 1 2 2 +
    g (8) * T 1 1 3 + g (2) * T 1 0 4 + g (1) * T 0 4 1 +
    g (3) * T 0 3 2 + g (4) * T 0 2 3 + g (2) * T 0 1 4
def C3 (P : (ℝ → ℝ) → ℝ → Prop) (e : ℕ) (F : R3 → ℝ) (M : ℝ) : Prop := Cls P ∧ ∀ q, Pos q → P (fun u => F (line e q u)) M
namespace C3
variable {P : (ℝ → ℝ) → ℝ → Prop} {e : ℕ} {F G : R3 → ℝ} {M N : ℝ}
lemma add (h : C3 P e F M) (k : C3 P e G N) : C3 P e (fun u => F u + G u) (M + N) := ⟨h.1, fun q hq => h.1.add (h.2 q hq) (k.2 q hq)⟩
lemma smul (h : C3 P e F M) (c : ℝ) : C3 P e (fun u => c * F u) (|c| * M) := ⟨h.1, fun q hq => h.1.smul (h.2 q hq) le_rfl rfl fun _ _ => rfl⟩
lemma sub (h : C3 P e F M) (k : C3 P e G N) : C3 P e (fun u => F u - G u) (M + N) := by simpa [sub_eq_add_neg] using h.add (k.smul (-1))
lemma on (h : C3 P e F M) (k : ∀ u : R3, 0 ≤ u.1 → 0 ≤ u.2.1 → 0 ≤ u.2.2 → G u = F u) : C3 P e G M := ⟨h.1, fun q ⟨a, b, c⟩ =>
  h.1.smul (h.2 q ⟨a, b, c⟩) abs_one.le (one_mul _).symm fun u hu => by rw [one_mul]; /-> ⊢ G (line e q u) = F (line e q u) -/ apply k <;> simp only [line] <;> positivity⟩
lemma polys {T : R3 → ℕ → ℕ → ℕ → ℝ} {M : ℕ → ℕ → ℕ → ℝ} (h : ∀ i j k, C3 P e (fun u => T u i j k) (M i j k)) :
    C3 P e (fun u => polyJ (fun c => c) (T u)) (polyJ abs M) ∧ C3 P e (fun u => polyK (fun c => c) (T u)) (polyK abs M) ∧
      C3 P e (fun u => polyA (fun c => c) (T u)) (polyA abs M) := by
  simp only [polyJ, polyK, polyA]
  refine ⟨?_, ?_, ?_⟩ <;> repeat (first | with_reducible apply C3.add | exact (h _ _ _).smul _)
end C3

lemma Adm.sum {T : ℕ → R3 → ℕ → ℕ → ℕ → ℝ} (h : ∀ l, Adm (fun u => T l u 0 0 0) fun u => Kop (T l u) u.1 u.2.1 u.2.2) (c : ℕ → ℝ) (n : ℕ) :
    Adm (fun u => ∑ l ∈ Finset.range n, c l * T l u 0 0 0) fun u => Kop (fun i j k => ∑ l ∈ Finset.range n, c l * T l u i j k) u.1 u.2.1 u.2.2 := by
  induction n with
  --> ⊢ Adm (fun u => ∑ l ∈ Finset.range 0, c l * T l u 0 0 0) fun u => Kop (fun i j k => ∑ l ∈ Finset.range 0, c l * T l u i j k) u.1 u.2.1 u.2.2
  | zero => simpa [Kop] using Adm.zero
  | succ n ih =>
    --> ih : Adm (fun u => ∑ l ∈ Finset.range n, c l * T l u 0 0 0) fun u => Kop (fun i j k => ∑ l ∈ Finset.range n, c l * T l u i j k) u.1 u.2.1 u.2.2
    --> ⊢ Adm (fun u => ∑ l ∈ Finset.range (n + 1), c l * T l u 0 0 0) fun u => Kop (fun i j k => ∑ l ∈ Finset.range (n + 1), c l * T l u i j k) u.1 u.2.1 u.2.2
    obtain ⟨_, a⟩ := ih; obtain ⟨_, b⟩ := h n
    --> w✝¹ : ℕ → X → ℝ
    --> a : AdmBy w✝¹ (fun u => ∑ l ∈ Finset.range n, c l * T l u 0 0 0) fun u => Kop (fun i j k => ∑ l ∈ Finset.range n, c l * T l u i j k) u.1 u.2.1 u.2.2
    --> w✝ : ℕ → X → ℝ;  b : AdmBy w✝ (fun u => T n u 0 0 0) fun u => Kop (T n u) u.1 u.2.1 u.2.2
    exact Adm.congr ⟨_, a.cmb b 1 (c n)⟩ fun u _ => by simp only [Kop, Finset.sum_range_succ]; /-> u : R3;  x✝ : Pos u  ⊢ (long) -/ constructor <;> ring

/-! ## Sums of products in fixed point -/

open Numerics (digit product)
lemma digit_le (w k) : |digit w k| ≤ 134217728 := by
  obtain ⟨n, h, e⟩ : ∃ n : ℕ, n ≤ 268435456 ∧ digit w k = n - 134217728 := ⟨_, by split_ifs <;> omega, rfl⟩
  have : (n : ℝ) ≤ 268435456 := by exact_mod_cast h
  rw [e, abs_le]; /-> ⊢ -134217728 ≤ ↑n - 134217728 ∧ ↑n - 134217728 ≤ 134217728 -/ constructor <;> linarith [n.cast_nonneg (α := ℝ)]
lemma product_sum (B A : ℕ → ℕ) (n : ℕ) : ∑ i ∈ Finset.range n, (product (B i) (A i) : ℝ) =
    (∑ k ∈ Finset.range (2 * n), digit (B (k / 2)) k * digit (A (k / 2)) k) + 36028797018963968 * n := by
  induction n with
  --> ⊢ ∑ i ∈ Finset.range 0, ↑(product (B i) (A i)) = ∑ k ∈ Finset.range (2 * 0), … + 36028797018963968 * ↑0
  | zero => simp
  | succ n ih =>
    --> ih : ∑ i ∈ Finset.range n, ↑(product (B i) (A i)) = ∑ k ∈ Finset.range (2 * n), digit (B (k / 2)) k * digit (A (k / 2)) k + 36028797018963968 * ↑n
    --> ⊢ ∑ i ∈ Finset.range (n + 1), ↑(product (B i) (A i)) = ∑ k ∈ Finset.range (2 * (n + 1)), … + 36028797018963968 * ↑(n + 1)
    have : (product (B n) (A n) : ℝ) = digit (B n) (2 * n) * digit (A n) (2 * n) + digit (B n) (2 * n + 1) * digit (A n) (2 * n + 1) + 36028797018963968 := by
      have h (k) := (abs_le.1 (abs_mul_le (digit_le (B n) k) (digit_le (A n) k))).1
      --> h : ∀ (k : ℕ), -(134217728 * 134217728) ≤ digit (B n) k * digit (A n) k
      have h0 := h (2 * n); have h1 := h (2 * n + 1)
      --> h0 : -(134217728 * 134217728) ≤ digit (B n) (2 * n) * digit (A n) (2 * n)
      --> h1 : -(134217728 * 134217728) ≤ digit (B n) (2 * n + 1) * digit (A n) (2 * n + 1)
      simp only [product, digit, if_pos (show 2 * n % 2 = 0 by omega), if_neg (show ¬(2 * n + 1) % 2 = 0 by omega)] at h0 h1 ⊢
      --> h0 : -(134217728 * 134217728) ≤ (↑(B n % 268435456) - 134217728) * (↑(A n % 268435456) - 134217728)
      --> h1 : -(134217728 * 134217728) ≤ (↑(B n / 4294967296 % 268435456) - 134217728) * (↑(A n / 4294967296 % 268435456) - 134217728)
      --> ⊢ ↑(B n % 268435456 * (A n % 268435456) + B n / 4294967296 % 268435456 * (A n / 4294967296 % 268435456) + 72057594037927936 - 134217728 * (B n % 268435456 + A n % 268435456 + B n / 4294967296 % 268435456 + A n / 4294967296 % 268435456)) = (↑(B n % 268435456) - 134217728) * (↑(A n % 268435456) - 134217728) + (↑(B n / 4294967296 % 268435456) - 134217728) * (↑(A n / 4294967296 % 268435456) - 134217728) + 36028797018963968
      rw [Nat.cast_sub ((Nat.cast_le (α := ℝ)).1 (by push_cast; linarith only [h0, h1]))]; push_cast; /-> ⊢ ↑(B n % 268435456) * ↑(A n % 268435456) + ↑(B n / 4294967296 % 268435456) * ↑(A n / 4294967296 % 268435456) + 72057594037927936 - 134217728 * (↑(B n % 268435456) + ↑(A n % 268435456) + ↑(B n / 4294967296 % 268435456) + ↑(A n / 4294967296 % 268435456)) = … -/ ring
    rw [show 2 * (n + 1) = 2 * n + 1 + 1 by ring]
    --> ⊢ … = ∑ k ∈ Finset.range (2 * n + 1 + 1), … + 36028797018963968 * ↑(n + 1)
    simp only [Finset.sum_range_succ, ih, this, show 2 * n / 2 = n by omega, show (2 * n + 1) / 2 = n by omega]; push_cast; /-> ⊢ ∑ k ∈ Finset.range (2 * n), … + 36028797018963968 * ↑n + (digit (B n) (2 * n) * digit (A n) (2 * n) + digit (B n) (2 * n + 1) * digit (A n) (2 * n + 1) + 36028797018963968) = ∑ k ∈ Finset.range (2 * n), digit (B (k / 2)) k * digit (A (k / 2)) k + digit (B n) (2 * n) * digit (A n) (2 * n) + digit (B n) (2 * n + 1) * digit (A n) (2 * n + 1) + 36028797018963968 * (↑n + 1) -/ ring

/-- The numbers `x` are near `y`, which are near `U` times the digits `B`. The numbers `a` are near `S` times the digits `A`. -/
lemma fixed_sum {L R n : ℕ} {K : ℕ → ℕ} (B A : ℕ → ℕ → ℕ) {a x y : ℕ → ℝ} {U S e : ℝ} (hn : n ≤ 2 * R) (hK : ∀ l, l < L → K l ≤ R)
    (hA : ∀ k, k < 2 * R → ∀ n, n < L → |a k - S * ∑ l ∈ Finset.range (n + 1), digit (A l (k / 2)) k / 268435456 ^ (l + 1)| ≤ |S| / 268435456 ^ (n + 1))
    (hB : ∀ k, k < 2 * R → |(if k < n then y k else 0) - U * ∑ l ∈ Finset.range L, if k < 2 * K l then 268435456 ^ l * digit (B l (k / 2)) k else 0| ≤ 16 * |U|)
    (e0 : 0 ≤ e) (hx : ∀ k, k < n → |x k - y k| ≤ e) :
    |(∑ k ∈ Finset.range n, a k * x k) - U * S * (((∑ n ∈ Finset.range L, 268435456 ^ n *
      ((∑ l ∈ Finset.range (L - n), ∑ i ∈ Finset.range (K (n + l)), product (B (n + l) i) (A l i) : ℕ) : ℝ)) -
      ∑ n ∈ Finset.range L, 268435456 ^ n * (36028797018963968 * ((∑ l ∈ Finset.range (L - n), K (n + l) : ℕ) : ℝ))) / 268435456)| ≤
      (∑ k ∈ Finset.range (2 * R), |a k|) * (e + 16 * |U|) + |U * S| * (L * R : ℕ) := by
  have ext {n : ℕ} (l : n ≤ 2 * R) (F : ℕ → ℝ) : ∑ i ∈ Finset.range n, F i = ∑ i ∈ Finset.range (2 * R), if i < n then F i else 0 := by
    simp only [← Finset.mem_range]; /-> ⊢ ∑ i ∈ Finset.range n, F i = ∑ x ∈ Finset.range (2 * R), if x ∈ Finset.range n then F x else 0 -/ rw [Finset.sum_ite_mem, Finset.range_inter_range, min_eq_right l]
  set b := fun k l => if k < 2 * K l then 268435456 ^ l * digit (B l (k / 2)) k else 0
  set c := fun k n => ∑ l ∈ Finset.range (n + 1), digit (A l (k / 2)) k / 268435456 ^ (l + 1)
  suffices |(∑ k ∈ Finset.range n, a k * x k) - U * S * ∑ l ∈ Finset.range L, ∑ k ∈ Finset.range (2 * R), b k l * c k l| ≤ _ by
    --> this : |∑ k ∈ Finset.range n, a k * x k - U * S * ∑ l ∈ Finset.range L, ∑ k ∈ Finset.range (2 * R), b k l * c k l| ≤ ?m.521
    refine le_of_eq_of_le ?_ this; congr 3
    --> this : … ≤ (∑ k ∈ Finset.range (2 * R), |a k|) * (e + 16 * |U|) + |U * S| * ↑(L * R)
    --> ⊢ … / 268435456 = ∑ l ∈ Finset.range L, ∑ k ∈ Finset.range (2 * R), b k l * c k l
    trans ∑ n ∈ Finset.range L, ∑ l ∈ Finset.range (L - n), ∑ k ∈ Finset.range (2 * K (n + l)),
      268435456 ^ n / 268435456 * (digit (B (n + l) (k / 2)) k * digit (A l (k / 2)) k)
    --> ⊢ … = ∑ n ∈ Finset.range L, ∑ l ∈ Finset.range (L - n), ∑ k ∈ Finset.range (2 * K (n + l)), 268435456 ^ n / 268435456 * (digit (B (n + l) (k / 2)) k * digit (A l (k / 2)) k)
    · push_cast; simp only [product_sum, Finset.sum_add_distrib, ← Finset.mul_sum, ← Finset.sum_sub_distrib, Finset.sum_div]
      exact Finset.sum_congr rfl fun _ _ => by ring
    --> ⊢ ∑ n ∈ Finset.range L, ∑ l ∈ Finset.range (L - n), ∑ k ∈ Finset.range (2 * K (n + l)), 268435456 ^ n / 268435456 * (digit (B (n + l) (k / 2)) k * digit (A l (k / 2)) k) = …
    rw [← Finset.sum_range_diag_flip]; refine Finset.sum_congr rfl fun l hl => ?_
    --> l : ℕ;  hl : l ∈ Finset.range L
    --> ⊢ ∑ k ∈ Finset.range (l + 1), ∑ k_1 ∈ Finset.range (2 * K (k + (l - k))), 268435456 ^ k / 268435456 * (digit (B (k + (l - k)) (k_1 / 2)) k_1 * digit (A (l - k) (k_1 / 2)) k_1) = …
    simp only [b, c, ite_mul, zero_mul]
    --> ⊢ … = ∑ x ∈ Finset.range (2 * R), if x < 2 * K l then 268435456 ^ l * digit (B l (x / 2)) x * ∑ l ∈ Finset.range (l + 1), digit (A l (x / 2)) x / 268435456 ^ (l + 1) else 0
    rw [← ext (by have := hK l (by simpa using hl); omega), ← Finset.sum_range_reflect]; simp only [Finset.mul_sum]; rw [Finset.sum_comm (s := Finset.range (2 * K l))]
    --> ⊢ ∑ j ∈ Finset.range (l + 1), ∑ k ∈ Finset.range (2 * K (l + 1 - 1 - j + (l - (l + 1 - 1 - j)))), 268435456 ^ (l + 1 - 1 - j) / 268435456 * (digit (B (l + 1 - 1 - j + (l - (l + 1 - 1 - j))) (k / 2)) k * digit (A (l - (l + 1 - 1 - j)) (k / 2)) k) = ∑ y ∈ Finset.range (l + 1), ∑ x ∈ Finset.range (2 * K l), … * (digit (A y (x / 2)) x / 268435456 ^ (y + 1))
    refine Finset.sum_congr rfl fun j hj => ?_
    --> j : ℕ;  hj : j ∈ Finset.range (l + 1)
    --> ⊢ … = ∑ x ∈ Finset.range (2 * K l), … * (digit (A j (x / 2)) x / 268435456 ^ (j + 1))
    obtain ⟨m, rfl⟩ := Nat.exists_eq_add_of_le' (Finset.mem_range_succ_iff.1 hj)
    --> m : ℕ;  hl : m + j ∈ Finset.range L;  hj : j ∈ Finset.range (m + j + 1)
    --> ⊢ ∑ k ∈ Finset.range (2 * K (m + j + 1 - 1 - j + (m + j - (m + j + 1 - 1 - j)))), 268435456 ^ (m + j + 1 - 1 - j) / 268435456 * (digit (B (m + j + 1 - 1 - j + (m + j - (m + j + 1 - 1 - j))) (k / 2)) k * digit (A (m + j - (m + j + 1 - 1 - j)) (k / 2)) k) = ∑ x ∈ Finset.range (2 * K (m + j)), 268435456 ^ (m + j) * digit (B (m + j) (x / 2)) x * …
    simp only [Nat.add_sub_cancel, Nat.add_sub_cancel_left]
    --> ⊢ ∑ x ∈ Finset.range (2 * K (m + j)), 268435456 ^ m / 268435456 * (digit (B (m + j) (x / 2)) x * digit (A j (x / 2)) x) = …
    exact Finset.sum_congr rfl fun k _ => by field_simp; /-> k : ℕ;  x✝ : k ∈ Finset.range (2 * K (m + j))  ⊢ 268435456 ^ m * digit (B (m + j) (k / 2)) k * digit (A j (k / 2)) k * 268435456 ^ (j + 1) = 268435456 * digit (B (m + j) (k / 2)) k * digit (A j (k / 2)) k * 268435456 ^ (m + j) -/ ring
  --> ⊢ |∑ k ∈ Finset.range n, a k * x k - U * S * ∑ l ∈ Finset.range L, ∑ k ∈ Finset.range (2 * R), b k l * c k l| ≤ …
  rw [ext hn, Finset.sum_comm, Finset.mul_sum, ← Finset.sum_sub_distrib]
  --> ⊢ |∑ x_1 ∈ Finset.range (2 * R), ((if x_1 < n then a x_1 * x x_1 else 0) - U * S * ∑ x ∈ Finset.range L, b x_1 x * c x_1 x)| ≤ …
  refine (Finset.abs_sum_le_sum_abs _ _).trans ((Finset.sum_le_sum (g := fun k => |a k| * (e + 16 * |U|) + ∑ l ∈ Finset.range L, |U * S| / 2) fun k hk => ?_).trans_eq ?_)
  swap; /-> ⊢ ∑ i ∈ Finset.range (2 * R), (|a i| * (e + 16 * |U|) + ∑ l ∈ Finset.range L, |U * S| / 2) = … -/ · rw [Finset.sum_add_distrib, Finset.sum_mul]; simp; /-> ⊢ 2 * ↑R * (↑L * (|U| * |S| / 2)) = |U| * |S| * (↑L * ↑R) -/ ring
  --> k : ℕ;  hk : k ∈ Finset.range (2 * R)
  --> ⊢ |(if k < n then a k * x k else 0) - U * S * ∑ x ∈ Finset.range L, b k x * c k x| ≤ |a k| * (e + 16 * |U|) + ∑ l ∈ Finset.range L, |U * S| / 2
  rw [Finset.mem_range] at hk
  --> hk : k < 2 * R
  have h1 : |(if k < n then x k else 0) - U * ∑ l ∈ Finset.range L, b k l| ≤ e + 16 * |U| :=
    (abs_sub_le _ _ _).trans (add_le_add (by split_ifs with h; exacts [hx k h, by simpa]) (hB k hk))
  have h2 : |∑ l ∈ Finset.range L, U * b k l * (a k - S * c k l)| ≤ ∑ l ∈ Finset.range L, |U * S| / 2 :=
    (Finset.abs_sum_le_sum_abs _ _).trans (Finset.sum_le_sum fun l hl => by
      --> l : ℕ;  hl : l ∈ Finset.range L  ⊢ |U * b k l * (a k - S * c k l)| ≤ |U * S| / 2
      have : |b k l| ≤ 268435456 ^ l * 134217728 := by
        simp only [b]; split_ifs; /-> h✝ : k < 2 * K l  ⊢ |268435456 ^ l * digit (B l (k / 2)) k| ≤ 268435456 ^ l * 134217728 -/ exacts [abs_mul_le (by simp) (digit_le _ _), by simp]
      exact (abs_mul_le (abs_mul_le le_rfl this) (hA k hk l (by simpa using hl))).trans_eq (by rw [abs_mul]; field_simp; /-> ⊢ |U| * 268435456 ^ l * 134217728 * |S| * 2 = |U| * |S| * 268435456 ^ (l + 1) -/ ring))
  refine le_of_eq_of_le (congrArg abs ?_) ((abs_add_le _ _).trans (add_le_add (abs_mul_le (le_refl |a k|) h1) h2))
  --> ⊢ … = a k * ((if k < n then x k else 0) - U * ∑ l ∈ Finset.range L, b k l) + ∑ l ∈ Finset.range L, U * b k l * (a k - S * c k l)
  have : ∑ l ∈ Finset.range L, U * b k l * (a k - S * c k l) = a k * (U * ∑ l ∈ Finset.range L, b k l) - U * S * ∑ l ∈ Finset.range L, b k l * c k l := by
    clear_value b c; sums; /-> x✝ : x✝¹ ∈ Finset.range L  ⊢ U * b k x✝¹ * (a k - S * c k x✝¹) = a k * (U * b k x✝¹) - U * S * (b k x✝¹ * c k x✝¹) -/ ring
  rw [this]; /-> ⊢ … = … + (a k * (U * ∑ l ∈ Finset.range L, b k l) - U * S * ∑ l ∈ Finset.range L, b k l * c k l) -/ split_ifs <;> ring

/-! ## The numerical facts give the hypotheses of the argument -/

lemma wc_eq : Numerics.wc = wc := rfl
open Numerics (scale degree core rankx ranky rankz node used)

lemma boxLow_eq (m b) : Numerics.boxLow m b = boxLow (m * Numerics.gaussians + 1)
    (tP Numerics.gc Numerics.ga Numerics.alpha Numerics.E1 m (Numerics.tangent b)) (tQ Numerics.gc Numerics.ga m) (tA Numerics.ga Numerics.alpha m)
    (fun i => (Numerics.lo b i + Numerics.hi b i) / 2) fun i => (Numerics.hi b i - Numerics.lo b i) / 2 := rfl

lemma the_gap (H : Facts) : Gap Numerics.E1 := by
  obtain ⟨h0, h1, h2, h3, -⟩ := H
  --> h0 : 0 < Numerics.alpha
  --> h1 : ∀ m < 2, ∀ j < (3 * m + 1) * Numerics.gaussians + 1, ∀ i < 3, |Numerics.tQ (3 * m + 1) j i| ≤ 10000000000000000 * Numerics.tA (3 * m + 1) j i ∧ (Numerics.tA (3 * m + 1) j i = 0 ∨ 200 ≤ Numerics.tA (3 * m + 1) j i * Numerics.FAR)
  --> h2 : 0 < Numerics.boxes ∧ ∀ i < 3, Numerics.lo 0 i ≤ 0 ∧ Numerics.FAR ≤ Numerics.hi 0 i
  refine gap_of_boxes Numerics.gc Numerics.ga _ _ (n := Numerics.gaussians) h0 ?_ fun x => ?_
  --> ⊢ ∀ (m : ℕ), m = 1 ∨ m = 4 → ∀ j < m * Numerics.gaussians + 1, Tame (tQ Numerics.gc Numerics.ga m j) (tA Numerics.ga Numerics.alpha m j)
  · rintro m (rfl | rfl)
    --> ⊢ ∀ j < 1 * Numerics.gaussians + 1, Tame (tQ Numerics.gc Numerics.ga 1 j) (tA Numerics.ga Numerics.alpha 1 j)
    exacts [h1 0 (by decide), h1 1 (by decide)]
  --> x : X
  --> ⊢ ∃ t C H, (0 ≤ boxLow (1 * Numerics.gaussians + 1) (tP Numerics.gc Numerics.ga Numerics.alpha Numerics.E1 1 t) (tQ Numerics.gc Numerics.ga 1) (tA Numerics.ga Numerics.alpha 1) C H ∧ 0 ≤ boxLow (4 * Numerics.gaussians + 1) (tP Numerics.gc Numerics.ga Numerics.alpha Numerics.E1 4 t) (tQ Numerics.gc Numerics.ga 4) (tA Numerics.ga Numerics.alpha 4) C H) ∧ ∀ i < 3, |cap (sq3 x) i - C i| ≤ H i
  · obtain ⟨b, l, h⟩ := tree_cover h2 h3 x
    --> b : ℕ;  l : 0 ≤ Numerics.boxLow 1 b ∧ 0 ≤ Numerics.boxLow 4 b
    --> h : ∀ i < 3, |cap (sq3 x) i - (Numerics.lo b i + Numerics.hi b i) / 2| ≤ (Numerics.hi b i - Numerics.lo b i) / 2
    simp only [boxLow_eq] at l
    exact ⟨_, _, _, l, h⟩

def theRule (H : Facts) (d : ℕ) (hd : d < 2) : Rule :=
  have h := H.2.2.2.2.1 d hd
  have e (j i) (hi : i ∈ Finset.range (Numerics.nodes d)) : ch (scale d) j (node d i) = Numerics.cheb d i j :=
    ch_cos h.1 (h.2.2.2.2.2.1 i (Finset.mem_range.1 hi)).1.le j
  { a := scale d, ρ := Numerics.rho d, τ := Numerics.tau d, v := Numerics.flat d, G := Numerics.order d, m := Numerics.nodes d, n := used d,
    u := node d, w := Numerics.weight d, ha := h.1, hρ := h.2.1, hτ := h.2.2.1, τ1 := h.2.2.2.1, hn := h.2.2.2.2.1,
    hu := h.2.2.2.2.2.1, hv := h.2.2.2.2.2.2.1, hw := h.2.2.2.2.2.2.2.1
    ex := by simp +contextual only [e]; /-> ⊢ ∀ j < 2 * Numerics.order d, |∑ x ∈ Finset.range (Numerics.nodes d), Numerics.weight d x * Numerics.cheb d x j - mom (scale d) j| ≤ scale d * Numerics.tau d ^ 2 -/ exact h.2.2.2.2.2.2.2.2.1
    psd := by simp +contextual only [e]; exact h.2.2.2.2.2.2.2.2.2 }
lemma theMass (H : Facts) (d hd) : (theRule H d hd).Mass Numerics.mass :=
  have h := H.2.2.2.2.2.1 d hd; ⟨h.1, h.2.1, h.2.2.1, h.2.2.2⟩

lemma well_norm (H : Facts) (v : ℕ) (hd : v / 2 < 2) {y : ℝ} (hy : 0 < y) : ∃ w : ℕ → ℝ, (∀ j, |w j| ≤ Numerics.vmost v j) ∧ ∀ u, 0 ≤ u →
    |exp (-((u + y) / Numerics.width v) ^ 2) - tt (scale (v / 2)) u ^ 5 * ser (Numerics.vdegree v) w (tt (scale (v / 2)) u)| ≤
      Numerics.vrest v * Numerics.tau (v / 2) ^ 2 := by
  have hm : Numerics.vdegree v = Numerics.vterms v + 4 := rfl
  have e0 (k) : Numerics.vA 0 v k = Numerics.vcoef v k := by ext j; rw [Numerics.vA]; /-> j : ℕ  ⊢ (if 0 = 0 then Numerics.vcoef v k j else Numerics.vA (0 - 1) v k j / 2 + (((if j = 0 then 0 else Numerics.vA (0 - 1) v k (j - 1)) + if j + 1 < Numerics.vdegree v then Numerics.vA (0 - 1) v k (j + 1) else 0) + if j = 1 then Numerics.vA (0 - 1) v k 0 else 0) / 4) = Numerics.vcoef v k j -/ rfl
  have e1 (l k) : Numerics.vA (l + 1) v k = mulT (Numerics.vdegree v) (Numerics.vA l v k) := by ext j; rw [Numerics.vA]; /-> j : ℕ  ⊢ (if l + 1 = 0 then Numerics.vcoef v k j else Numerics.vA (l + 1 - 1) v k j / 2 + (((if j = 0 then 0 else Numerics.vA (l + 1 - 1) v k (j - 1)) + if j + 1 < Numerics.vdegree v then Numerics.vA (l + 1 - 1) v k (j + 1) else 0) + if j = 1 then Numerics.vA (l + 1 - 1) v k 0 else 0) / 4) = mulT (Numerics.vdegree v) (Numerics.vA l v k) j -/ rfl
  have r0 (k) := Rep.ex (n := Numerics.vterms v) (c := Numerics.vcoef v k) fun j h => if_neg (by omega)
  --> r0 : ∀ (k : ℕ), Rep (Numerics.vterms v) (Numerics.vcoef v k) (∑ j ∈ Finset.range (Numerics.vterms v), Polynomial.C (Numerics.vcoef v k j) * Ch j)
  have r (k) := ((((r0 k).mulT (Numerics.vdegree v)).mulT (Numerics.vdegree v)).mulT (Numerics.vdegree v)).mulT (Numerics.vdegree v)
  --> r : ∀ (k : ℕ), Rep (Numerics.vterms v + 1 + 1 + 1 + 1) (mulT (Numerics.vdegree v) (mulT (Numerics.vdegree v) (mulT (Numerics.vdegree v) (mulT (Numerics.vdegree v) (Numerics.vcoef v k))))) (Polynomial.X * (Polynomial.X * (Polynomial.X * (Polynomial.X * ∑ j ∈ Finset.range (Numerics.vterms v), Polynomial.C (Numerics.vcoef v k j) * Ch j))))
  conv at r => intro k; arg 2; rw [← e0, ← e1, ← e1, ← e1, ← e1]
  --> r : ∀ (k : ℕ), Rep (Numerics.vterms v + 1 + 1 + 1 + 1) (Numerics.vA (0 + 1 + 1 + 1 + 1) v k) …
  have z (k) (h : Numerics.vdegree v ≤ k) (l) : ∀ j, Numerics.vA l v k j = 0 := by
    induction l with
    --> ⊢ ∀ (j : ℕ), Numerics.vA 0 v k j = 0
    | zero => rw [e0]; /-> ⊢ ∀ (j : ℕ), Numerics.vcoef v k j = 0 -/ exact fun j => if_neg (by omega)
    --> ih : ∀ (j : ℕ), Numerics.vA l v k j = 0  ⊢ ∀ (j : ℕ), Numerics.vA (l + 1) v k j = 0
    | succ l ih => simp [e1, mulT, ih]
  refine Wn.gauss (theRule H (v / 2) hd) (m := Numerics.vdegree v) (by unfold Numerics.width; positivity) hy.le (A' := Numerics.vcoef v)
    (A := fun k j => if k < Numerics.vdegree v + 3 then Numerics.vA 4 v k j else ∑ i ∈ Finset.range (Numerics.vdegree v + 3), Numerics.vA 4 v j i)
    (fun k j h => ?_) (fun k h l j => (if_pos l).trans (z k h _ _)) (fun k h => by simp [h]) fun k t => (lt_or_ge _ _).imp_left fun h => ?_
  --> k j : ℕ;  h : Numerics.vdegree v ≤ j
  --> ⊢ (if k < Numerics.vdegree v + 3 then Numerics.vA 4 v k j else ∑ i ∈ Finset.range (Numerics.vdegree v + 3), Numerics.vA 4 v j i) = 0
  · split_ifs; /-> h✝ : k < Numerics.vdegree v + 3  ⊢ Numerics.vA 4 v k j = 0 -/ exacts [(r k).1 j h, Finset.sum_eq_zero fun i _ => z j h _ _]
  --> k : ℕ;  t : ℝ;  h : k < Numerics.vdegree v + 3
  --> ⊢ ser (Numerics.vdegree v + 3) (fun j => if k < Numerics.vdegree v + 3 then Numerics.vA 4 v k j else ∑ i ∈ Finset.range (Numerics.vdegree v + 3), Numerics.vA 4 v j i) t = t ^ 4 * ser (Numerics.vdegree v) (Numerics.vcoef v k) t
  · simp only [if_pos h]; rw [((r0 k).mono (Numerics.vdegree v)).2]
    --> ⊢ ser (Numerics.vdegree v + 3) (fun j => Numerics.vA 4 v k j) t = t ^ 4 * Polynomial.eval t (∑ j ∈ Finset.range (Numerics.vterms v), Polynomial.C (Numerics.vcoef v k j) * Ch j)
    exact (((r k).mono (Numerics.vdegree v + 3)).2 t).trans (by simp only [Polynomial.eval_mul, Polynomial.eval_X]; /-> ⊢ t * (t * (t * (t * …))) = t ^ 4 * Polynomial.eval t (∑ j ∈ Finset.range (Numerics.vterms v), Polynomial.C (Numerics.vcoef v k j) * Ch j) -/ ring)

def bp (s d i : ℕ) : Polynomial ℝ := ∑ j ∈ Finset.range degree, Polynomial.C (Numerics.coef s d i j) * Ch j
def bf (s d i : ℕ) : ℕ → ℝ → ℝ := ops (tw (scale d) (.X ^ 8 * bp s d i))
def bs (o s d i : ℕ) (u : ℝ) : ℝ := ser Numerics.N (Numerics.series o s d i) (tt (scale d) u)
@[fun_prop] lemma bs_meas (o s d i) : Measurable (bs o s d i) := by
  unfold bs ser; /-> ⊢ Measurable fun u => ∑ j ∈ Finset.range Numerics.N, Numerics.series o s d i j * Polynomial.eval (tt (scale d) u) (Ch j) -/ exact Finset.measurable_sum _ fun j _ => (ch_meas (scale d) j).const_mul _

lemma lift_rep (s d i l) (hl : l < 8) : Rep (degree + l) (Numerics.lift l s d i) (.X ^ l * bp s d i) := by
  induction l with
  | zero =>
    --> hl : 0 < 8  ⊢ Rep (degree + 0) (Numerics.lift 0 s d i) (Polynomial.X ^ 0 * bp s d i)
    have : Numerics.lift 0 s d i = Numerics.coef s d i := by ext j; rw [Numerics.lift]; /-> j : ℕ  ⊢ (if 0 = 0 then Numerics.coef s d i j else Numerics.lift (0 - 1) s d i j / 2 + (((if j = 0 then 0 else Numerics.lift (0 - 1) s d i (j - 1)) + if j + 1 < Numerics.N then Numerics.lift (0 - 1) s d i (j + 1) else 0) + if j = 1 then Numerics.lift (0 - 1) s d i 0 else 0) / 4) = Numerics.coef s d i j -/ rfl
    rw [this, pow_zero, one_mul]; /-> ⊢ Rep (degree + 0) (Numerics.coef s d i) (bp s d i) -/ exact .ex fun j h => if_neg (by omega)
  | succ l ih =>
    --> ih : l < 8 → Rep (degree + l) (Numerics.lift l s d i) (Polynomial.X ^ l * bp s d i);  hl : l + 1 < 8
    --> ⊢ Rep (degree + (l + 1)) (Numerics.lift (l + 1) s d i) (Polynomial.X ^ (l + 1) * bp s d i)
    have : Numerics.lift (l + 1) s d i = mulT (degree + 11) (Numerics.lift l s d i) := by ext j; rw [Numerics.lift]; /-> j : ℕ  ⊢ (if l + 1 = 0 then Numerics.coef s d i j else Numerics.lift (l + 1 - 1) s d i j / 2 + (((if j = 0 then 0 else Numerics.lift (l + 1 - 1) s d i (j - 1)) + if j + 1 < Numerics.N then Numerics.lift (l + 1 - 1) s d i (j + 1) else 0) + if j = 1 then Numerics.lift (l + 1 - 1) s d i 0 else 0) / 4) = mulT (degree + 11) (Numerics.lift l s d i) j -/ rfl
    rw [this, pow_succ', mul_assoc]; /-> ⊢ Rep (degree + (l + 1)) (mulT (degree + 11) (Numerics.lift l s d i)) (Polynomial.X * (Polynomial.X ^ l * bp s d i)) -/ exact (ih (by omega)).mulT _

lemma bs_eq (s d i) (ha : 0 < scale d) {u : ℝ} (hu : 0 ≤ u) :
    (∀ o, o < 5 → bs o s d i u = u ^ o / tt (scale d) u * bf s d i 0 u) ∧
    bs 5 s d i u = u ^ 0 / tt (scale d) u * bf s d i 1 u ∧ bs 6 s d i u = u ^ 1 / tt (scale d) u * bf s d i 1 u ∧
    bs 7 s d i u = u ^ 0 / tt (scale d) u * bf s d i 2 u ∧ bs 8 s d i u = u ^ 1 / tt (scale d) u * bf s d i 2 u := by
  have hN : Numerics.N = degree + 11 := rfl
  have t0 := tt_pos ha hu
  --> t0 : 0 < tt (scale d) u
  have eu := (eq_div_iff t0.ne').2 (tt_mul ha hu)
  --> eu : u = scale d * (1 - tt (scale d) u) / tt (scale d) u
  simp only [bs, bf, ops, tw, twp]
  generalize tt (scale d) u = t at *
  --> t : ℝ;  t0 : 0 < t;  eu : u = scale d * (1 - t) / t  ⊢ (long)
  constructor
  --> ⊢ ∀ o < 5, ser Numerics.N (Numerics.series o s d i) t = u ^ o / t * Polynomial.eval t (Polynomial.X ^ 8 * bp s d i)
  · intro o ho
    --> o : ℕ;  ho : o < 5
    have : ser Numerics.N (Numerics.series o s d i) t = ∑ l ∈ Finset.range (o + 1),
        scale d ^ o * (-1) ^ l * (o.choose l) * (t ^ (7 - o + l) * (bp s d i).eval t) := by
      simp only [ser, Numerics.series, if_pos ho, Finset.sum_mul]; rw [Finset.sum_comm]
      --> ⊢ ∑ y ∈ Finset.range (o + 1), ∑ x ∈ Finset.range Numerics.N, scale d ^ o * (-1) ^ y * ↑(o.choose y) * Numerics.lift (7 - o + y) s d i x * Polynomial.eval t (Ch x) = …
      refine Finset.sum_congr rfl fun l hl => ?_
      --> l : ℕ;  hl : l ∈ Finset.range (o + 1)
      --> ⊢ ∑ x ∈ Finset.range Numerics.N, … * Numerics.lift (7 - o + l) s d i x * Polynomial.eval t (Ch x) = scale d ^ o * (-1) ^ l * ↑(o.choose l) * …
      rw [Finset.mem_range] at hl
      --> hl : l < o + 1
      have := ((lift_rep s d i (7 - o + l) (by omega)).mono Numerics.N).2 t
      --> this : ser Numerics.N (Numerics.lift (7 - o + l) s d i) t = Polynomial.eval t (Polynomial.X ^ (7 - o + l) * bp s d i)
      simp only [Polynomial.eval_mul, Polynomial.eval_pow, Polynomial.eval_X] at this
      --> this : ser Numerics.N (Numerics.lift (7 - o + l) s d i) t = t ^ (7 - o + l) * Polynomial.eval t (bp s d i)
      rw [← this]; /-> ⊢ … = … * ser Numerics.N (Numerics.lift (7 - o + l) s d i) t -/ simp only [ser, Finset.mul_sum, mul_assoc]
    rw [this, eu]; clear this
    --> ⊢ ∑ l ∈ Finset.range (o + 1), scale d ^ o * (-1) ^ l * ↑(o.choose l) * (t ^ (7 - o + l) * Polynomial.eval t (bp s d i)) = (scale d * (1 - t) / t) ^ o / t * …
    interval_cases o <;> simp [Finset.sum_range_succ, Nat.choose] <;> field_simp <;> ring
  have g := lift_rep s d i 6 (by decide)
  --> g : Rep (degree + 6) (Numerics.lift 6 s d i) (Polynomial.X ^ 6 * bp s d i)  ⊢ (long)
  rw [show .X ^ 8 * bp s d i = .X * (.X * (.X ^ 6 * bp s d i)) by ring]
  generalize .X ^ 6 * bp s d i = P at g
  --> P : Polynomial ℝ;  g : Rep (degree + 6) (Numerics.lift 6 s d i) P  ⊢ (long)
  have h0 : Rep _ (Numerics.h0 s d i) _ := (g.smul 2).add ((g.der Numerics.N).mulT Numerics.N)
  --> h0 : Rep (max (degree + 6) (degree + 6 + 1)) (Numerics.h0 s d i) (Polynomial.C 2 * P + Polynomial.X * Polynomial.derivative P)
  --> ⊢ (long)
  have e1 : Rep _ (Numerics.e1 s d i) _ := ((h0.mulT Numerics.N).sub h0).mono (degree + 8)
  --> e1 : Rep (degree + 8) (Numerics.e1 s d i) (Polynomial.X * (Polynomial.C 2 * P + Polynomial.X * Polynomial.derivative P) - (Polynomial.C 2 * P + Polynomial.X * Polynomial.derivative P))
  --> ⊢ (long)
  have h1 : Rep _ (Numerics.h1 s d i) _ := (e1.smul 2).add ((e1.der Numerics.N).mulT Numerics.N)
  --> h1 : Rep (max (degree + 8) (degree + 8 + 1)) (Numerics.h1 s d i) (Polynomial.C 2 * (Polynomial.X * (Polynomial.C 2 * P + Polynomial.X * Polynomial.derivative P) - (Polynomial.C 2 * P + Polynomial.X * Polynomial.derivative P)) + Polynomial.X * Polynomial.derivative (Polynomial.X * (Polynomial.C 2 * P + Polynomial.X * Polynomial.derivative P) - (Polynomial.C 2 * P + Polynomial.X * Polynomial.derivative P)))
  --> ⊢ (long)
  have e2 : Rep _ (Numerics.e2 s d i) _ := ((h1.mulT Numerics.N).smul (-1 / scale d)).mono (degree + 10)
  have s5 : Rep _ (Numerics.series 5 s d i) _ := (e1.mulT Numerics.N).mono Numerics.N
  --> s5 : Rep Numerics.N (Numerics.series 5 s d i) (Polynomial.X * (Polynomial.X * (Polynomial.C 2 * P + Polynomial.X * Polynomial.derivative P) - (Polynomial.C 2 * P + Polynomial.X * Polynomial.derivative P)))
  --> ⊢ (long)
  have s6 : Rep _ (Numerics.series 6 s d i) _ := ((e1.sub (e1.mulT Numerics.N)).smul (scale d)).mono Numerics.N
  --> s6 : Rep Numerics.N (Numerics.series 6 s d i) (Polynomial.C (scale d) * (Polynomial.X * (Polynomial.C 2 * P + Polynomial.X * Polynomial.derivative P) - (Polynomial.C 2 * P + Polynomial.X * Polynomial.derivative P) - Polynomial.X * (Polynomial.X * (Polynomial.C 2 * P + Polynomial.X * Polynomial.derivative P) - (Polynomial.C 2 * P + Polynomial.X * Polynomial.derivative P))))
  --> ⊢ (long)
  have s7 : Rep _ (Numerics.series 7 s d i) _ := (e2.mulT Numerics.N).mono Numerics.N
  have s8 : Rep _ (Numerics.series 8 s d i) _ := ((e2.sub (e2.mulT Numerics.N)).smul (scale d)).mono Numerics.N
  rw [s5.2, s6.2, s7.2, s8.2, eu]
  refine ⟨?_, ?_, ?_, ?_⟩ <;>
    simp only [Polynomial.derivative_mul, Polynomial.derivative_add, Polynomial.derivative_sub, Polynomial.derivative_C, Polynomial.derivative_X,
      Polynomial.derivative_one, sq, Polynomial.eval_mul, Polynomial.eval_add, Polynomial.eval_sub, Polynomial.eval_C, Polynomial.eval_X,
      Polynomial.eval_one, Polynomial.eval_zero] <;> field_simp <;> ring

def con (s : ℕ) (f g h : ℕ → ℝ) : ℝ :=
  ∑ k ∈ Finset.range (rankz s), h k * ∑ j ∈ Finset.range (ranky s k), g j * ∑ i ∈ Finset.range (rankx s k j), f i * core s k j i
lemma con_symm (H : Facts) {s} (hs : s < 2) (f g h) : con s f g h = con s g f h := by
  refine Finset.sum_congr rfl fun k hk => congrArg _ ?_
  --> k : ℕ;  hk : k ∈ Finset.range (rankz s)
  --> ⊢ ∑ j ∈ Finset.range (ranky s k), g j * ∑ i ∈ Finset.range (rankx s k j), f i * core s k j i = ∑ j ∈ Finset.range (ranky s k), f j * ∑ i ∈ Finset.range (rankx s k j), g i * core s k j i
  obtain ⟨a, b⟩ := H.2.2.2.2.2.2.1 s hs k (Finset.mem_range.1 hk)
  --> a : ranky s k ≤ Numerics.r
  --> b : ∀ j < Numerics.r, rankx s k j ≤ Numerics.r ∧ ∀ i < Numerics.r, j < ranky s k ∧ i < rankx s k j ∨ core s k j i = 0
  have ext {n m : ℕ} (l : n ≤ m) (F : ℕ → ℝ) : ∑ i ∈ Finset.range n, F i = ∑ i ∈ Finset.range m, if i ∈ Finset.range n then F i else 0 := by
    rw [Finset.sum_ite_mem, Finset.range_inter_range, min_eq_right l]
  have full (f g : ℕ → ℝ) : ∑ j ∈ Finset.range (ranky s k), g j * ∑ i ∈ Finset.range (rankx s k j), f i * core s k j i =
      ∑ j ∈ Finset.range Numerics.r, ∑ i ∈ Finset.range Numerics.r, g j * (f i * core s k j i) := by
    rw [ext a]; refine Finset.sum_congr rfl fun j hj => ?_
    --> j : ℕ;  hj : j ∈ Finset.range Numerics.r  ⊢ (if j ∈ Finset.range (ranky s k) then … else 0) = …
    obtain ⟨c, d⟩ := b j (Finset.mem_range.1 hj)
    --> c : rankx s k j ≤ Numerics.r
    --> d : ∀ i < Numerics.r, j < ranky s k ∧ i < rankx s k j ∨ core s k j i = 0
    split_ifs with l <;> rw [Finset.mem_range] at l
    --> l : j < ranky s k
    --> ⊢ g j * ∑ i ∈ Finset.range (rankx s k j), f i * core s k j i = ∑ i ∈ Finset.range Numerics.r, g j * (f i * core s k j i)
    · rw [ext c, Finset.mul_sum]; refine Finset.sum_congr rfl fun i hi => ?_
      --> i : ℕ;  hi : i ∈ Finset.range Numerics.r
      --> ⊢ (g j * if i ∈ Finset.range (rankx s k j) then f i * core s k j i else 0) = g j * (f i * core s k j i)
      rcases d i (Finset.mem_range.1 hi) with d | d <;> simp [d]
    --> l : ¬j < ranky s k  ⊢ 0 = ∑ i ∈ Finset.range Numerics.r, g j * (f i * core s k j i)
    · exact (Finset.sum_eq_zero fun i hi => by simp [(d i (Finset.mem_range.1 hi)).resolve_left fun h => l h.1]).symm
  rw [full, full, Finset.sum_comm]
  --> ⊢ ∑ y ∈ Finset.range Numerics.r, ∑ x ∈ Finset.range Numerics.r, g x * (f y * core s k x y) = ∑ j ∈ Finset.range Numerics.r, ∑ i ∈ Finset.range Numerics.r, f j * (g i * core s k j i)
  refine Finset.sum_congr rfl fun i _ => Finset.sum_congr rfl fun j _ => ?_
  --> i : ℕ;  x✝¹ : i ∈ Finset.range Numerics.r;  j : ℕ;  x✝ : j ∈ Finset.range Numerics.r
  --> ⊢ g j * (f i * core s k j i) = f i * (g j * core s k i j)
  simp only [Numerics.core, max_comm i j, min_comm i j]; /-> ⊢ g j * (f i * Numerics.packed s k (max j i) (min j i)) = f i * (g j * Numerics.packed s k (max j i) (min j i)) -/ ring

/-- The derivatives of the trial functions, and the same divided by `t3` and multiplied by powers of the coordinates. -/
def jet (s : ℕ) (u : R3) (o p q : ℕ) : ℝ := con s (bf s 0 · o u.1) (bf s 0 · p u.2.1) (bf s 1 · q u.2.2)
def red (s : ℕ) (u : R3) (o p q : ℕ) : ℝ := con s (bs o s 0 · u.1) (bs p s 0 · u.2.1) (bs q s 1 · u.2.2)
def sel (o : ℕ) : ℕ := if o = 0 then 0 else 3 + 2 * o
def redK (s : ℕ) (u : R3) : ℝ := Kop (fun o p q => red s u (sel o) (sel p) (sel q)) u.1 u.2.1 u.2.2
def redH (s : ℕ) (u : R3) : ℝ := (Vu u - Numerics.E) * (Ju u * red s u 0 0 0) - 20.72 * redK s u
def redO (u : R3) : ℝ := Ju u * (Au u - Numerics.W0) * red 0 u 0 0 0
def fac (f : ℕ) (u : R3) : ℝ :=
  if f < 2 then red f u 0 0 0 else if f < 4 then Ju u * red (f - 2) u 0 0 0 else if f = 4 then redO u else if f = 5 then redH 0 u else redH 1 u - redO u
@[fun_prop] lemma red_meas (s o p q) : Measurable fun u => red s u o p q := by unfold red con; /-> ⊢ Measurable fun u => ∑ k ∈ Finset.range (rankz s), (fun x => bs q s 1 x u.2.2) k * ∑ j ∈ Finset.range (ranky s k), (fun x => bs p s 0 x u.2.1) j * ∑ i ∈ Finset.range (rankx s k j), (fun x => bs o s 0 x u.1) i * core s k j i -/ fun_prop
@[fun_prop] lemma redK_meas (s) : Measurable (redK s) := by unfold redK Kop; fun_prop
@[fun_prop] lemma fac_meas (f) : Measurable (fac f) := by unfold fac redH redO; /-> ⊢ Measurable fun u => if f < 2 then red f u 0 0 0 else if f < 4 then Ju u * red (f - 2) u 0 0 0 else if f = 4 then Ju u * (Au u - Numerics.W0) * red 0 u 0 0 0 else if f = 5 then (Vu u - Numerics.E) * (Ju u * red 0 u 0 0 0) - 20.72 * redK 0 u else (Vu u - Numerics.E) * (Ju u * red 1 u 0 0 0) - 20.72 * redK 1 u - Ju u * (Au u - Numerics.W0) * red 0 u 0 0 0 -/ split_ifs <;> fun_prop

def pw (o : ℕ) : ℕ := if o < 5 then o else (o + 1) % 2
def op (o : ℕ) : ℕ := (o - 3) / 2
lemma red_jet (H : Facts) (s) {u : R3} (hu : 0 ≤ u.1 ∧ 0 ≤ u.2.1 ∧ 0 ≤ u.2.2) {o p q} (ho : o < 9) (hp : p < 9) (hq : q < 9) :
    red s u o p q = u.1 ^ pw o * u.2.1 ^ pw p * u.2.2 ^ pw q * (jet s u (op o) (op p) (op q) / t3 (scale 0) (scale 1) u) := by
  have e (d) (hd : d < 2) {o} (ho : o < 9) {u : ℝ} (hu : 0 ≤ u) (i) : bs o s d i u = u ^ pw o / tt (scale d) u * bf s d i (op o) u := by
    obtain ⟨a, b, c, e, f⟩ := bs_eq s d i (theRule H d hd).ha hu
    --> a : ∀ o < 5, bs o s d i u = u ^ o / tt (scale d) u * bf s d i 0 u
    --> b : bs 5 s d i u = u ^ 0 / tt (scale d) u * bf s d i 1 u
    --> c : bs 6 s d i u = u ^ 1 / tt (scale d) u * bf s d i 1 u
    --> e : bs 7 s d i u = u ^ 0 / tt (scale d) u * bf s d i 2 u
    --> f : bs 8 s d i u = u ^ 1 / tt (scale d) u * bf s d i 2 u
    interval_cases o
    --> ho : 0 < 9  ⊢ bs 0 s d i u = u ^ pw 0 / tt (scale d) u * bf s d i (op 0) u
    exacts [a 0 (by decide), a 1 (by decide), a 2 (by decide), a 3 (by decide), a 4 (by decide), b, c, e, f]
  simp only [red, jet, con, e 0 (by decide) ho hu.1, e 0 (by decide) hp hu.2.1, e 1 (by decide) hq hu.2.2, t3, Finset.mul_sum, Finset.sum_div]
  exact Finset.sum_congr rfl fun _ _ => Finset.sum_congr rfl fun _ _ => Finset.sum_congr rfl fun _ _ => by ring

lemma admissible (H : Facts) (s) : Adm (fun u => t3 (scale 0) (scale 1) u * red s u 0 0 0) fun u => t3 (scale 0) (scale 1) u * redK s u := by
  have a0 : 0 < scale 0 := (theRule H 0 (by decide)).ha; have a1 : 0 < scale 1 := (theRule H 1 (by decide)).ha
  have h1 (k j) := Adm.sum (T := fun i u o p q => bf s 0 i o u.1 * bf s 0 j p u.2.1 * bf s 1 k q u.2.2)
    (fun i => adm_prod (tw_tower a0 (dvd_mul_right _ (bp s 0 i))) (tw_tower a0 (dvd_mul_right _ (bp s 0 j))) (tw_tower a1 (dvd_mul_right _ (bp s 1 k))))
    (core s k j) (rankx s k j)
  --> h1 : ∀ (k j : ℕ), Adm (fun u => ∑ l ∈ Finset.range (rankx s k j), core s k j l * (bf s 0 l 0 u.1 * bf s 0 j 0 u.2.1 * bf s 1 k 0 u.2.2)) fun u => Kop (fun i j_1 k_1 => ∑ l ∈ Finset.range (rankx s k j), core s k j l * (bf s 0 l i u.1 * bf s 0 j j_1 u.2.1 * bf s 1 k k_1 u.2.2)) u.1 u.2.1 u.2.2
  have h2 (k) := Adm.sum (T := fun j u o p q => ∑ i ∈ Finset.range (rankx s k j), core s k j i * (bf s 0 i o u.1 * bf s 0 j p u.2.1 * bf s 1 k q u.2.2))
    (h1 k) (fun _ => 1) (ranky s k)
  --> h2 : ∀ (k : ℕ), Adm (fun u => ∑ l ∈ Finset.range (ranky s k), 1 * ∑ i ∈ Finset.range (rankx s k l), core s k l i * (bf s 0 i 0 u.1 * bf s 0 l 0 u.2.1 * bf s 1 k 0 u.2.2)) fun u => Kop (fun i j k_1 => ∑ l ∈ Finset.range (ranky s k), 1 * ∑ i_1 ∈ Finset.range (rankx s k l), core s k l i_1 * (bf s 0 i_1 i u.1 * bf s 0 l j u.2.1 * bf s 1 k k_1 u.2.2)) u.1 u.2.1 u.2.2
  have e (u o p q) : ∑ k ∈ Finset.range (rankz s), 1 * ∑ j ∈ Finset.range (ranky s k), 1 * ∑ i ∈ Finset.range (rankx s k j),
      core s k j i * (bf s 0 i o u.1 * bf s 0 j p u.2.1 * bf s 1 k q u.2.2) = jet s u o p q := by
    simp only [jet, con]; sums; /-> x✝⁴ : x✝⁵ ∈ Finset.range (rankz s);  x✝² : x✝³ ∈ Finset.range (ranky s x✝⁵);  x✝ : x✝¹ ∈ Finset.range (rankx s x✝⁵ x✝³)  ⊢ 1 * (1 * (core s x✝⁵ x✝³ x✝¹ * (bf s 0 x✝¹ o u.1 * bf s 0 x✝³ p u.2.1 * bf s 1 x✝⁵ q u.2.2))) = bf s 1 x✝⁵ q u.2.2 * (bf s 0 x✝³ p u.2.1 * (bf s 0 x✝¹ o u.1 * core s x✝⁵ x✝³ x✝¹)) -/ ring
  have h3 := Adm.sum (T := fun k u o p q => ∑ j ∈ Finset.range (ranky s k), 1 * ∑ i ∈ Finset.range (rankx s k j),
    core s k j i * (bf s 0 i o u.1 * bf s 0 j p u.2.1 * bf s 1 k q u.2.2)) h2 (fun _ => 1) (rankz s)
  --> h3 : Adm (fun u => ∑ l ∈ Finset.range (rankz s), 1 * ∑ j ∈ Finset.range (ranky s l), 1 * ∑ i ∈ Finset.range (rankx s l j), core s l j i * (bf s 0 i 0 u.1 * bf s 0 j 0 u.2.1 * bf s 1 l 0 u.2.2)) fun u => Kop (fun i j k => ∑ l ∈ Finset.range (rankz s), 1 * ∑ j_1 ∈ Finset.range (ranky s l), 1 * ∑ i_1 ∈ Finset.range (rankx s l j_1), core s l j_1 i_1 * (bf s 0 i_1 i u.1 * bf s 0 j_1 j u.2.1 * bf s 1 l k u.2.2)) u.1 u.2.1 u.2.2
  simp only [e] at h3
  --> h3 : Adm (fun u => jet s u 0 0 0) fun u => Kop (fun i j k => jet s u i j k) u.1 u.2.1 u.2.2
  refine h3.congr fun u hu => ?_
  --> u : R3;  hu : Pos u
  --> ⊢ … = jet s u 0 0 0 ∧ t3 (scale 0) (scale 1) u * redK s u = Kop (fun i j k => jet s u i j k) u.1 u.2.1 u.2.2
  have : 0 < t3 (scale 0) (scale 1) u := mul_pos (mul_pos (tt_pos a0 hu.1.le) (tt_pos a0 hu.2.1.le)) (tt_pos a1 hu.2.2.le)
  simp (disch := decide) only [redK, Kop, red_jet H s ⟨hu.1.le, hu.2.1.le, hu.2.2.le⟩]
  simp [sel, pw, op]; constructor <;> field_simp

def qq (w d : ℕ) (u : ℝ) : ℝ := Numerics.qvalue w d (tt (scale d) u)
def q3 (w : ℕ) (u : R3) : ℝ := qq w 0 u.1 * qq w 0 u.2.1 * qq w 1 u.2.2
@[fun_prop] lemma q3_meas (w) : Measurable (q3 w) := by unfold q3 qq Numerics.qvalue; /-> ⊢ Measurable fun u => ((∑ l ∈ Finset.range (w * Numerics.qterms + 1), Numerics.qcoef w 0 l * tt (scale 0) u.1 ^ l) * ∑ l ∈ Finset.range (w * Numerics.qterms + 1), Numerics.qcoef w 0 l * tt (scale 0) u.2.1 ^ l) * ∑ l ∈ Finset.range (w * Numerics.qterms + 1), Numerics.qcoef w 1 l * tt (scale 1) u.2.2 ^ l -/ fun_prop
def te (e : ℕ) (u : R3) : ℝ := tt (scale (e / 2)) (if e = 0 then u.1 else if e = 1 then u.2.1 else u.2.2)

lemma weighted_eq (H : Facts) {w p d} (hw : w < 2) (hp : p < 2) (hd : d < 2) (o s i u) :
    qq w d u * tt (scale d) u ^ (5 * p) * bs o s d i u = ser Numerics.N2 (Numerics.weighted w p o s d i) (tt (scale d) u) := by
  obtain ⟨-, -, -, -, ⟨-, z, -⟩, -⟩ := H.2.2.2.2.2.2.2
  --> z : ∀ w < 2, ∀ p < 2, ∀ d < 2, ∀ k < Numerics.N2, ∀ j < Numerics.N, k ≤ j + Numerics.band w p ∧ j ≤ k + Numerics.band w p ∨ Numerics.times w p d k j = 0
  have hN : Numerics.N2 = Numerics.N + Numerics.qterms + 5 := rfl
  have r (j l) (h : j + l ≤ Numerics.N2) : Rep (j + 1 + l) (Numerics.power l j) (.X ^ l * Ch j) := by
    induction l with
    | zero =>
      --> h : j + 0 ≤ Numerics.N2  ⊢ Rep (j + 1 + 0) (Numerics.power 0 j) (Polynomial.X ^ 0 * Ch j)
      have : Numerics.power 0 j = fun k => if k = j then 1 else 0 := by ext k; rw [Numerics.power]; /-> k : ℕ  ⊢ (if 0 = 0 then if k = j then 1 else 0 else Numerics.power (0 - 1) j k / 2 + (((if k = 0 then 0 else Numerics.power (0 - 1) j (k - 1)) + if k + 1 < Numerics.N2 then Numerics.power (0 - 1) j (k + 1) else 0) + if k = 1 then Numerics.power (0 - 1) j 0 else 0) / 4) = if k = j then 1 else 0 -/ rfl
      rw [this]; /-> ⊢ Rep (j + 1 + 0) (fun k => if k = j then 1 else 0) (Polynomial.X ^ 0 * Ch j) -/ exact ⟨fun k h => if_neg (by omega), by simp [ser]⟩
    | succ l ih =>
      --> ih : j + l ≤ Numerics.N2 → Rep (j + 1 + l) (Numerics.power l j) (Polynomial.X ^ l * Ch j)
      --> h : j + (l + 1) ≤ Numerics.N2
      --> ⊢ Rep (j + 1 + (l + 1)) (Numerics.power (l + 1) j) (Polynomial.X ^ (l + 1) * Ch j)
      have : Numerics.power (l + 1) j = mulT Numerics.N2 (Numerics.power l j) := by ext k; rw [Numerics.power]; /-> k : ℕ  ⊢ (if l + 1 = 0 then if k = j then 1 else 0 else Numerics.power (l + 1 - 1) j k / 2 + (((if k = 0 then 0 else Numerics.power (l + 1 - 1) j (k - 1)) + if k + 1 < Numerics.N2 then Numerics.power (l + 1 - 1) j (k + 1) else 0) + if k = 1 then Numerics.power (l + 1 - 1) j 0 else 0) / 4) = mulT Numerics.N2 (Numerics.power l j) k -/ rfl
      rw [this, pow_succ', mul_assoc]; /-> ⊢ Rep (j + 1 + (l + 1)) (mulT Numerics.N2 (Numerics.power l j)) (Polynomial.X * (Polynomial.X ^ l * Ch j)) -/ exact (ih (by omega)).mulT _
  rw [qq, bs]; generalize tt (scale d) u = t
  --> t : ℝ
  --> ⊢ Numerics.qvalue w d t * t ^ (5 * p) * ser Numerics.N (Numerics.series o s d i) t = ser Numerics.N2 (Numerics.weighted w p o s d i) t
  trans ser Numerics.N2 (fun k => ∑ j ∈ Finset.range Numerics.N, Numerics.series o s d i j * Numerics.times w p d k j) t
  --> ⊢ … = ser Numerics.N2 (fun k => ∑ j ∈ Finset.range Numerics.N, Numerics.series o s d i j * Numerics.times w p d k j) t
  · rw [ser_sum, ser, Finset.mul_sum]; refine Finset.sum_congr rfl fun j hj => ?_
    --> j : ℕ;  hj : j ∈ Finset.range Numerics.N
    --> ⊢ Numerics.qvalue w d t * t ^ (5 * p) * (Numerics.series o s d i j * Polynomial.eval t (Ch j)) = Numerics.series o s d i j * ser Numerics.N2 (fun k => Numerics.times w p d k j) t
    simp only [Numerics.times]; rw [ser_sum, Numerics.qvalue, Finset.sum_mul, Finset.sum_mul, Finset.mul_sum]
    --> ⊢ ∑ i_1 ∈ Finset.range (w * Numerics.qterms + 1), Numerics.qcoef w d i_1 * t ^ i_1 * t ^ (5 * p) * … = ∑ i_1 ∈ Finset.range (w * Numerics.qterms + 1), Numerics.series o s d i j * (Numerics.qcoef w d i_1 * ser Numerics.N2 (Numerics.power (i_1 + 5 * p) j) t)
    refine Finset.sum_congr rfl fun l hl => ?_
    --> l : ℕ;  hl : l ∈ Finset.range (w * Numerics.qterms + 1)
    --> ⊢ Numerics.qcoef w d l * t ^ l * t ^ (5 * p) * … = Numerics.series o s d i j * (Numerics.qcoef w d l * ser Numerics.N2 (Numerics.power (l + 5 * p) j) t)
    rw [Finset.mem_range] at hj hl
    --> hj : j < Numerics.N;  hl : l < w * Numerics.qterms + 1
    have : l ≤ Numerics.qterms := by interval_cases w <;> omega
    rw [((r j (l + 5 * p) (by omega)).mono Numerics.N2).2]; simp; /-> ⊢ … = Numerics.series o s d i j * (Numerics.qcoef w d l * (t ^ (l + 5 * p) * Polynomial.eval t (Ch j))) -/ ring
  --> ⊢ ser Numerics.N2 (fun k => ∑ j ∈ Finset.range Numerics.N, Numerics.series o s d i j * Numerics.times w p d k j) t = …
  · refine Finset.sum_congr rfl fun k hk => congrArg (· * _) ?_
    --> k : ℕ;  hk : k ∈ Finset.range Numerics.N2  ⊢ … k = Numerics.weighted w p o s d i k
    refine Eq.trans (Finset.sum_subset (fun j => ?_) fun j hj h => ?_).symm (Finset.sum_Ico_eq_sum_range
      (fun j => Numerics.series o s d i j * Numerics.times w p d k j) (k - Numerics.band w p) (min Numerics.N (k + Numerics.band w p + 1)))
    --> j : ℕ
    --> ⊢ j ∈ Finset.Ico (k - Numerics.band w p) (min Numerics.N (k + Numerics.band w p + 1)) → j ∈ Finset.range Numerics.N
    · rw [Finset.mem_Ico, Finset.mem_range]; /-> ⊢ k - Numerics.band w p ≤ j ∧ j < min Numerics.N (k + Numerics.band w p + 1) → j < Numerics.N -/ omega
    --> j : ℕ;  hj : j ∈ Finset.range Numerics.N
    --> h : j ∉ Finset.Ico (k - Numerics.band w p) (min Numerics.N (k + Numerics.band w p + 1))
    --> ⊢ Numerics.series o s d i j * Numerics.times w p d k j = 0
    · rw [Finset.mem_range] at hj hk; rw [Finset.mem_Ico] at h
      --> hk : k < Numerics.N2;  hj : j < Numerics.N
      --> h : ¬(k - Numerics.band w p ≤ j ∧ j < min Numerics.N (k + Numerics.band w p + 1))
      rw [(z w hw p hp d hd k hk j hj).resolve_left (by omega), mul_zero]

def fn (w m o s d i : ℕ) (u : ℝ) : ℝ := qq w d u * tt (scale d) u ^ (5 * m) * bs o s d i u
lemma far_eq (H : Facts) (w m o s d hd i) : ∑ a ∈ Finset.range ((theRule H d hd).m - (theRule H d hd).n), |fn w m o s d i ((theRule H d hd).u ((theRule H d hd).n + a))| =
    ∑ a ∈ Finset.range (Numerics.nodes d - used d), |qq w d (node d (used d + a)) * tt (scale d) (node d (used d + a)) ^ (5 * m) * Numerics.far o s d i a| := by
  refine Finset.sum_congr rfl fun a ha => congrArg abs (congrArg₂ (fun x y : ℝ => x * y) rfl ?_)
  --> a : ℕ;  ha : a ∈ Finset.range (Numerics.nodes d - used d)
  --> ⊢ bs o s d i ((theRule H d hd).u ((theRule H d hd).n + a)) = Numerics.far o s d i a
  rw [Finset.mem_range] at ha
  --> ha : a < Numerics.nodes d - used d
  unfold bs ser Numerics.far Numerics.value; rw [min_eq_left (by omega)]
  --> ⊢ ∑ j ∈ Finset.range Numerics.N, Numerics.series o s d i j * Polynomial.eval (tt (scale d) …) (Ch j) = ∑ j ∈ Finset.range Numerics.N, Numerics.series o s d i j * Numerics.cheb d (used d + a) j
  exact Finset.sum_congr rfl fun j _ => congrArg _ (ch_cos (theRule H d hd).ha (abs_nonneg _) j)
lemma alongW (H : Facts) {w} (hw : w < 2) (m) (hm : m < 2) (d hd s o i) : Wf (theRule H d hd) 1 (fn w m o s d i) (Numerics.norm w m o s d i) := by
  have e : (if m = 0 ∨ m = 2 then 0 else 1) = m := by split_ifs <;> omega
  simp only [Numerics.norm, Numerics.growth, e, if_pos hm]
  --> ⊢ Wf (theRule H d hd) 1 (fn w m o s d i) (max (∑ x ∈ Finset.range Numerics.N2, |Numerics.weighted w m o s d i x| * Numerics.rho d ^ x) ((∑ x ∈ Finset.range (Numerics.nodes d - used d), |Numerics.qnode w d (used d + x) * (scale d / (scale d + node d (used d + x))) ^ (5 * m) * Numerics.far o s d i x|) / Numerics.tau d))
  refine ⟨(Wn.ser (theRule H d hd) Numerics.N2 (Numerics.weighted w m o s d i)).mono (le_max_left _ _) fun u _ => weighted_eq H hw hm hd o s i u, fun a l m' => ?_⟩
  --> a : ℕ;  l : (theRule H d hd).n ≤ a;  m' : a < (theRule H d hd).m
  --> ⊢ |fn w m o s d i ((theRule H d hd).u a)| ≤ max … … * (theRule H d hd).τ ^ 1
  obtain ⟨b, rfl⟩ := Nat.exists_eq_add_of_le l
  --> b : ℕ;  l : (theRule H d hd).n ≤ (theRule H d hd).n + b
  --> m' : (theRule H d hd).n + b < (theRule H d hd).m
  --> ⊢ |fn w m o s d i ((theRule H d hd).u ((theRule H d hd).n + b))| ≤ …
  rw [pow_one, ← div_le_iff₀ (Rule.τ_pos _)]
  --> ⊢ … / (theRule H d hd).τ ≤ …
  refine le_max_of_le_right (div_le_div_of_nonneg_right (le_of_le_of_eq ?_ (far_eq H w m o s d hd i)) (theRule H d hd).τ_pos.le)
  --> ⊢ … ≤ ∑ a ∈ Finset.range ((theRule H d hd).m - (theRule H d hd).n), |fn w m o s d i ((theRule H d hd).u ((theRule H d hd).n + a))|
  exact Finset.single_le_sum (f := fun a => |fn w m o s d i ((theRule H d hd).u ((theRule H d hd).n + a))|) (fun _ _ => abs_nonneg _) (Finset.mem_range.2 (by omega))
lemma alongL (H : Facts) {w} (hw : w < 2) (d hd s o i) : Lo (theRule H d hd) (fn w 0 o s d i) (Numerics.norm w 2 o s d i) :=
  Hi.lo ((clsH _).smul (Hi.ser (theRule H d hd) Numerics.N2 (Numerics.weighted w 0 o s d i)) abs_one.le (one_mul _).symm
    fun u _ => (weighted_eq H hw two_pos hd o s i u).trans (one_mul _).symm) (far_eq H w 0 o s d hd i).le
lemma alongV (H : Facts) {w} (hw : w < 2) (v) (hv : v < 3) (hd s o i) :
    Lv (theRule H (v / 2) hd) (Numerics.vdegree v) (Numerics.vmost v) (fn w 1 o s (v / 2) i) (Numerics.norm w (3 + min v 1) o s (v / 2) i) := by
  have h := Lv.ser (theRule H (v / 2) hd) (Numerics.vdegree v) (Numerics.vmost v) Numerics.N2 (Numerics.weighted w 1 o s (v / 2) i)
  have e (u) : ser Numerics.N2 (Numerics.weighted w 1 o s (v / 2) i) (tt (theRule H (v / 2) hd).a u) = fn w 1 o s (v / 2) i u :=
    (weighted_eq H hw one_lt_two hd o s i u).symm
  simp only [e, far_eq] at h
  interval_cases v <;> exact h

lemma red_norm (H : Facts) {P} (C : Cls P) (e) (e3 : e < 3) {w m k s} (hw : w < 2)
    (along : ∀ o i, P (fn w m o s (e / 2) i) (Numerics.norm w k o s (e / 2) i)) (o p q) :
    C3 P e (fun u => q3 w u * te e u ^ (5 * m) * red s u o p q) (Numerics.mag e w k s o p q) := by
  have across (d) (hd : d < 2) (o i) {u : ℝ} (hu : 0 < u) : |fn w 0 o s d i u| ≤ Numerics.across w o s d i := by
    rw [fn, weighted_eq H hw two_pos hd]; /-> ⊢ |ser Numerics.N2 (Numerics.weighted w 0 o s d i) (tt (scale d) u)| ≤ Numerics.across w o s d i -/ exact ser_le (theRule H d hd).ha hu.le _ _
  refine ⟨C, fun x h => ?_⟩
  --> x : R3;  h : Pos x
  --> ⊢ P (fun u => (fun u => q3 w u * te e u ^ (5 * m) * red s u o p q) (line e x u)) (Numerics.mag e w k s o p q)
  interval_cases e <;> simp only [red, con, Numerics.mag, Numerics.mag0, Numerics.mag1, Nat.reduceEqDiff, reduceIte, Finset.mul_sum] <;>
    refine C.sum fun l => C.sum fun j => C.sum fun i => ?_
  --> e3 : 0 < 3;  along : ∀ (o i : ℕ), P (fn w m o s (0 / 2) i) (Numerics.norm w k o s (0 / 2) i)
  --> l j i : ℕ
  --> ⊢ P (fun u => q3 w (line 0 x u) * te 0 (line 0 x u) ^ (5 * m) * (bs q s 1 l (line 0 x u).2.2 * (bs p s 0 j (line 0 x u).2.1 * (bs o s 0 i (line 0 x u).1 * core s l j i)))) (Numerics.across w q s 1 l * (Numerics.across w p s 0 j * (Numerics.norm w k o s 0 i * |core s l j i|)))
  · refine C.smul (along o i) (abs_mul_le (abs_mul_le (across 0 two_pos p j h.2.1) (across 1 one_lt_two q l h.2.2)) (le_refl |core s l j i|)) ?_ fun u _ => ?_ <;>
      norm_num [te, q3, line, fn] <;> ring
  --> e3 : 1 < 3;  along : ∀ (o i : ℕ), P (fn w m o s (1 / 2) i) (Numerics.norm w k o s (1 / 2) i)
  --> l j i : ℕ
  --> ⊢ P (fun u => q3 w (line 1 x u) * te 1 (line 1 x u) ^ (5 * m) * (bs q s 1 l (line 1 x u).2.2 * (bs p s 0 j (line 1 x u).2.1 * (bs o s 0 i (line 1 x u).1 * core s l j i)))) (Numerics.across w q s 1 l * (Numerics.norm w k p s 0 j * (Numerics.across w o s 0 i * |core s l j i|)))
  · refine C.smul (along p j) (abs_mul_le (abs_mul_le (across 0 two_pos o i h.1) (across 1 one_lt_two q l h.2.2)) (le_refl |core s l j i|)) ?_ fun u _ => ?_ <;>
      norm_num [te, q3, line, fn] <;> ring
  --> e3 : 2 < 3;  along : ∀ (o i : ℕ), P (fn w m o s (2 / 2) i) (Numerics.norm w k o s (2 / 2) i)
  --> l j i : ℕ
  --> ⊢ P (fun u => q3 w (line 2 x u) * te 2 (line 2 x u) ^ (5 * m) * (bs q s 1 l (line 2 x u).2.2 * (bs p s 0 j (line 2 x u).2.1 * (bs o s 0 i (line 2 x u).1 * core s l j i)))) (Numerics.norm w k q s 1 l * (Numerics.across w p s 0 j * (Numerics.across w o s 0 i * |core s l j i|)))
  · refine C.smul (along q l) (abs_mul_le (abs_mul_le (across 0 two_pos o i h.1) (across 0 two_pos p j h.2.1)) (le_refl |core s l j i|)) ?_ fun u _ => ?_ <;>
      norm_num [te, q3, line, fn] <;> ring

lemma parts (H : Facts) {P} (C : Cls P) (e) (e3 : e < 3) {w m k s} (hw : w < 2)
    (along : ∀ o i, P (fn w m o s (e / 2) i) (Numerics.norm w k o s (e / 2) i)) :
    C3 P e (fun u => te e u ^ (5 * m) * (q3 w u * (Ju u * red s u 0 0 0))) (Numerics.magJ e w k s) ∧
    C3 P e (fun u => te e u ^ (5 * m) * (q3 w u * redK s u)) (Numerics.magK e w k s) ∧
    C3 P e (fun u => te e u ^ (5 * m) * (q3 w u * 2 * Ju u * Au u * red s u 0 0 0)) (Numerics.magA e w k s) := by
  obtain ⟨J, K, A⟩ := C3.polys (red_norm H C e e3 hw along)
  --> J : C3 P e (fun u => polyJ (fun c => c) fun i j k => q3 w u * te e u ^ (5 * m) * red s u i j k) (polyJ abs (Numerics.mag e w k s))
  --> K : C3 P e (fun u => polyK (fun c => c) fun i j k => q3 w u * te e u ^ (5 * m) * red s u i j k) (polyK abs (Numerics.mag e w k s))
  --> A : C3 P e (fun u => polyA (fun c => c) fun i j k => q3 w u * te e u ^ (5 * m) * red s u i j k) (polyA abs (Numerics.mag e w k s))
  refine ⟨J.on fun u a b c => ?_, K.on fun u a b c => ?_, A.on fun u a b c => ?_⟩ <;>
    simp (disch := decide) only [polyJ, polyK, polyA, redK, Kop, red_jet H s ⟨a, b, c⟩] <;> generalize te e u ^ (5 * m) = t <;>
    simp [pw, op, sel, Ju, Jac, Au] <;> ring

/-- The three wells. Well `c` is constant in direction `c`. -/
def well (c : ℕ) (u : R3) : ℝ := exp (-(if c = 2 then (u.1 + u.2.1) / 1.8 else if c = 1 then (u.1 + u.2.2) / 3 else (u.2.1 + u.2.2) / 3) ^ 2)
def which (e c : ℕ) : ℕ := if c = 2 then 0 else 1 + e / 2
lemma well_le (c u) : |well c u| ≤ 1 := by rw [well, abs_exp, exp_le_one_iff, neg_nonpos]; /-> ⊢ 0 ≤ (if c = 2 then (u.1 + u.2.1) / 1.8 else if c = 1 then (u.1 + u.2.2) / 3 else (u.2.1 + u.2.2) / 3) ^ 2 -/ exact sq_nonneg _
lemma well_const {e} (e3 : e < 3) (q u) : well e (line e q u) = well e q := by interval_cases e <;> rfl
lemma well_line (H : Facts) {e c} (e3 : e < 3) (c3 : c < 3) (ne : e ≠ c) {q} (hq : Pos q) : ∃ w : ℕ → ℝ, (∀ j, |w j| ≤ Numerics.vmost (which e c) j) ∧ ∀ u, 0 ≤ u →
    |well c (line e q u) - te e (line e q u) ^ 5 * ser (Numerics.vdegree (which e c)) w (tt (scale (e / 2)) u)| ≤ Numerics.vrest (which e c) * Numerics.tau (e / 2) ^ 2 := by
  have a (v hd) {y} (hy : 0 < y) := well_norm H v hd hy
  --> a : ∀ (v : ℕ), v / 2 < 2 → ∀ {y : ℝ}, 0 < y → ∃ w, (∀ (j : ℕ), |w j| ≤ Numerics.vmost v j) ∧ ∀ (u : ℝ), 0 ≤ u → |rexp (-((u + y) / Numerics.width v) ^ 2) - tt (scale (v / 2)) u ^ 5 * ser (Numerics.vdegree v) w (tt (scale (v / 2)) u)| ≤ Numerics.vrest v * Numerics.tau (v / 2) ^ 2
  have b (v hd) {y} (hy : 0 < y) := well_norm H v hd hy
  --> b : ∀ (v : ℕ), v / 2 < 2 → ∀ {y : ℝ}, 0 < y → ∃ w, (∀ (j : ℕ), |w j| ≤ Numerics.vmost v j) ∧ ∀ (u : ℝ), 0 ≤ u → |rexp (-((u + y) / Numerics.width v) ^ 2) - tt (scale (v / 2)) u ^ 5 * ser (Numerics.vdegree v) w (tt (scale (v / 2)) u)| ≤ Numerics.vrest v * Numerics.tau (v / 2) ^ 2
  conv at b => intro v hd y hy; simp only [add_comm _ y]
  --> b : ∀ (v : ℕ), v / 2 < 2 → ∀ {y : ℝ}, 0 < y → ∃ w, … ∧ ∀ (u : ℝ), 0 ≤ u → |rexp (-((y + u) / Numerics.width v) ^ 2) - …| ≤ …
  interval_cases e <;> interval_cases c <;> try exact absurd rfl ne
  --> e3 : 0 < 3;  c3 : 1 < 3;  ne : 0 ≠ 1
  --> ⊢ ∃ w, (∀ (j : ℕ), |w j| ≤ Numerics.vmost (which 0 1) j) ∧ ∀ (u : ℝ), 0 ≤ u → |well 1 (line 0 q u) - te 0 (line 0 q u) ^ 5 * ser (Numerics.vdegree (which 0 1)) w (tt (scale (0 / 2)) u)| ≤ Numerics.vrest (which 0 1) * Numerics.tau (0 / 2) ^ 2
  exacts [a 1 (by decide) hq.2.2, a 0 (by decide) hq.2.1, a 1 (by decide) hq.2.2, b 0 (by decide) hq.1, b 2 (by decide) hq.2.1, b 2 (by decide) hq.1]

lemma W3.well {R e M N A B} {F T V : R3 → ℝ} (h : W3 R e 1 F M) (k : W3 R e 1 (fun u => T u * F u) N)
    (w : ∀ q, Pos q → ∃ W, Wn R W A ∧ Wn R (fun u => V (line e q u) - T (line e q u) * W u) B) :
    W3 R e 1 (fun u => V u * F u) (A * N + B * M) := fun q hq => by
  --> ⊢ Wf R 1 (fun u => (fun u => V u * F u) (line e q u)) (A * N + B * M)
  obtain ⟨W, a, b⟩ := w q hq
  --> W : ℝ → ℝ;  a : Wn R W A;  b : Wn R (fun u => V (line e q u) - T (line e q u) * W u) B
  refine ⟨((a.mul (k q hq).1).add (b.mul (h q hq).1)).mono le_rfl fun u _ => by ring, fun i l m => ?_⟩
  --> i : ℕ;  l : R.n ≤ i;  m : i < R.m
  --> ⊢ |(fun u => (fun u => V u * F u) (line e q u)) (R.u i)| ≤ (A * N + B * M) * R.τ ^ 1
  have u := (R.hu i m).1.le
  --> u : 0 ≤ R.u i
  have x := abs_le.1 (abs_mul_le (a.le u) ((k q hq).2 i l m)); have y := abs_le.1 (abs_mul_le (b.le u) ((h q hq).2 i l m))
  --> x : -(A * (N * R.τ ^ 1)) ≤ W (R.u i) * (fun u => (fun u => T u * F u) (line e q u)) (R.u i) ∧ W (R.u i) * (fun u => (fun u => T u * F u) (line e q u)) (R.u i) ≤ A * (N * R.τ ^ 1)
  --> y : -(B * (M * R.τ ^ 1)) ≤ (V (line e q (R.u i)) - T (line e q (R.u i)) * W (R.u i)) * (fun u => F (line e q u)) (R.u i) ∧ (V (line e q (R.u i)) - T (line e q (R.u i)) * W (R.u i)) * (fun u => F (line e q u)) (R.u i) ≤ B * (M * R.τ ^ 1)
  beta_reduce at x y ⊢; rw [abs_le]; /-> x : -(A * (N * R.τ ^ 1)) ≤ W (R.u i) * (T (line e q (R.u i)) * F (line e q (R.u i))) ∧ W (R.u i) * (T (line e q (R.u i)) * F (line e q (R.u i))) ≤ A * (N * R.τ ^ 1);  y : -(B * (M * R.τ ^ 1)) ≤ … * F (line e q (R.u i)) ∧ … * F (line e q (R.u i)) ≤ B * (M * R.τ ^ 1)  ⊢ -((A * N + B * M) * R.τ ^ 1) ≤ V (line e q (R.u i)) * F (line e q (R.u i)) ∧ V (line e q (R.u i)) * F (line e q (R.u i)) ≤ (A * N + B * M) * R.τ ^ 1 -/ constructor <;> linarith only [x, y]

lemma fac_norm (H : Facts) (e) (he : e / 2 < 2) (e3 : e < 3) {w} (hw : w < 2) (f) :
    W3 (theRule H (e / 2) he) e 1 (fun u => q3 w u * fac f u) (Numerics.size e w f) := by
  have P (s) := parts H (clsW _ _) e e3 hw (alongW H hw 0 two_pos _ he s)
  --> P : ∀ (s : ℕ), C3 (Wf (theRule H (e / 2) he) 1) e (fun u => te e u ^ (5 * 0) * (q3 w u * (Ju u * red s u 0 0 0))) (Numerics.magJ e w 0 s) ∧ C3 (Wf (theRule H (e / 2) he) 1) e (fun u => te e u ^ (5 * 0) * (q3 w u * redK s u)) (Numerics.magK e w 0 s) ∧ C3 (Wf (theRule H (e / 2) he) 1) e (fun u => te e u ^ (5 * 0) * (q3 w u * 2 * Ju u * Au u * red s u 0 0 0)) (Numerics.magA e w 0 s)
  simp only [mul_zero, pow_zero, one_mul] at P
  --> P : ∀ (s : ℕ), C3 (Wf (theRule H (e / 2) he) 1) e (fun u => q3 w u * (Ju u * red s u 0 0 0)) (Numerics.magJ e w 0 s) ∧ C3 (Wf (theRule H (e / 2) he) 1) e (fun u => q3 w u * redK s u) (Numerics.magK e w 0 s) ∧ C3 (Wf (theRule H (e / 2) he) 1) e (fun u => q3 w u * 2 * Ju u * Au u * red s u 0 0 0) (Numerics.magA e w 0 s)
  have O := (((P 0).2.2.smul 0.5).sub ((P 0).1.smul Numerics.W0)).on (G := fun u => q3 w u * redO u) fun u _ _ _ => by rw [redO]; /-> u : R3;  x✝² : 0 ≤ u.1;  x✝¹ : 0 ≤ u.2.1;  x✝ : 0 ≤ u.2.2  ⊢ q3 w u * (Ju u * (Au u - Numerics.W0) * red 0 u 0 0 0) = 0.5 * (q3 w u * 2 * Ju u * Au u * red 0 u 0 0 0) - Numerics.W0 * (q3 w u * (Ju u * red 0 u 0 0 0)) -/ ring
  --> O : C3 (Wf (theRule H (e / 2) he) 1) e (fun u => q3 w u * redO u) (|0.5| * Numerics.magA e w 0 0 + |Numerics.W0| * Numerics.magJ e w 0 0)
  have V (s c) (c3 : c < 3) : C3 (Wf (theRule H (e / 2) he) 1) e (fun u => well c u * (q3 w u * (Ju u * red s u 0 0 0))) (Numerics.magV e w s (which e c) c) := by
    refine ⟨clsW _ _, ?_⟩; unfold Numerics.magV; split_ifs with h
    --> h : e = c
    --> ⊢ ∀ (q : R3), Pos q → Wf (theRule H (e / 2) he) 1 (fun u => … (line e q u)) (1 * Numerics.magJ e w 0 s)
    · exact fun q hq => (clsW _ _).smul ((P s).1.2 q hq) (well_le e q) rfl fun u _ => by simp only [← h, well_const e3]
    --> h : ¬e = c
    --> ⊢ ∀ (q : R3), Pos q → Wf (theRule H (e / 2) he) 1 (fun u => … (line e q u)) (Numerics.vnorm (which e c) * Numerics.magJ e w 1 s + Numerics.vrest (which e c) * Numerics.magJ e w 0 s)
    refine W3.well (e := e) (F := fun u => q3 w u * (Ju u * red s u 0 0 0)) (T := fun u => te e u ^ (5 * 1)) (V := well c) (P s).1.2 (parts H (clsW _ _) e e3 hw (alongW H hw 1 one_lt_two _ he s)).1.2 fun q hq => ?_
    --> q : R3;  hq : Pos q
    --> ⊢ ∃ W, Wn (theRule H (e / 2) he) W (Numerics.vnorm (which e c)) ∧ Wn (theRule H (e / 2) he) (fun u => well c (line e q u) - te e (line e q u) ^ (5 * 1) * W u) (Numerics.vrest (which e c))
    obtain ⟨x, a, b⟩ := well_line H e3 c3 h hq
    --> x : ℕ → ℝ;  a : ∀ (j : ℕ), |x j| ≤ Numerics.vmost (which e c) j
    --> b : ∀ (u : ℝ), 0 ≤ u → |well c (line e q u) - te e (line e q u) ^ 5 * ser (Numerics.vdegree (which e c)) x (tt (scale (e / 2)) u)| ≤ Numerics.vrest (which e c) * Numerics.tau (e / 2) ^ 2
    rw [mul_one]
    --> ⊢ ∃ W, … ∧ Wn (theRule H (e / 2) he) (fun u => well c (line e q u) - te e (line e q u) ^ 5 * W u) (Numerics.vrest (which e c))
    exact ⟨_, (Wn.ser (theRule H (e / 2) he) _ x).mono (Finset.sum_le_sum fun j _ => by
      --> j : ℕ;  x✝ : j ∈ Finset.range (Numerics.vdegree (which e c))
      --> ⊢ |x j| * (theRule H (e / 2) he).ρ ^ j ≤ Numerics.vmost (which e c) j * Numerics.rho (which e c / 2) ^ j
      rw [show which e c / 2 = e / 2 by unfold which; /-> ⊢ (if c = 2 then 0 else 1 + e / 2) / 2 = e / 2 -/ split_ifs <;> omega]
      --> ⊢ |x j| * (theRule H (e / 2) he).ρ ^ j ≤ Numerics.vmost (which e c) j * Numerics.rho (e / 2) ^ j
      exact mul_le_mul_of_nonneg_right (a j) (pow_nonneg (zero_le_one.trans (Rule.hρ _)) _)) fun _ _ => rfl, .small b⟩
  have R (s) := (((((V s 2 (by decide)).smul (-neutronDepth)).sub (((V s 1 (by decide)).add (V s 0 (by decide))).smul coreDepth)).sub
    ((P s).1.smul Numerics.E)).sub ((P s).2.1.smul 20.72)).on (G := fun u => q3 w u * redH s u) fun u _ _ _ => by
      --> s : ℕ;  u : R3;  x✝² : 0 ≤ u.1;  x✝¹ : 0 ≤ u.2.1;  x✝ : 0 ≤ u.2.2
      --> ⊢ q3 w u * redH s u = -neutronDepth * (well 2 u * (q3 w u * (Ju u * red s u 0 0 0))) - coreDepth * (well 1 u * (q3 w u * (Ju u * red s u 0 0 0)) + well 0 u * (q3 w u * (Ju u * red s u 0 0 0))) - Numerics.E * (q3 w u * (Ju u * red s u 0 0 0)) - 20.72 * (q3 w u * redK s u)
      simp only [redH, Vu, Vr, well, Nat.reduceEqDiff, reduceIte]; ring
  --> R : ∀ (s : ℕ), C3 (Wf (theRule H (e / 2) he) 1) e (fun u => q3 w u * redH s u) (|(-neutronDepth)| * Numerics.magV e w s (which e 2) 2 + |coreDepth| * (Numerics.magV e w s (which e 1) 1 + Numerics.magV e w s (which e 0) 0) + |Numerics.E| * Numerics.magJ e w 0 s + |20.72| * Numerics.magK e w 0 s)
  unfold fac Numerics.size; split_ifs
  --> h✝ : f < 2
  --> ⊢ W3 (theRule H (e / 2) he) e 1 (fun u => q3 w u * red f u 0 0 0) (Numerics.mag e w 0 f 0 0 0)
  exacts [((red_norm H (clsW _ _) e e3 hw (alongW H hw 0 two_pos _ he f) 0 0 0).on (G := fun u => q3 w u * red f u 0 0 0) (by simp)).2,
    (P _).1.2, O.2, (R 0).2, (((R 1).sub O).on fun _ _ _ _ => mul_sub _ _ _).2]

lemma fac_rest (H : Facts) (e) (he : e / 2 < 2) (e3 : e < 3) {w} (hw : w < 2) (s) (hs : s < 2) :
    C3 (Lo (theRule H (e / 2) he)) e (fun u => q3 w u * fac (5 + s) u) (Numerics.rest e w s) := by
  have P (s) := parts H (clsL _) e e3 hw (alongL H hw _ he s)
  --> P : ∀ (s : ℕ), C3 (Lo (theRule H (e / 2) he)) e (fun u => te e u ^ (5 * 0) * (q3 w u * (Ju u * red s u 0 0 0))) (Numerics.magJ e w 2 s) ∧ C3 (Lo (theRule H (e / 2) he)) e (fun u => te e u ^ (5 * 0) * (q3 w u * redK s u)) (Numerics.magK e w 2 s) ∧ C3 (Lo (theRule H (e / 2) he)) e (fun u => te e u ^ (5 * 0) * (q3 w u * 2 * Ju u * Au u * red s u 0 0 0)) (Numerics.magA e w 2 s)
  have W (s) := (parts H (clsW _ _) e e3 hw (alongW H hw 0 two_pos _ he s)).1
  --> W : ∀ (s : ℕ), C3 (Wf (theRule H (e / 2) he) 1) e (fun u => te e u ^ (5 * 0) * (q3 w u * (Ju u * red s u 0 0 0))) (Numerics.magJ e w 0 s)
  simp only [mul_zero, pow_zero, one_mul] at P W
  --> P : ∀ (s : ℕ), C3 (Lo (theRule H (e / 2) he)) e (fun u => q3 w u * (Ju u * red s u 0 0 0)) (Numerics.magJ e w 2 s) ∧ C3 (Lo (theRule H (e / 2) he)) e (fun u => q3 w u * redK s u) (Numerics.magK e w 2 s) ∧ C3 (Lo (theRule H (e / 2) he)) e (fun u => q3 w u * 2 * Ju u * Au u * red s u 0 0 0) (Numerics.magA e w 2 s)
  --> W : ∀ (s : ℕ), C3 (Wf (theRule H (e / 2) he) 1) e (fun u => q3 w u * (Ju u * red s u 0 0 0)) (Numerics.magJ e w 0 s)
  have O := (((P 0).2.2.smul 0.5).sub ((P 0).1.smul Numerics.W0)).on (G := fun u => q3 w u * redO u) fun u _ _ _ => by rw [redO]; ring
  --> O : C3 (Lo (theRule H (e / 2) he)) e (fun u => q3 w u * redO u) (|0.5| * Numerics.magA e w 2 0 + |Numerics.W0| * Numerics.magJ e w 2 0)
  have V (s c) (c3 : c < 3) : C3 (Lo (theRule H (e / 2) he)) e (fun u => well c u * (q3 w u * (Ju u * red s u 0 0 0))) (Numerics.restV e w s (which e c) c) := by
    refine ⟨clsL _, fun q hq => ?_⟩; simp only [Numerics.restV]; split_ifs with h
    --> q : R3;  hq : Pos q;  h : e = c
    --> ⊢ Lo (theRule H (e / 2) he) (fun u => well c (line e q u) * (q3 w (line e q u) * (Ju (line e q u) * red s (line e q u) 0 0 0))) (1 * Numerics.magJ e w 2 s)
    · exact (clsL _).smul ((P s).1.2 q hq) (well_le e q) rfl fun u _ => by simp only [← h, well_const e3]
    --> q : R3;  hq : Pos q;  h : ¬e = c
    --> ⊢ Lo (theRule H (e / 2) he) (fun u => well c (line e q u) * (q3 w (line e q u) * (Ju (line e q u) * red s (line e q u) 0 0 0))) (Numerics.magJ e w (3 + min (which e c) 1) s + max (Numerics.vrest (which e c) * Numerics.tau (e / 2) ^ 2 * Numerics.magJ e w 0 s) (↑(Numerics.nodes (e / 2) - used (e / 2)) * (Numerics.vrest (which e c) * Numerics.tau (e / 2) ^ 2 * Numerics.magJ e w 0 s) / 32))
    obtain ⟨x, a, b⟩ := well_line H e3 c3 h hq
    --> x : ℕ → ℝ;  a : ∀ (j : ℕ), |x j| ≤ Numerics.vmost (which e c) j
    --> b : ∀ (u : ℝ), 0 ≤ u → |well c (line e q u) - te e (line e q u) ^ 5 * ser (Numerics.vdegree (which e c)) x (tt (scale (e / 2)) u)| ≤ Numerics.vrest (which e c) * Numerics.tau (e / 2) ^ 2
    have A := alongV H hw (which e c) (by unfold which; /-> ⊢ (if c = 2 then 0 else 1 + e / 2) < 3 -/ split_ifs <;> omega)
    --> A : ∀ (hd : which e c / 2 < 2) (s o i : ℕ), Lv (theRule H (which e c / 2) hd) (Numerics.vdegree (which e c)) (Numerics.vmost (which e c)) (fn w 1 o s (which e c / 2) i) (Numerics.norm w (3 + min (which e c) 1) o s (which e c / 2) i)
    rw [show which e c / 2 = e / 2 by unfold which; split_ifs <;> omega] at A
    --> A : ∀ (hd : e / 2 < 2) (s o i : ℕ), Lv (theRule H (e / 2) hd) (Numerics.vdegree (which e c)) (Numerics.vmost (which e c)) (fn w 1 o s (e / 2) i) (Numerics.norm w (3 + min (which e c) 1) o s (e / 2) i)
    refine (clsL _).smul ((clsL _).add ((parts H (clsV _ _ _) e e3 hw (A he s)).1.2 q hq x a)
      (Lo.small fun u hu => abs_mul_le (b u hu) (((W s).2 q hq).1.le hu))) abs_one.le (one_mul _).symm fun u _ => ?_
    --> u : ℝ;  x✝ : 0 ≤ u
    --> ⊢ … = 1 * (ser (Numerics.vdegree (which e c)) x (tt (theRule H (e / 2) he).a u) * (fun u => (fun u => te e u ^ (5 * 1) * (q3 w u * (Ju u * red s u 0 0 0))) (line e q u)) u + (well c (line e q u) - te e (line e q u) ^ 5 * ser (Numerics.vdegree (which e c)) x (tt (scale (e / 2)) u)) * (fun u => q3 w u * (Ju u * red s u 0 0 0)) (line e q u))
    simp only [theRule]; /-> ⊢ … = 1 * (… * (te e (line e q u) ^ (5 * 1) * (q3 w (line e q u) * (Ju (line e q u) * red s (line e q u) 0 0 0))) + (well c (line e q u) - te e (line e q u) ^ 5 * ser (Numerics.vdegree (which e c)) x (tt (scale (e / 2)) u)) * (q3 w (line e q u) * (Ju (line e q u) * red s (line e q u) 0 0 0))) -/ ring
  have R (s) := (((((V s 2 (by decide)).smul (-neutronDepth)).sub (((V s 1 (by decide)).add (V s 0 (by decide))).smul coreDepth)).sub
    ((P s).1.smul Numerics.E)).sub ((P s).2.1.smul 20.72)).on (G := fun u => q3 w u * redH s u) fun u _ _ _ => by
      --> hs : s✝ < 2;  u : R3;  x✝² : 0 ≤ u.1;  x✝¹ : 0 ≤ u.2.1;  x✝ : 0 ≤ u.2.2
      --> ⊢ q3 w u * redH s u = -neutronDepth * (well 2 u * (q3 w u * (Ju u * red s u 0 0 0))) - coreDepth * (well 1 u * (q3 w u * (Ju u * red s u 0 0 0)) + well 0 u * (q3 w u * (Ju u * red s u 0 0 0))) - Numerics.E * (q3 w u * (Ju u * red s u 0 0 0)) - 20.72 * (q3 w u * redK s u)
      simp only [redH, Vu, Vr, well, Nat.reduceEqDiff, reduceIte]; ring
  --> R : ∀ (s : ℕ), C3 (Lo (theRule H (e / 2) he)) e (fun u => q3 w u * redH s u) (|(-neutronDepth)| * Numerics.restV e w s (which e 2) 2 + |coreDepth| * (Numerics.restV e w s (which e 1) 1 + Numerics.restV e w s (which e 0) 0) + |Numerics.E| * Numerics.magJ e w 2 s + |20.72| * Numerics.magK e w 2 s)
  interval_cases s
  --> hs : 0 < 2
  --> ⊢ C3 (Lo (theRule H (e / 2) he)) e (fun u => q3 w u * fac (5 + 0) u) (Numerics.rest e w 0)
  exacts [R 0, ((R 1).sub O).on fun _ _ _ _ => mul_sub _ _ _]

lemma red_swap (H : Facts) {s} (hs : s < 2) (u) : red s (sw3 u) 0 0 0 = red s u 0 0 0 ∧ redK s (sw3 u) = redK s u := by
  have e (o p q) : red s (sw3 u) o p q = red s u p o q := con_symm H hs _ _ _
  refine ⟨e _ _ _, ?_⟩
  --> ⊢ redK s (sw3 u) = redK s u
  simp only [redK, Kop, e]; simp only [sw3]; ring
lemma fac_swap (H : Facts) (f u) : fac f (sw3 u) = fac f u := by
  have J : Ju (sw3 u) = Ju u := by simp only [Ju, Jac, sw3]; /-> ⊢ (u.2.1 + u.2.2) * (u.1 + u.2.2) * (u.2.1 + u.1) = (u.1 + u.2.2) * (u.2.1 + u.2.2) * (u.1 + u.2.1) -/ ring
  have A : Au (sw3 u) = Au u := by simp only [Au, sw3]; /-> ⊢ ((u.2.1 + u.2.2) ^ 2 + (u.1 + u.2.2) ^ 2) / 2 = ((u.1 + u.2.2) ^ 2 + (u.2.1 + u.2.2) ^ 2) / 2 -/ ring
  have V : Vu (sw3 u) = Vu u := by simp only [Vu, Vr, sw3, add_comm]
  unfold fac; /-> ⊢ (if f < 2 then red f (sw3 u) 0 0 0 else if f < 4 then Ju (sw3 u) * red (f - 2) (sw3 u) 0 0 0 else if f = 4 then redO (sw3 u) else if f = 5 then redH 0 (sw3 u) else redH 1 (sw3 u) - redO (sw3 u)) = if f < 2 then red f u 0 0 0 else if f < 4 then Ju u * red (f - 2) u 0 0 0 else if f = 4 then redO u else if f = 5 then redH 0 u else redH 1 u - redO u -/ split_ifs <;> simp (disch := omega) only [redO, redH, J, A, V, red_swap H]

def pair (q : ℕ) (u : R3) : ℝ := fac (Numerics.left q) u * fac (Numerics.right q) u
def row (q a : ℕ) : ℝ := ∑ b ∈ Finset.range (a + 1), (if b = a then 1 else 2) *
  (Numerics.rule q 0 b * ∑ c ∈ Finset.range (used 1), Numerics.rule q 1 c * pair q (node 0 a, node 0 b, node 1 c))
def stage2 (s a b m k : ℕ) : ℝ := ∑ j ∈ Finset.range (ranky s k), Numerics.basis (Numerics.oy m) s 0 b j *
  ∑ i ∈ Finset.range (rankx s k j), Numerics.basis (Numerics.ox m) s 0 a i * core s k j i
def stage3 (s a b c t : ℕ) : ℝ := ∑ k ∈ Finset.range (rankz s), Numerics.basis (Numerics.oz t) s 1 c k *
  ∑ m ∈ Finset.range 6, Numerics.mix t m (node 0 a) (node 0 b) * stage2 s a b m k
def hc (x y z : ℝ) (t : ℕ) : ℝ := if t = 0 then (Vu (x, y, z) - Numerics.E) * Ju (x, y, z) else -20.72 *
  if t = 1 then 2 * z * (x + y + z) else if t < 4 then 1 else if t = 4 then -2 * z else (1 + wc) * (x + y) * z + wc * (x + y) ^ 2 + x ^ 2 + y ^ 2
lemma stage3_eq (H : Facts) (s a b c) : red s (node 0 a, node 0 b, node 1 c) 0 0 0 = stage3 s a b c 0 ∧
    redH s (node 0 a, node 0 b, node 1 c) = ∑ t ∈ Finset.range 6, hc (node 0 a) (node 0 b) (node 1 c) t * stage3 s a b c t := by
  have B (d) (hd : d < 2) (o s a i) : Numerics.basis o s d a i = bs (sel o) s d i (node d a) := by
    unfold bs ser Numerics.basis Numerics.value
    --> ⊢ ∑ j ∈ Finset.range Numerics.N, Numerics.series (if o = 0 then 0 else 3 + 2 * o) s d i j * Numerics.cheb d a j = ∑ j ∈ Finset.range Numerics.N, Numerics.series (sel o) s d i j * Polynomial.eval (tt (scale d) (node d a)) (Ch j)
    exact Finset.sum_congr rfl fun j _ => congrArg _ (ch_cos (theRule H d hd).ha (abs_nonneg _) j).symm
  have e (t) : stage3 s a b c t = ∑ m ∈ Finset.range 6, Numerics.mix t m (node 0 a) (node 0 b) *
      red s (node 0 a, node 0 b, node 1 c) (sel (Numerics.ox m)) (sel (Numerics.oy m)) (sel (Numerics.oz t)) := by
    simp only [stage3, stage2, red, con, B 0 two_pos, B 1 one_lt_two, Finset.mul_sum (Finset.range 6), Finset.mul_sum (Finset.range (rankz s))]
    rw [Finset.sum_comm]; exact Finset.sum_congr rfl fun _ _ => Finset.sum_congr rfl fun _ _ => mul_left_comm _ _ _
  simp only [e, Finset.sum_range_succ, Finset.sum_range_zero, redH, redK, Kop]
  norm_num [Numerics.mix, Numerics.ox, Numerics.oy, Numerics.oz, sel, hc, wc_eq]; ring

lemma near_sum {n : ℕ} {c x y e : ℕ → ℝ} (h : ∀ i, i < n → |x i - y i| ≤ e i) :
    |(∑ i ∈ Finset.range n, c i * x i) - ∑ i ∈ Finset.range n, c i * y i| ≤ ∑ i ∈ Finset.range n, |c i| * e i := by
  rw [← Finset.sum_sub_distrib]
  --> ⊢ |∑ x_1 ∈ Finset.range n, (c x_1 * x x_1 - c x_1 * y x_1)| ≤ ∑ i ∈ Finset.range n, |c i| * e i
  exact (Finset.abs_sum_le_sum_abs _ _).trans (Finset.sum_le_sum fun i hi => mul_sub (c i) _ _ ▸ abs_mul_le le_rfl (h i (by simpa using hi)))
lemma none_bad {l m n : ℕ} {P : ℕ → ℕ → ℕ → Prop} {_ : ∀ i j k, Decidable (P i j k)}
    (h : ((∑ i ∈ Finset.range l, ∑ j ∈ Finset.range m, ∑ k ∈ Finset.range n, if P i j k then 0 else 2 : ℕ) : ℝ) ≤ 1) (i) (hi : i < l) (j) (hj : j < m) (k) (hk : k < n) : P i j k := by
  have one {n i : ℕ} {f : ℕ → ℕ} (h : ∑ i ∈ Finset.range n, f i ≤ 1) (hi : i < n) : f i ≤ 1 :=
    (Finset.single_le_sum (fun _ _ => Nat.zero_le _) (Finset.mem_range.2 hi)).trans h
  have := one (one (one (Nat.cast_le_one.1 h) hi) hj) hk
  --> this : (if P i j k then 0 else 2) ≤ 1
  by_contra c; /-> c : ¬P i j k  ⊢ False -/ simp [c] at this


/-! ## The sums over one plane of the grid -/
open Numerics (scale degree core rankx ranky rankz node used)

set_option maxHeartbeats 1000000 in
set_option maxRecDepth 10000 in
lemma row_le (H : Facts) {q a} (hq : q < 8) (ha : a < used 0) : |row q a - Numerics.claimed q a| ≤ Numerics.tolerance q := by
  obtain ⟨tol, -, -, -, -, ⟨rz, Kz, hk, hA⟩, m, -⟩ := H.2.2.2.2.2.2.2
  --> tol : ∀ q < 8, 0 < Numerics.tolerance q;  rz : rankz 1 ≤ 2 * Numerics.Rz
  --> Kz : ∀ l < Numerics.LL, Numerics.reach 0 l ≤ Numerics.Rz
  --> hA : ∀ o < 3, ∀ d < 2, ∀ a < used d, ∀ i < 2 * (Numerics.rank d / 2), ∀ n < Numerics.LL, |Numerics.basis o 1 d a i - Numerics.top o d * ∑ l ∈ Finset.range (n + 1), digit (Numerics.aword (Numerics.at o d a + l * Numerics.R + i / 2)) i / Numerics.place (l + 1)| ≤ |Numerics.top o d| / Numerics.place (n + 1)
  --> m : ∀ a < used 0, Numerics.mismatch (used 0 - 1 - a) ≤ 1
  replace m := m (used 0 - 1 - a) (by omega)
  --> m : Numerics.mismatch (used 0 - 1 - (used 0 - 1 - a)) ≤ 1
  rw [show used 0 - 1 - (used 0 - 1 - a) = a by omega] at m
  --> m : Numerics.mismatch a ≤ 1
  unfold Numerics.mismatch at m
  extract_lets x mixing s1 t1 s2 t2 s3 u1 raw1 y1 word1 dot2 u2 raw2 y2 u3 m0 m1 m2 m3 md mword word2 mixed word3 dot3 raw3 y3 drift J H' O factor off error excess at m
  --> x : ℝ;  mixing s1 t1 s2 t2 s3 : ℕ → ℕ → ℕ → ℝ;  u1 : ℕ → ℝ;  raw1 : ℕ → ℕ → ℕ → ℕ → ℕ
  --> y1 : ℕ → ℕ → ℕ → ℝ;  word1 : ℕ → ℕ;  dot2 : ℕ → ℕ → ℕ → ℕ;  u2 : ℕ → ℝ;  raw2 : ℕ → ℕ → ℕ → ℕ → ℕ
  --> y2 : ℕ → ℕ → ℕ → ℝ;  u3 : ℕ → ℕ → ℝ;  m0 m1 m2 m3 : ℕ → ℕ;  md : ℕ → ℕ → ℕ;  mword word2 : ℕ → ℕ
  --> mixed : ℕ → ℕ → ℕ → ℕ;  word3 : ℕ → ℕ;  dot3 : ℕ → ℕ → ℕ → ℕ;  raw3 : ℕ → ℕ → ℕ → ℕ → ℕ
  --> y3 : ℕ → ℕ → ℕ → ℝ;  drift J : ℕ → ℕ → ℝ;  H' : ℕ → ℕ → ℕ → ℝ;  O : ℕ → ℕ → ℝ
  --> factor off error : ℕ → ℕ → ℕ → ℝ;  excess : ℕ → ℝ
  have split {n : ℕ} {f : ℕ → ℝ} {b c : ℕ} (h : (∑ i ∈ Finset.range n, |f i|) + b + c ≤ 1) : (∀ i, i < n → f i ≤ 1) ∧ (b : ℝ) ≤ 1 ∧ (c : ℝ) ≤ 1 := by
    have a0 : 0 ≤ ∑ i ∈ Finset.range n, |f i| := Finset.sum_nonneg fun _ _ => abs_nonneg _
    have b0 := b.cast_nonneg (α := ℝ); have c0 := c.cast_nonneg (α := ℝ)
    --> b0 : 0 ≤ ↑b;  c0 : 0 ≤ ↑c
    exact ⟨fun i hi => by linarith only [h, b0, c0, le_abs_self (f i), Finset.single_le_sum (f := fun i => |f i|) (fun _ _ => abs_nonneg _) (Finset.mem_range.2 hi)],
      by linarith only [h, a0, c0], by linarith only [h, a0, b0]⟩
  obtain ⟨ex, b1, b2⟩ := split m; clear m split
  --> ex : ∀ i < 8, excess i ≤ 1
  --> b1 : ↑(∑ o ∈ Finset.range 3, ∑ k ∈ Finset.range (rankz 1), ∑ j ∈ Finset.range (2 * Numerics.R), if |(if j < ranky 1 k then y1 o k j else 0) - u1 o * ∑ l ∈ Finset.range Numerics.LL, if j < 2 * Numerics.reach (1 + k) l then Numerics.place l * digit (word1 ((o * Numerics.rank 1 + k) * Numerics.LL * Numerics.R + l * Numerics.R + j / 2)) j else 0| ≤ 16 * |u1 o| then 0 else 2) ≤ 1
  --> b2 : ↑(∑ t ∈ Finset.range 6, ∑ b ∈ Finset.range (a + 1), ∑ k ∈ Finset.range (2 * Numerics.Rz), if |(if k < rankz 1 then ∑ m ∈ Finset.range 6, mixing t b m * y2 m b k else 0) - u3 t b * ∑ l ∈ Finset.range Numerics.LL, if k < 2 * Numerics.reach 0 l then Numerics.place l * digit (word3 ((b * 6 + t) * Numerics.LL * Numerics.R + l * Numerics.R + k / 2)) k else 0| ≤ 16 * |u3 t b| then 0 else 2) ≤ 1
  replace b1 := none_bad b1; replace b2 := none_bad b2
  --> b1 : ∀ i < 3, ∀ j < rankz 1, ∀ k < 2 * Numerics.R, |(if k < ranky 1 j then y1 i j k else 0) - u1 i * ∑ l ∈ Finset.range Numerics.LL, if k < 2 * Numerics.reach (1 + j) l then Numerics.place l * digit (word1 ((i * Numerics.rank 1 + j) * Numerics.LL * Numerics.R + l * Numerics.R + k / 2)) k else 0| ≤ 16 * |u1 i|
  --> b2 : ∀ i < 6, ∀ j < a + 1, ∀ k < 2 * Numerics.Rz, |(if k < rankz 1 then ∑ m ∈ Finset.range 6, mixing i j m * y2 m j k else 0) - u3 i j * ∑ l ∈ Finset.range Numerics.LL, if k < 2 * Numerics.reach 0 l then Numerics.place l * digit (word3 ((j * 6 + i) * Numerics.LL * Numerics.R + l * Numerics.R + k / 2)) k else 0| ≤ 16 * |u3 i j|
  have g0 (o d a) : 0 ≤ Numerics.gain o d a := Finset.sum_nonneg fun _ _ => abs_nonneg _
  have p0 (o d a) {e} (h : 0 ≤ e) (U V : ℝ) (n : ℕ) : 0 ≤ Numerics.gain o d a * (e + 16 * |U|) + |V| * n :=
    add_nonneg (mul_nonneg (g0 o d a) (add_nonneg h (by positivity))) (by positivity)
  have e1 (o) (ho : o < 3) (k) (k' : k < rankz 1) (j) (j' : j < ranky 1 k) :=
    fixed_sum (fun l i => Numerics.cword ((k * Numerics.r + j) * Numerics.LL * Numerics.R + l * Numerics.R + i))
      (fun l i => Numerics.aword (Numerics.at o 0 a + l * Numerics.R + i)) (x := core 1 k j) (y := core 1 k j)
      ((hk k k').2.2 j j').1 ((hk k k').2.2 j j').2.1 (hA o ho 0 two_pos a ha) ((hk k k').2.2 j j').2.2 le_rfl fun _ _ => by rw [sub_self, abs_zero]
  have ox (m) : Numerics.ox m < 3 := by unfold Numerics.ox; /-> ⊢ (if m = 5 then 0 else m % 3) < 3 -/ split_ifs <;> omega
  have oy (m) (h : m < 6) : Numerics.oy m < 3 := by unfold Numerics.oy; /-> ⊢ (if m = 5 then 2 else m / 3) < 3 -/ split_ifs <;> omega
  have e2 (b) (hb : b < a + 1) (m) (hm : m < 6) (k) (k' : k < rankz 1) :=
    fixed_sum (fun l i => word1 ((Numerics.ox m * Numerics.rank 1 + k) * Numerics.LL * Numerics.R + l * Numerics.R + i))
      (fun l i => Numerics.aword (Numerics.at (Numerics.oy m) 0 b + l * Numerics.R + i)) (y := y1 (Numerics.ox m) k)
      (hk k k').1 (hk k k').2.1 (hA _ (oy m hm) 0 two_pos b (by omega)) (b1 _ (ox m) k k') (p0 _ 0 a le_rfl _ _ _) (e1 _ (ox m) k k')
  have e3 (b) (hb : b < a + 1) (c) (hc : c < used 1) (t) (ht : t < 6) : |stage3 1 a b c t - y3 t b c| ≤ off t b c :=
    fixed_sum (fun l i => word3 ((b * 6 + t) * Numerics.LL * Numerics.R + l * Numerics.R + i))
      (fun l i => Numerics.aword (Numerics.at (Numerics.oz t) 1 c + l * Numerics.R + i)) (y := fun k => ∑ m ∈ Finset.range 6, mixing t b m * y2 m b k)
      rz Kz (hA (Numerics.oz t) (by unfold Numerics.oz; omega) 1 one_lt_two c hc) (b2 t ht b hb)
      (Finset.sum_nonneg fun m _ => mul_nonneg (abs_nonneg _) (p0 _ 0 b (p0 _ 0 a le_rfl _ _ _) _ _ _)) fun k k' => near_sum fun m hm => e2 b hb m hm k k'
  clear e1 e2 b1 b2 hA hk
  have hs (t b c) : s3 t b c = stage3 0 a b c t := rfl
  have hJ (b c) : J b c = Ju (node 0 a, node 0 b, node 1 c) := rfl
  have hH (b c t) : H' b c t = hc (node 0 a) (node 0 b) (node 1 c) t := by
    simp only [H', hc, hJ, Vu, Vr, Numerics.well, Numerics.width, one_ne_zero, if_true, if_false, wc_eq, x,
      show Numerics.neutronDepth = neutronDepth from rfl, show Numerics.coreDepth = coreDepth from rfl]
  have ef (b) (hb : b < a + 1) (c) (hc : c < used 1) (f) (hf : f < 7) : |fac f (node 0 a, node 0 b, node 1 c) - factor f b c| ≤ error f b c := by
    have z {x y : ℝ} (h : x = y) : |x - y| ≤ 0 := by rw [h, sub_self, abs_zero]
    have e := e3 b hb c hc
    --> e : ∀ t < 6, |stage3 1 a b c t - y3 t b c| ≤ off t b c
    obtain rfl | rfl | rfl | rfl | rfl | rfl | rfl : f = 0 ∨ f = 1 ∨ f = 2 ∨ f = 3 ∨ f = 4 ∨ f = 5 ∨ f = 6 := by omega
    --> ⊢ |fac 0 (node 0 a, node 0 b, node 1 c) - factor 0 b c| ≤ error 0 b c
    all_goals simp only [fac, redO, stage3_eq H, factor, error, Nat.reduceLT, Nat.reduceEqDiff, Nat.reduceSub, if_true, if_false, O, hs, hJ, hH, Au]
    --> ⊢ |stage3 0 a b c 0 - stage3 0 a b c 0| ≤ 0
    exacts [z rfl, e 0 (by decide), z rfl, (congrArg abs (mul_sub _ _ _).symm).trans_le (abs_mul_le le_rfl (e 0 (by decide))), z rfl, z rfl,
      (congrArg abs (sub_sub_sub_cancel_right _ _ _)).trans_le (near_sum e)]
  refine (abs_sub_le _ _ _).trans (((add_comm _ _).trans_le (add_le_add le_rfl ?_)).trans ((div_le_one (tol q hq)).1 (ex q hq)))
  have mul {x y X Y e f : ℝ} (h : |x - X| ≤ e) (k : |y - Y| ≤ f) : |x * y - X * Y| ≤ e * (|Y| + f) + |X| * f := by
    rw [abs_le]; /-> ⊢ -(e * (|Y| + f) + |X| * f) ≤ x * y - X * Y ∧ x * y - X * Y ≤ e * (|Y| + f) + |X| * f -/ constructor <;> linarith only [abs_le.1 (abs_mul_le h k), abs_le.1 (abs_mul_le h (le_refl |Y|)), abs_le.1 (abs_mul_le (le_refl |X|) k)]
  have l7 : Numerics.left q < 7 := by unfold Numerics.left; /-> ⊢ (if q = 0 then 2 else if q = 2 then 4 else if q = 4 then 3 else if q = 7 then 6 else 5) < 7 -/ split_ifs <;> decide
  have r7 : Numerics.right q < 7 := by unfold Numerics.right; /-> ⊢ (if q < 3 then 0 else if q < 5 then 1 else Numerics.left q) < 7 -/ split_ifs <;> omega
  exact near_sum fun b hb => (congrArg abs (mul_sub _ _ _).symm).trans_le (abs_mul_le le_rfl (near_sum fun c hc => mul (ef b hb c hc _ l7) (ef b hb c hc _ r7)))


/-! ## The integrals, and the bounds -/
open Numerics (scale degree core rankx ranky rankz node used)

lemma grid_sum (H : Facts) {q} (hq : q < 8) (pos : ∀ i, i < used 0 → 0 ≤ Numerics.rule q 0 i) :
    |S3 (used 0) (used 1) (node 0) (Numerics.rule q 0) (node 1) (Numerics.rule q 1) (pair q) - Numerics.total q| ≤ Numerics.mass * Numerics.tolerance q := by
  obtain ⟨t, -, -, -, ⟨-, -, tot⟩, m, -⟩ := H.2.2.2.2.2.2.2
  --> t : ∀ q < 8, 0 < Numerics.tolerance q
  --> tot : ∀ q < 8, ∑ i ∈ Finset.range (used 0), Numerics.rule q 0 i ≤ Numerics.mass
  replace tot := tot q hq
  --> tot : ∑ i ∈ Finset.range (used 0), Numerics.rule q 0 i ≤ Numerics.mass
  rw [S3, tri_sum _ _ fun a b => Finset.sum_congr rfl fun c _ => by simp only [pair, ← fac_swap H _ (node 0 a, node 0 b, node 1 c)]; /-> a b c : ℕ;  x✝ : c ∈ Finset.range (used 1)  ⊢ Numerics.rule q 1 c * (fac (Numerics.left q) (sw3 (node 0 a, node 0 b, node 1 c)) * fac (Numerics.right q) (sw3 (node 0 a, node 0 b, node 1 c))) = Numerics.rule q 1 c * (fac (Numerics.left q) (node 0 b, node 0 a, node 1 c) * fac (Numerics.right q) (node 0 b, node 0 a, node 1 c)) -/ rfl,
    Numerics.total, ← Finset.sum_sub_distrib]
  --> ⊢ |∑ x ∈ Finset.range (used 0), (Numerics.rule q 0 x * ∑ b ∈ Finset.range (x + 1), (if b = x then 1 else 2) * (Numerics.rule q 0 b * ∑ c ∈ Finset.range (used 1), Numerics.rule q 1 c * pair q (node 0 x, node 0 b, node 1 c)) - Numerics.rule q 0 x * Numerics.claimed q x)| ≤ …
  refine (Finset.abs_sum_le_sum_abs _ _).trans (le_trans ?_ (mul_le_mul_of_nonneg_right tot (t q hq).le))
  --> ⊢ ∑ i ∈ Finset.range (used 0), |Numerics.rule q 0 i * ∑ b ∈ Finset.range (i + 1), (if b = i then 1 else 2) * (Numerics.rule q 0 b * ∑ c ∈ Finset.range (used 1), Numerics.rule q 1 c * pair q (node 0 i, node 0 b, node 1 c)) - Numerics.rule q 0 i * Numerics.claimed q i| ≤ (∑ i ∈ Finset.range (used 0), Numerics.rule q 0 i) * Numerics.tolerance q
  rw [Finset.sum_mul]; refine Finset.sum_le_sum fun a ha => ?_
  --> a : ℕ;  ha : a ∈ Finset.range (used 0)
  --> ⊢ |Numerics.rule q 0 a * ∑ b ∈ Finset.range (a + 1), (if b = a then 1 else 2) * (Numerics.rule q 0 b * ∑ c ∈ Finset.range (used 1), Numerics.rule q 1 c * pair q (node 0 a, node 0 b, node 1 c)) - Numerics.rule q 0 a * Numerics.claimed q a| ≤ Numerics.rule q 0 a * Numerics.tolerance q
  rw [Finset.mem_range] at ha
  --> ha : a < used 0
  rw [← mul_sub]; /-> ⊢ |Numerics.rule q 0 a * (… - Numerics.claimed q a)| ≤ … -/ exact abs_mul_le (abs_of_nonneg (pos a ha)).le (row_le H hq ha)

lemma flat_int (H : Facts) (q) (hq : q < 5) {g : R3 → ℝ} (e : ∀ u, g u = t3 (scale 0) (scale 1) u ^ 2 * pair q u) :
    |(∫ u, g u ∂oct) - Numerics.total q| ≤ Numerics.slack q := by
  have k (e he e3 f) := (fac_norm H e he e3 (w := q / 6) (by omega) f).congr (G := fac f)
    (by simp [show q / 6 = 0 by omega, q3, qq, Numerics.qvalue, Numerics.qcoef])
  --> k : ∀ (e : ℕ) (he : e / 2 < 2), e < 3 → ∀ (f : ℕ), W3 (theRule H (e / 2) he) e 1 (fac f) (Numerics.size e (q / 6) f)
  have n (e he e3) := (k e he e3 (Numerics.left q)).mul (k e he e3 (Numerics.right q))
  --> n : ∀ (e : ℕ) (he : e / 2 < 2), e < 3 → W3 (theRule H (e / 2) he) e (1 + 1) (fun u => fac (Numerics.left q) u * fac (Numerics.right q) u) (Numerics.size e (q / 6) (Numerics.left q) * Numerics.size e (q / 6) (Numerics.right q))
  have r (d) : Numerics.rule q d = Numerics.weight d := funext fun _ => if_pos hq
  have M := theMass H 0 (by decide)
  --> M : (theRule H 0 ⋯).Mass Numerics.mass
  have h1 := cube0 M (theMass H 1 (by decide)) (F := pair q) (by unfold pair; /-> ⊢ Measurable fun u => fac (Numerics.left q) u * fac (Numerics.right q) u -/ fun_prop)
    (n 0 (by decide) (by decide)) (n 1 (by decide) (by decide)) (n 2 (by decide) (by decide))
  have h2 := grid_sum H (q := q) (by omega) (by rw [r]; /-> ⊢ ∀ i < used 0, 0 ≤ Numerics.weight 0 i -/ exact fun i h => (M.cub0.node i h).2)
  --> h2 : |S3 (used 0) (used 1) (node 0) (Numerics.rule q 0) (node 1) (Numerics.rule q 1) (pair q) - Numerics.total q| ≤ Numerics.mass * Numerics.tolerance q
  rw [r, r] at h2
  --> h2 : |S3 (used 0) (used 1) (node 0) (Numerics.weight 0) (node 1) (Numerics.weight 1) (pair q) - Numerics.total q| ≤ …
  simp only [e, Numerics.slack, Numerics.along, if_pos hq]; rw [add_comm]
  exact (abs_sub_le _ _ _).trans (add_le_add h1 h2)
lemma res_int (H : Facts) (q) (q5 : ¬q < 5) (q8 : q < 8) {c : ℝ} (c0 : 0 ≤ c) {ω : R3 → ℝ} (hω : ∀ u, Pos u → 0 ≤ ω u ∧ ω u * t3 (scale 0) (scale 1) u ^ 2 ≤
      c * (tt (scale 0) u.1 / √u.1 * (tt (scale 0) u.2.1 / √u.2.1 * (tt (scale 1) u.2.2 / √u.2.2))) * q3 (q / 6) u ^ 2) :
    ∫ u, ω u * (t3 (scale 0) (scale 1) u * fac (Numerics.left q) u) ^ 2 ∂oct ≤ c * (Numerics.total q + Numerics.slack q) := by
  have n (e he e3) := (fac_rest H e he e3 (w := q / 6) (by omega) (q / 7) (by omega)).2
  --> n : ∀ (e : ℕ) (he : e / 2 < 2), e < 3 → ∀ (q_1 : R3), Pos q_1 → Lo (theRule H (e / 2) he) (fun u => (fun u => q3 (q / 6) u * fac (5 + q / 7) u) (line e q_1 u)) (Numerics.rest e (q / 6) (q / 7))
  rw [show 5 + q / 7 = Numerics.left q by interval_cases q <;> first | rfl | omega] at n
  --> n : ∀ (e : ℕ) (he : e / 2 < 2), e < 3 → ∀ (q_1 : R3), Pos q_1 → Lo (theRule H (e / 2) he) (fun u => (fun u => q3 (q / 6) u * fac (Numerics.left q) u) (line e q_1 u)) (Numerics.rest e (q / 6) (q / 7))
  have r (d i) : Numerics.rule q d i = 1.21 * Numerics.flat d * qq (q / 6) d (node d i) ^ 2 := if_neg q5
  have lr : Numerics.right q = Numerics.left q := (if_neg (by omega)).trans (if_neg q5)
  have M := theMass H 0 (by decide)
  --> M : (theRule H 0 ⋯).Mass Numerics.mass
  refine (cube1 M (theMass H 1 (by decide)) (by fun_prop) (fac_norm H 0 (by decide) (by decide) (w := q / 6) (by omega) (Numerics.left q))
    (n 0 (by decide) (by decide)) (n 1 (by decide) (by decide))
    (n 2 (by decide) (by decide)) c0 fun u h => ⟨mul_nonneg (hω u h).1 (sq_nonneg _), ?_⟩).trans (mul_le_mul_of_nonneg_left ?_ c0)
  --> u : R3;  h : Pos u
  --> ⊢ … ≤ c * (tt (theRule H 0 ⋯).a u.1 / √u.1 * (tt (theRule H 0 ⋯).a u.2.1 / √u.2.1 * (tt (theRule H 1 ⋯).a u.2.2 / √u.2.2)) * (q3 (q / 6) u * fac (Numerics.left q) u) ^ 2)
  · simp only [theRule]; /-> ⊢ … ≤ c * (tt (scale 0) u.1 / √u.1 * (tt (scale 0) u.2.1 / √u.2.1 * (tt (scale 1) u.2.2 / √u.2.2)) * …) -/ linarith only [mul_le_mul_of_nonneg_right (hω u h).2 (sq_nonneg (fac (Numerics.left q) u))]
  have h2 := (abs_le.1 (grid_sum H q8 fun i h => by rw [r]; exact mul_nonneg (M.cub1.node i h).2 (sq_nonneg _))).2
  --> h2 : S3 (used 0) (used 1) (node 0) (Numerics.rule q 0) (node 1) (Numerics.rule q 1) (pair q) - Numerics.total q ≤ Numerics.mass * Numerics.tolerance q
  --> ⊢ (long)
  rw [sub_le_iff_le_add'] at h2
  --> h2 : … ≤ Numerics.total q + …  ⊢ (long)
  simp only [Numerics.slack, Numerics.along, if_neg q5, lr]; rw [← add_assoc]
  refine add_le_add (le_of_eq_of_le ?_ h2) le_rfl
  --> ⊢ (S3 (theRule H 0 ⋯).n (theRule H 1 ⋯).n (theRule H 0 ⋯).u (fun x => 1.21 * (theRule H 0 ⋯).v) (theRule H 1 ⋯).u (fun x => 1.21 * (theRule H 1 ⋯).v) fun u => q3 (q / 6) u * fac (Numerics.left q) u * (q3 (q / 6) u * fac (Numerics.left q) u)) = S3 (used 0) (used 1) (node 0) (Numerics.rule q 0) (node 1) (Numerics.rule q 1) (pair q)
  simp only [S3, theRule, r, pair, lr, q3]; sums; /-> x✝⁴ : x✝⁵ ∈ Finset.range (used 0);  x✝² : x✝³ ∈ Finset.range (used 0);  x✝ : x✝¹ ∈ Finset.range (used 1)  ⊢ (long) -/ ring

lemma qq_ge (H : Facts) {d} (hd : d < 2) {u : ℝ} (hu : 0 < u) : 1 ≤ (qq 1 d u ^ 2 / tt (scale d) u) ^ 2 * (1 / 4 + u) := by
  obtain ⟨-, -, -, -, ⟨h, -⟩, -⟩ := H.2.2.2.2.2.2.2
  --> h : ∀ d < 2, ∀ i < 2000, Numerics.spot (i + 1) ^ 3 ≤ Numerics.qvalue 1 d (Numerics.spot i) ^ 4 * (Numerics.spot (i + 1) / 4 + scale d * (1 - Numerics.spot (i + 1)))
  have ha : 0 < scale d := (theRule H d hd).ha
  have t0 := tt_pos ha hu.le; have t1 := tt_le ha hu.le; have e := tt_mul ha hu.le
  --> t0 : 0 < tt (scale d) u;  t1 : tt (scale d) u ≤ 1
  --> e : u * tt (scale d) u = scale d * (1 - tt (scale d) u)
  rw [qq]; generalize tt (scale d) u = t at *
  --> t : ℝ;  t0 : 0 < t;  t1 : t ≤ 1;  e : u * t = scale d * (1 - t)
  --> ⊢ 1 ≤ (Numerics.qvalue 1 d t ^ 2 / t) ^ 2 * (1 / 4 + u)
  have key (n) : t ≤ Numerics.spot n → ∃ i, i < n ∧ Numerics.spot i ≤ t ∧ t ≤ Numerics.spot (i + 1) := by
    induction n with
    --> ⊢ t ≤ Numerics.spot 0 → ∃ i < 0, Numerics.spot i ≤ t ∧ t ≤ Numerics.spot (i + 1)
    | zero => simp [Numerics.spot, t0]
    --> ih : t ≤ Numerics.spot n → ∃ i < n, Numerics.spot i ≤ t ∧ t ≤ Numerics.spot (i + 1)
    --> ⊢ t ≤ Numerics.spot (n + 1) → ∃ i < n + 1, Numerics.spot i ≤ t ∧ t ≤ Numerics.spot (i + 1)
    | succ n ih => exact fun k => (le_total t (Numerics.spot n)).elim (fun l => (ih l).imp fun i h => ⟨by omega, h.2⟩) fun l => ⟨n, by omega, l, k⟩
  obtain ⟨i, hi, l, r⟩ := key 2000 (by simpa [Numerics.spot])
  --> i : ℕ;  hi : i < 2000;  l : Numerics.spot i ≤ t;  r : t ≤ Numerics.spot (i + 1)
  replace h := h d hd i hi
  --> h : Numerics.spot (i + 1) ^ 3 ≤ Numerics.qvalue 1 d (Numerics.spot i) ^ 4 * (Numerics.spot (i + 1) / 4 + scale d * (1 - Numerics.spot (i + 1)))
  have s0 : 0 ≤ Numerics.spot i := by
    rw [Numerics.spot]; /-> ⊢ 0 ≤ 1 - (1 - ↑i / 2000) ^ 2 -/ nlinarith only [show (i : ℝ) < 2000 by exact_mod_cast hi, i.cast_nonneg (α := ℝ)]
  have s1 : Numerics.spot (i + 1) ≤ 1 := sub_le_self _ (sq_nonneg _)
  have m : Numerics.qvalue 1 d (Numerics.spot i) ^ 4 ≤ Numerics.qvalue 1 d t ^ 4 := by
    simp only [Numerics.qvalue, Numerics.qcoef, one_ne_zero, if_false]; /-> ⊢ (∑ x ∈ Finset.range (1 * Numerics.qterms + 1), |Numerics.qdata d x| * Numerics.spot i ^ x) ^ 4 ≤ (∑ x ∈ Finset.range (1 * Numerics.qterms + 1), |Numerics.qdata d x| * t ^ x) ^ 4 -/ gcongr
  generalize Numerics.spot (i + 1) = T at *
  --> T : ℝ;  r : t ≤ T
  --> h : T ^ 3 ≤ Numerics.qvalue 1 d (Numerics.spot i) ^ 4 * (T / 4 + scale d * (1 - T));  s1 : T ≤ 1
  have T0 := t0.trans_le r
  --> T0 : 0 < T
  have k : T / 4 + scale d * (1 - T) ≤ T * (1 / 4 + u) := by nlinarith only [e, r, ha, hu]
  replace h := h.trans ((mul_le_mul_of_nonneg_left k (by positivity)).trans (mul_le_mul_of_nonneg_right m (by positivity)))
  --> h : T ^ 3 ≤ Numerics.qvalue 1 d t ^ 4 * (T * (1 / 4 + u))
  rw [div_pow, div_mul_eq_mul_div, one_le_div (by positivity)]
  --> ⊢ t ^ 2 ≤ (Numerics.qvalue 1 d t ^ 2) ^ 2 * (1 / 4 + u)
  exact (pow_le_pow_left₀ t0.le r 2).trans (le_of_mul_le_mul_left (by linarith only [h]) T0)

theorem final (H : Facts) : Claim Numerics.lower ∧ ¬Claim Numerics.upper := by
  obtain ⟨-, ⟨n0, n1, n2, n3, n4, n7, n5, n6⟩, ⟨o1, o2, o3, o4, o5, o6, o7, o8, o9, o10, o11, o12, o13, o14, o15, o16⟩, ⟨g, l0, l1, u1⟩, -⟩ := H.2.2.2.2.2.2.2
  --> n0 : 0 < Numerics.least;  n1 : |Numerics.total 1| + Numerics.slack 1 < Numerics.beta * Numerics.least
  --> n2 : |Numerics.total 2| + Numerics.slack 2 < Numerics.least
  --> n3 : Numerics.miss < Numerics.tm * Numerics.least
  --> n4 : |Numerics.total 4| + Numerics.slack 4 < Numerics.Mchi ^ 2 * Numerics.least
  --> n7 : Numerics.weights * (Numerics.total 5 + Numerics.slack 5) < Numerics.gamma * Numerics.delta3 * Numerics.least
  --> n5 : 436e-4 * (Numerics.total 6 + Numerics.slack 6) < Numerics.sigma ^ 2 * Numerics.least
  --> n6 : 436e-4 * (Numerics.total 7 + Numerics.slack 7) < Numerics.sigma2 ^ 2 * Numerics.least
  --> o1 : Numerics.E ≤ 0;  o2 : 0 < Numerics.gamma
  --> o3 : Numerics.gamma + (Numerics.neutronDepth + 2 * Numerics.coreDepth) + 40 ≤ 5 * Numerics.Lambda * Numerics.gamma
  --> o4 : 1 ≤ Numerics.Lambda;  o5 : 0 < Numerics.sigma;  o6 : 0 < Numerics.sigma2;  o7 : 0 ≤ Numerics.Mchi
  --> o8 : 0 ≤ Numerics.W;  o9 : 0 < Numerics.delta
  --> o10 : 1.1 * Numerics.sigma ^ 2 * Numerics.Lambda ≤ Numerics.gamma * Numerics.delta
  --> o11 : Numerics.beta + Numerics.gamma * Numerics.delta ≤ Numerics.shift
  --> o12 : 400 * Numerics.shift ≤ Numerics.gamma
  --> o13 : 100 * Numerics.shift ^ 2 ≤ Numerics.gamma ^ 2 * Numerics.delta
  --> o14 : 61 * Numerics.delta + 1.4 * Numerics.delta3 + 2.6 * Numerics.gamma * Numerics.Mr * Numerics.delta ≤ Numerics.gamma * Numerics.tail
  --> o15 : Numerics.tm + (Numerics.W + 4) * Numerics.delta + 2 * Numerics.shift * Numerics.Mchi + 2.1 * Numerics.sigma * Numerics.sigma2 * Numerics.Lambda ≤ Numerics.err
  --> o16 : 0 < Numerics.delta3;  g : Numerics.E + 1.01 * Numerics.gamma ≤ Numerics.E1
  --> l0 : 0 < Numerics.lower;  l1 : Numerics.lower < Numerics.W - Numerics.err - Numerics.delta
  --> u1 : Numerics.W + Numerics.err + Numerics.tail + Numerics.delta < Numerics.upper
  let p : Par := ⟨Numerics.E, Numerics.gamma, Numerics.Lambda, Numerics.sigma, Numerics.sigma2, Numerics.beta, Numerics.Mchi, Numerics.Mr,
    Numerics.W0, Numerics.W, Numerics.tm, Numerics.delta, Numerics.shift, Numerics.tail, Numerics.err, Numerics.delta3⟩
  have ok : p.OK := ⟨o1, o2, o3, o4, o5, o6, o7, o8, o9, o10, o11, o12, o13, o14, o15, o16⟩
  have gap : Gap (Numerics.E + 1.01 * Numerics.gamma) := by
    obtain ⟨w, c, h⟩ := the_gap H
    --> w : X → ℝ;  c : Continuous w
    --> h : ∀ (f : X → ℝ), Tst f → ∫ (x : X), w x * f x = 0 → 0 ≤ BB Numerics.E1 f f
    exact ⟨w, c, fun f t z => by rw [BB_shift Numerics.E1]; /-> f : X → ℝ;  t : Tst f;  z : ∫ (x : X), w x * f x = 0  ⊢ 0 ≤ BB Numerics.E1 f f - (Numerics.E + 1.01 * Numerics.gamma - Numerics.E1) * nn f f -/ nlinarith only [h f t z, g, nn_nonneg f]⟩
  set F := fun f u => t3 (scale 0) (scale 1) u * fac f u
  have mF (f) : Measurable (F f) := by fun_prop
  have i0 := flat_int H 0 (by decide) (g := fun u => Ju u * F 0 u * F 0 u) fun u => by simp [F, pair, fac, Numerics.left, Numerics.right]; /-> u : R3  ⊢ Ju u * (t3 (scale 0) (scale 1) u * red 0 u 0 0 0) * (t3 (scale 0) (scale 1) u * red 0 u 0 0 0) = t3 (scale 0) (scale 1) u ^ 2 * (Ju u * red 0 u 0 0 0 * red 0 u 0 0 0) -/ ring
  --> i0 : |∫ (u : R3), Ju u * F 0 u * F 0 u ∂oct - Numerics.total 0| ≤ Numerics.slack 0
  have i1 := flat_int H 1 (by decide) (g := fun u => F 5 u * F 0 u) fun u => by simp [F, pair, Numerics.left, Numerics.right]; /-> u : R3  ⊢ t3 (scale 0) (scale 1) u * fac 5 u * (t3 (scale 0) (scale 1) u * fac 0 u) = t3 (scale 0) (scale 1) u ^ 2 * (fac 5 u * fac 0 u) -/ ring
  --> i1 : |∫ (u : R3), F 5 u * F 0 u ∂oct - Numerics.total 1| ≤ Numerics.slack 1
  have i2 := flat_int H 2 (by decide) (g := fun u => Ju u * (Au u - Numerics.W0) * F 0 u * F 0 u) fun u => by
    --> u : R3  ⊢ Ju u * (Au u - Numerics.W0) * F 0 u * F 0 u = t3 (scale 0) (scale 1) u ^ 2 * pair 2 u
    simp [F, pair, fac, redO, Numerics.left, Numerics.right]; /-> ⊢ Ju u * (Au u - Numerics.W0) * (t3 (scale 0) (scale 1) u * red 0 u 0 0 0) * (t3 (scale 0) (scale 1) u * red 0 u 0 0 0) = t3 (scale 0) (scale 1) u ^ 2 * (Ju u * (Au u - Numerics.W0) * red 0 u 0 0 0 * red 0 u 0 0 0) -/ ring
  --> i2 : |∫ (u : R3), Ju u * (Au u - Numerics.W0) * F 0 u * F 0 u ∂oct - Numerics.total 2| ≤ Numerics.slack 2
  have i3 := flat_int H 3 (by decide) (g := fun u => F 5 u * F 1 u) fun u => by simp [F, pair, Numerics.left, Numerics.right]; /-> u : R3  ⊢ t3 (scale 0) (scale 1) u * fac 5 u * (t3 (scale 0) (scale 1) u * fac 1 u) = t3 (scale 0) (scale 1) u ^ 2 * (fac 5 u * fac 1 u) -/ ring
  --> i3 : |∫ (u : R3), F 5 u * F 1 u ∂oct - Numerics.total 3| ≤ Numerics.slack 3
  have i4 := flat_int H 4 (by decide) (g := fun u => Ju u * F 1 u * F 1 u) fun u => by simp [F, pair, fac, Numerics.left, Numerics.right]; /-> u : R3  ⊢ Ju u * (t3 (scale 0) (scale 1) u * red 1 u 0 0 0) * (t3 (scale 0) (scale 1) u * red 1 u 0 0 0) = t3 (scale 0) (scale 1) u ^ 2 * (Ju u * red 1 u 0 0 0 * red 1 u 0 0 0) -/ ring
  --> i4 : |∫ (u : R3), Ju u * F 1 u * F 1 u ∂oct - Numerics.total 4| ≤ Numerics.slack 4
  generalize hN : ∫ u, Ju u * F 0 u * F 0 u ∂oct = N at i0
  --> N : ℝ;  hN : ∫ (u : R3), Ju u * F 0 u * F 0 u ∂oct = N
  --> i0 : |N - Numerics.total 0| ≤ Numerics.slack 0
  have N1 : Numerics.least ≤ N := by rw [Numerics.least]; /-> ⊢ Numerics.total 0 - Numerics.slack 0 ≤ N -/ linarith only [abs_le.1 i0]
  have N0 := n0.trans_le N1
  --> N0 : 0 < N
  have dv {I B c : ℝ} (c0 : 0 ≤ c) (h : B < c * Numerics.least) (k : I ≤ B) : I / N < c :=
    (div_lt_iff₀ N0).2 ((k.trans_lt h).trans_le (mul_le_mul_of_nonneg_left N1 c0))
  have da {I B c : ℝ} (h : B < c * Numerics.least) (k : |I| ≤ B) : |I / N| < c := by
    rw [abs_div, abs_of_pos N0]; /-> ⊢ |I| / N < c -/ exact dv (nonneg_of_mul_nonneg_left ((abs_nonneg _).trans (k.trans h.le)) n0) h k
  have ab {I t s : ℝ} (h : |I - t| ≤ s) : |I| ≤ |t| + s := by linarith only [h, abs_sub_abs_le_abs_sub I t]
  have a0 : 0 < scale 0 := (theRule H 0 (by decide)).ha; have a1 : 0 < scale 1 := (theRule H 1 (by decide)).ha
  have i5 := res_int H 5 (by decide) (by decide) (c := Numerics.weights) (by unfold Numerics.weights; positivity) (ω := fun u => hw 0 u / Ju u)
    fun u h => ⟨div_nonneg (by unfold hw; positivity) h.jac.le, (under0 (theRule H 0 (by decide)) (theRule H 1 (by decide)) u h).2.trans_eq
      (by simp [q3, qq, Numerics.qvalue, Numerics.qcoef, theRule, Numerics.weights])⟩
  --> i5 : ∫ (u : R3), hw 0 u / Ju u * (t3 (scale 0) (scale 1) u * fac (Numerics.left 5) u) ^ 2 ∂oct ≤ Numerics.weights * (Numerics.total 5 + Numerics.slack 5)
  have i6 (q) (hq : q / 6 = 1) (q8 : q < 8) := res_int H q (by omega) (by omega) (c := 0.0436) (by norm_num) (ω := fun u => hw 8 u / Ju u)
    fun u h => ⟨div_nonneg (by unfold hw; positivity) h.jac.le, by
      --> q : ℕ;  hq : q / 6 = 1;  q8 : q < 8;  u : R3;  h : Pos u
      --> ⊢ hw 8 u / Ju u * t3 (scale 0) (scale 1) u ^ 2 ≤ 436e-4 * (tt (scale 0) u.1 / √u.1 * (tt (scale 0) u.2.1 / √u.2.1 * (tt (scale 1) u.2.2 / √u.2.2))) * q3 (q / 6) u ^ 2
      have := tt_pos a0 h.1.le; have := tt_pos a0 h.2.1.le; have := tt_pos a1 h.2.2.le
      --> this✝¹ : 0 < tt (scale 0) u.1;  this✝ : 0 < tt (scale 0) u.2.1;  this : 0 < tt (scale 1) u.2.2
      refine (mul_le_mul_of_nonneg_right (under8 h.1 h.2.1 h.2.2 (by positivity) (qq_ge H two_pos h.1) (qq_ge H two_pos h.2.1)
        (qq_ge H one_lt_two h.2.2)) (sq_nonneg _)).trans_eq ?_
      --> ⊢ 436e-4 * (qq 1 0 u.1 ^ 2 / tt (scale 0) u.1 * (qq 1 0 u.2.1 ^ 2 / tt (scale 0) u.2.1) * (qq 1 1 u.2.2 ^ 2 / tt (scale 1) u.2.2)) / (√u.1 * √u.2.1 * √u.2.2) * t3 (scale 0) (scale 1) u ^ 2 = …
      rw [hq, q3, t3]; /-> ⊢ … * (tt (scale 0) u.1 * tt (scale 0) u.2.1 * tt (scale 1) u.2.2) ^ 2 = … * (qq 1 0 u.1 * qq 1 0 u.2.1 * qq 1 1 u.2.2) ^ 2 -/ field_simp⟩
  --> i6 : ∀ (q : ℕ), q / 6 = 1 → q < 8 → ∫ (u : R3), hw 8 u / Ju u * (t3 (scale 0) (scale 1) u * fac (Numerics.left q) u) ^ 2 ∂oct ≤ 436e-4 * (Numerics.total q + Numerics.slack q)
  have ts (u) : t3 (scale 0) (scale 1) (sw3 u) = t3 (scale 0) (scale 1) u := by simp only [t3, sw3]; /-> ⊢ tt (scale 0) u.2.1 * tt (scale 0) u.1 * tt (scale 1) u.2.2 = tt (scale 0) u.1 * tt (scale 0) u.2.1 * tt (scale 1) u.2.2 -/ ring
  obtain ⟨η, φ, χ, T⟩ := trial_of ok gap (F := F 0) (G := F 1) (R := F 5) (S := F 6) (admissible H 0) (admissible H 1)
    (fun u => by simp only [F, ts, fac_swap H]) (fun u => by rw [ts, (red_swap H (by decide) u).2]) (mF _) (mF _) (mF _) (mF _)
    (fun u => by simp [F, fac, redH, p]; ring) (fun u => by simp [F, fac, redH, redO, p]; ring) N0 hN
    (da n1 (ab i1)) (add_lt_add_right (lt_of_abs_lt (da (by rw [one_mul]; exact n2) (ab i2))) _)
    (by
      --> ⊢ |p.W₀ + (∫ (u : R3), Ju u * (Au u - p.W₀) * F 0 u * F 0 u ∂oct) / N - 2 * ((∫ (u : R3), F 5 u * F 1 u ∂oct) / N) - p.W| < p.tm
      have key {a b : ℝ} : Numerics.W0 + a / N - 2 * (b / N) - Numerics.W = ((Numerics.W0 - Numerics.W) * N + a - 2 * b) / N := by field_simp; /-> ⊢ Numerics.W0 * N + a - 2 * b - N * Numerics.W = N * (Numerics.W0 - Numerics.W) + a - 2 * b -/ ring
      refine (congrArg abs key).trans_lt (da n3 ((ab (t := (Numerics.W0 - Numerics.W) * Numerics.total 0 + Numerics.total 2 - 2 * Numerics.total 3)
        (s := |Numerics.W0 - Numerics.W| * Numerics.slack 0 + Numerics.slack 2 + 2 * Numerics.slack 3) ?_).trans_eq (by rw [Numerics.miss]; /-> ⊢ |(Numerics.W0 - Numerics.W) * Numerics.total 0 + Numerics.total 2 - 2 * Numerics.total 3| + (|Numerics.W0 - Numerics.W| * Numerics.slack 0 + Numerics.slack 2 + 2 * Numerics.slack 3) = |(Numerics.W0 - Numerics.W) * Numerics.total 0 + Numerics.total 2 - 2 * Numerics.total 3| + |Numerics.W0 - Numerics.W| * Numerics.slack 0 + Numerics.slack 2 + 2 * Numerics.slack 3 -/ ring)))
      --> ⊢ |(Numerics.W0 - Numerics.W) * N + ∫ (u : R3), … ∂oct - 2 * ∫ (u : R3), F 5 u * F 1 u ∂oct - ((Numerics.W0 - Numerics.W) * Numerics.total 0 + Numerics.total 2 - 2 * Numerics.total 3)| ≤ |Numerics.W0 - Numerics.W| * Numerics.slack 0 + Numerics.slack 2 + 2 * Numerics.slack 3
      rw [abs_le]; constructor <;> linarith only [abs_le.1 i2, abs_le.1 i3, abs_le.1 (abs_mul_le (le_refl |Numerics.W0 - Numerics.W|) i0)])
    (dv (sq_nonneg _) n4 (le_of_abs_le (ab i4))) (dv (mul_pos o2 o16).le n7 i5) (dv (sq_nonneg _) n5 (i6 6 rfl (by decide))) (dv (sq_nonneg _) n6 (i6 7 rfl (by decide)))
  --> η : ℝ;  φ χ : X → ℝ;  T : Trial p η φ χ
  exact ⟨claim_of_lower (l0.trans l1) l1 (T.lower le_rfl) T.tφ T.n, not_claim (T.upper u1)⟩

end Halo
end

theorem main : Facts → Claim (54.2084111046181659548720049350842961200868206413182227737491643781429905061427) ∧ ¬Claim (54.2084111046181659548720049350842961200868206413182227737491643781429905064309) := Halo.final
```
